# Br²⁷⁺: transition moment: bounds proved in Lean

## Problem

I want rigorous lower and upper bounds on the strength of a dipole transition in the bromine ion Br²⁷⁺. I mean |⟨φ|P|ψ⟩|² in atomic units, summed over the three components of the electrons' total momentum P. Here ψ is the lowest state with the symmetry ³P (total spin 1, total orbital angular momentum 1 and even parity), and φ is the lowest with the symmetry ³S° (total spin 1, total orbital angular momentum 0 and odd parity), at the same spin projection. The value is the same for every member of the degenerate level, and isn't summed over them. The Hamiltonian is the nonrelativistic Coulomb one, with a fixed point nucleus.

## Result

The exact value is between 0 and 10.23190.

## The claim in Lean 4

```lean
import Mathlib

open MeasureTheory

abbrev Space := EuclideanSpace ℝ (Fin 3)

/-- `N` quantum particles: their masses, their potential energy, and a condition on their wave function. -/
structure Particles (N : ℕ) where
  mass : Fin N → ℝ
  potential : (Fin N → Space) → ℝ
  Allowed : ((Fin N → Space) → ℝ) → Prop

def Particles.IsState {N : ℕ} (S : Particles N) (ψ : (Fin N → Space) → ℝ) : Prop :=
  ContDiff ℝ (⊤ : ℕ∞) ψ ∧ HasCompactSupport ψ ∧ S.Allowed ψ ∧ ∫ x, ψ x ^ 2 = 1

noncomputable def kinetic {N : ℕ} (mass : Fin N → ℝ) (ψ : (Fin N → Space) → ℝ)
    (x : Fin N → Space) : ℝ :=
  ∑ i, ∑ k, fderiv ℝ ψ x (Pi.single i (EuclideanSpace.single k 1)) ^ 2 / (2 * mass i)

noncomputable def Particles.energy {N : ℕ} (S : Particles N) (ψ : (Fin N → Space) → ℝ) : ℝ :=
  ∫ x, (kinetic S.mass ψ x + S.potential x * ψ x ^ 2)

noncomputable def Particles.groundEnergy {N : ℕ} (S : Particles N) : ℝ :=
  sInf (S.energy '' {ψ | S.IsState ψ})

/-- The Pauli principle for electrons, of which the first `up` have spin up and the rest spin down. -/
def Pauli {N : ℕ} (up : ℕ) (ψ : (Fin N → Space) → ℝ) : Prop :=
  ∀ i j : Fin N, i ≠ j → (i.val < up ↔ j.val < up) → ∀ x, ψ (x ∘ Equiv.swap i j) = -ψ x

/-- The Coulomb energy of electrons at `x`, among nuclei given as (charge, position). -/
noncomputable def coulomb {N : ℕ} (nuclei : List (ℝ × Space)) (x : Fin N → Space) : ℝ :=
  ∑ i, ((∑ j ∈ Finset.Iio i, 1 / ‖x i - x j‖) - (nuclei.map fun n => n.1 / ‖x i - n.2‖).sum)

/-- The Coulomb repulsion of the nuclei, with each pair counted once. -/
noncomputable def nuclearRepulsion : List (ℝ × Space) → ℝ
  | [] => 0
  | n :: rest => (rest.map fun m => n.1 * m.1 / ‖n.2 - m.2‖).sum + nuclearRepulsion rest

/-- `N` electrons, `up` of them with spin up, among fixed nuclei. -/
noncomputable def molecule (N up : ℕ) (nuclei : List (ℝ × Space)) : Particles N where
  mass _ := 1
  potential x := coulomb nuclei x + nuclearRepulsion nuclei
  Allowed := Pauli up

/-- The same particles, with a further condition on their wave function. -/
def Particles.restrict {N : ℕ} (S : Particles N) (P : ((Fin N → Space) → ℝ) → Prop) : Particles N :=
  { S with Allowed := fun ψ => S.Allowed ψ ∧ P ψ }

/-- The same particles, with `V` added to their potential energy. -/
def Particles.perturb {N : ℕ} (S : Particles N) (V : (Fin N → Space) → ℝ) : Particles N :=
  { S with potential := fun x => S.potential x + V x }

/-- The energy levels, by the min-max principle. They are counted from 0, with multiplicity. -/
noncomputable def Particles.level {N : ℕ} (S : Particles N) (k : ℕ) : ℝ :=
  sInf {E | ∃ ψ : Fin (k + 1) → (Fin N → Space) → ℝ, ∀ c : Fin (k + 1) → ℝ, ∑ a, c a ^ 2 = 1 →
    S.IsState (∑ a, c a • ψ a) ∧ S.energy (∑ a, c a • ψ a) ≤ E}

noncomputable def mean {N : ℕ} (f ψ : (Fin N → Space) → ℝ) : ℝ :=
  ∫ x, f x * ψ x ^ 2

/-- The value of `A` in the ground state, or its least value if there are several: the lower limit of
`A ψ` as the energy of `ψ` tends to the lowest. -/
noncomputable def Particles.groundValue {N : ℕ} (S : Particles N) (A : ((Fin N → Space) → ℝ) → ℝ) : ℝ :=
  sSup {a | ∃ ε > 0, ∀ ψ, S.IsState ψ → S.energy ψ ≤ S.groundEnergy + ε → a ≤ A ψ}

/-- Fock's condition that the spin can't be raised. With `Pauli up`, it makes the total spin exactly `up - N / 2`. -/
def PureSpin {N : ℕ} (up : ℕ) (ψ : (Fin N → Space) → ℝ) : Prop :=
  ∀ j : Fin N, up ≤ j.val → ∀ x, ψ x = ∑ i : Fin N with i.val < up, ψ (x ∘ Equiv.swap i j)

/-- Applying `g` to all the positions at once multiplies `ψ` by `s`. -/
def HasSign {N : ℕ} (g : Space → Space) (s : ℝ) (ψ : (Fin N → Space) → ℝ) : Prop :=
  ∀ x, ψ (g ∘ x) = s * ψ x

/-- The rate of change of `ψ` as all the positions turn from axis `a` towards axis `b`. -/
noncomputable def turn {N : ℕ} (a b : Fin 3) (ψ : (Fin N → Space) → ℝ) (x : Fin N → Space) : ℝ :=
  fderiv ℝ ψ x fun i => EuclideanSpace.single b (x i a) - EuclideanSpace.single a (x i b)

/-- `ψ` has the total orbital angular momentum `L`. -/
def HasOrbitalMomentum {N : ℕ} (L : ℕ) (ψ : (Fin N → Space) → ℝ) : Prop :=
  ∀ x, turn 0 1 (turn 0 1 ψ) x + turn 1 2 (turn 1 2 ψ) x + turn 2 0 (turn 2 0 ψ) x =
    -((L : ℝ) * (L + 1)) * ψ x

/-- The value of `A` between the lowest states of `S` and `T`: the lower limit of `A ψ φ` as the
energies of `ψ` and `φ` tend to the lowest. -/
noncomputable def transitionValue {N M : ℕ} (S : Particles N) (T : Particles M)
    (A : ((Fin N → Space) → ℝ) → ((Fin M → Space) → ℝ) → ℝ) : ℝ :=
  sSup {a | ∃ ε > 0, ∀ ψ φ, S.IsState ψ → T.IsState φ →
    S.energy ψ ≤ S.groundEnergy + ε → T.energy φ ≤ T.groundEnergy + ε → a ≤ A ψ φ}

noncomputable def nuclei : List (ℝ × Space) :=
  [(35, !₂[0, 0, 0])]

noncomputable def before : Particles 8 :=
  (molecule 8 5 nuclei).restrict fun ψ =>
    PureSpin 5 ψ ∧
    HasOrbitalMomentum 1 ψ ∧
    HasSign (fun r => -r) 1 ψ

noncomputable def after : Particles 8 :=
  (molecule 8 5 nuclei).restrict fun ψ =>
    PureSpin 5 ψ ∧
    HasOrbitalMomentum 0 ψ ∧
    HasSign (fun r => -r) (-1) ψ

noncomputable def quantity : ℝ :=
  transitionValue before after fun ψ φ =>
    ∑ k, (∫ x, φ x * fderiv ℝ ψ x fun _ => EuclideanSpace.single k 1) ^ 2

def Claim (bound : ℝ) : Prop :=
  bound ≤ quantity
```

## Numerical facts

These assertions were checked in ball arithmetic. The proof assumes them, as the proposition `Facts` about exact real numbers, with their definitions in the namespace `Numerics`. A body of `...` stands for an array in the certificate.

```python
bits = 384
def al(i: Nat) -> Nat: ...
def oa(i: Nat) -> Nat: ...
def orn(i: Nat) -> Nat: ...
def idx(i: Nat, j: Nat) -> Nat: ...
def si(i: Nat) -> Nat: ...
def py(i: Nat) -> Nat: ...
def Wm(i: Nat, j: Nat, k: Nat, l: Nat) -> Nat: ...
def tl(i: Nat, j: Nat) -> Nat: ...
def sl(i: Nat, j: Nat) -> Nat: ...
def tid(i: Nat) -> Nat: ...
def sid(i: Nat) -> Nat: ...
def nc(i: Nat) -> Nat: ...
def blk(i: Nat) -> Nat: ...
def bs(i: Nat) -> Nat: ...
def el(i: Nat, j: Nat) -> Nat: ...
def pos(i: Nat) -> Nat: ...
def act(i: Nat, j: Nat) -> Nat: ...
def Jn(i: Nat, j: Nat) -> Nat: ...
def dd(i: Nat, j: Nat) -> Nat: ...
def nd(i: Nat) -> Nat: ...
def vo(i: Nat) -> Nat: ...
def hv(i: Nat, j: Nat) -> Nat: ...
def en(i: Nat) -> Nat: ...
def st(i: Nat, j: Nat) -> Nat: ...
def lw(i: Nat, j: Nat, k: Nat) -> Nat: ...
def nl(i: Nat) -> Nat: ...
def pv(i: Nat, j: Nat) -> Nat: ...
def thr(i: Nat) -> Nat: ...
def cost(i: Nat, j: Nat) -> Nat: ...
def supp(i: Nat, j: Nat) -> Nat: ...
def cj(i: Nat, j: Nat, k: Nat) -> Nat: ...
def cs(i: Nat, j: Nat) -> Nat: ...
def ncell(i: Nat) -> Nat: ...
def yc(i: Nat, j: Nat, k: Nat) -> Real: ...
def La(i: Nat, j: Nat, k: Nat) -> Real: ...
def gl(i: Nat, j: Nat, k: Nat) -> Real: ...
def hl(i: Nat, j: Nat) -> Real: ...
def bo(i: Nat) -> Real: ...
def ga(i: Nat) -> Real: ...
def Wr(i: Nat, j: Nat, k: Nat, l: Nat, m: Nat) -> Real: ...
def Wa(i: Nat, j: Nat, k: Nat, l: Nat, m: Nat) -> Real: ...
def TT(i: Nat, j: Nat, k: Nat) -> Real: ...
def SA(i: Nat, j: Nat, k: Nat) -> Real: ...
def Od(i: Nat, j: Nat, k: Nat) -> Real: ...
def oc(i: Nat) -> Real: ...
def cd(i: Nat) -> Real: ...
def Er(i: Nat) -> Real: ...
def E0() -> Real: ...
def ee(i: Nat, j: Nat) -> Real: ...
def la(i: Nat, j: Nat) -> Real: ...
def nn(i: Nat, j: Nat) -> Real: ...
def mu(i: Nat, j: Nat) -> Real: ...
def Ad(i: Nat, j: Nat, k: Nat, l: Nat) -> Real: ...
def Ld(i: Nat, j: Nat, k: Nat) -> Real: ...
def Qd(i: Nat, j: Nat) -> Real: ...
def bd(i: Nat) -> Real: ...
def gk() -> Real: ...
def gr() -> Real: ...
# ---- angular functions
@table(64)
def df(n: Nat) -> Real:
    return 1 if n == 0 else 0 if n == 1 else real(n - 1) * df(n - 2)
@table(200)
def dg(n: Nat) -> Real:
    return 1 if n == 0 else 1 if n == 1 else real(n + 1) * dg(n - 2)
@table(32, 32, 32)
def mi(i: Nat, j: Nat, k: Nat) -> Real:
    return df(i) * df(j) * df(k) * 6190283353629375 / dg(i + j + k)
def co(A: Nat, i: Nat, j: Nat, k: Nat) -> Real:
    return yc(A, i, j) if i + j + k == al(A) else 0
@table(2, 64, 23, 23, 23)
def pm(t: Nat, A: Nat, a: Nat, b: Nat, c: Nat) -> Real:
    return sum(yc(A, i, j) * real(al(A) - i - j) ** t * mi(a + i, b + j, c + (al(A) - i - j - t)) for i in range(al(A) + 1) for j in range(al(A) - i + 1))
def mm(t: Nat, u: Nat, A: Nat, C: Nat, a: Nat, b: Nat, c: Nat) -> Real:
    return sum(yc(C, i, j) * real(al(C) - i - j) ** u * pm(t, A, a + i, b + j, c + (al(C) - i - j - u)) for i in range(al(C) + 1) for j in range(al(C) - i + 1)) / 6190283353629375
@table(64)
def nu(A: Nat) -> Real:
    return sqrt(mm(0, 0, A, A, 0, 0, 0))
#al
assert all(al(A) < 8 and 0 < nu(A) for A in range(64))
#orth
assert all(A == C or mm(0, 0, A, C, 0, 0, 0) == 0 for A in range(64) for C in range(64))
#harm
assert all(co(A, i + 2, j, k) * (i + 2) * (i + 1) + co(A, i, j + 2, k) * (j + 2) * (j + 1) + co(A, i, j, k + 2) * (k + 2) * (k + 1) == 0 for A in range(64) for i in range(8) for j in range(8) for k in range(8))
def tu(q: Nat, A: Nat, i: Nat, j: Nat, k: Nat) -> Real:
    return ((0 if i == 0 else co(A, i - 1, j + 1, k) * (j + 1)) - (0 if j == 0 else co(A, i + 1, j - 1, k) * (i + 1))) if q == 0 else ((0 if j == 0 else co(A, i, j - 1, k + 1) * (k + 1)) - (0 if k == 0 else co(A, i, j + 1, k - 1) * (j + 1))) if q == 1 else ((0 if k == 0 else co(A, i + 1, j, k - 1) * (i + 1)) - (0 if i == 0 else co(A, i - 1, j, k + 1) * (k + 1)))
def ol(a: Nat) -> Nat:
    return al(oa(a))
@table(3, 91, 91)
def Lu(q: Nat, a: Nat, c: Nat) -> Real:
    return La(q, oa(a), oa(c)) if ol(a) == ol(c) and orn(a) == orn(c) else 0
#turn
assert all(tu(q, oa(c), i, j, k) == sum(Lu(q, a, c) * co(oa(a), i, j, k) for a in range(91)) for c in range(91) for q in range(3) for i in range(8) for j in range(8) for k in range(8))
#py
assert all(yc(oa(a), i, j) == 0 or (i + j) % 2 == py(a) % 2 for a in range(91) for i in range(8) for j in range(8))
#oa
assert all(oa(a) < 64 and orn(a) < 13 and idx(oa(a), orn(a)) == a for a in range(832))
#idx
assert all(idx(A, n) < 832 and oa(idx(A, n)) == A and orn(idx(A, n)) == n for A in range(64) for n in range(13))
#ins
assert all(oa(a) < 16 for a in range(91))
@table(15, 15)
def leg(k: Nat, d: Nat) -> Real:
    return (1 if d == 0 else 0) if k == 0 else ((2 * real(k) - 1) * (0 if d == 0 else leg(k - 1, d - 1)) - (real(k) - 1) * leg(k - 2, d)) / k
@table(64, 64, 15, 15, 15)
def mt(A: Nat, C: Nat, d: Nat, i: Nat, j: Nat) -> Real:
    return mm(0, 0, A, C, i, j, d - i - j) / nu(A) / nu(C) if i + j <= d else 0
def gd(k: Nat, l: Nat, m: Nat) -> Nat:
    return 1 if k <= l + m and l <= k + m and m <= k + l and (k + l + m) % 2 == 0 else 0
#gd
assert all(gd(k, al(A), al(C)) == 1 or al(A) + al(C) < k or all(leg(k, d) * mt(A, C, d, i, j) == 0 for d in range(k + 1) for i in range(d + 1) for j in range(d - i + 1)) for A in range(64) for C in range(64) for k in range(15))
@table(15, 15, 15)
def mn(d: Nat, i: Nat, j: Nat) -> Real:
    return choose(d, i) * choose(d - i, j)
def ang(k: Nat, A: Nat, C: Nat, B: Nat, D: Nat) -> Real:
    return sum(0 if leg(k, d) == 0 else leg(k, d) * sum(mt(A, C, d, i, j) * mt(B, D, d, i, j) * mn(d, i, j) for i in range(d + 1) for j in range(d - i + 1)) for d in range(k + 1))
# ---- radial functions
@table(240)
def rm(m: Nat) -> Real:
    return factorial(m) / real(52) ** (m + 1)
@table(8, 13, 36)
def g0(l: Nat, n: Nat, j: Nat) -> Real:
    return sum(gl(l, n, k + j) * choose(k + j + 2 * l + 1, k) for k in range(36 - j)) * (-52) ** j / factorial(j)
def gg(l: Nat, n: Nat, j: Nat) -> Real:
    return 0 if 36 <= j else g0(l, n, 0) * (26 - 35 / (real(l) + 1)) if j == 1 else g0(l, n, j)
@table(8, 13, 40)
def p0(l: Nat, n: Nat, j: Nat) -> Real:
    return (26 * (real(j) + l + 2) - 35) * gg(l, n, j + 1) - (real(j) + 2) * (real(j) + 2 * real(l) + 3) / 2 * gg(l, n, j + 2) - 310 * gg(l, n, j)
@table(8, 13, 13)
def ovr(l: Nat, n: Nat, m: Nat) -> Real:
    return sum(p0(l, n, i) * p0(l, m, j) * rm(i + j + (l + l + 2)) for i in range(36) for j in range(36))
@table(8, 13, 13)
def gs(l: Nat, n: Nat, m: Nat) -> Real:
    return ((1 if n == m else 0) - sum(sum(ovr(l, n, i) * gs(l, b, i) for i in range(13)) * gs(l, b, m) for b in range(n))) / sqrt(ovr(l, n, n) - sum(sum(ovr(l, n, i) * gs(l, b, i) for i in range(13)) ** 2 for b in range(n)))
#gs
assert all(0 < ovr(l, n, n) - sum(sum(ovr(l, n, i) * gs(l, b, i) for i in range(13)) ** 2 for b in range(n)) for l in range(8) for n in range(13))
@table(8, 13, 40)
def pc(l: Nat, n: Nat, j: Nat) -> Real:
    return sum(gs(l, n, m) * p0(l, m, j) for m in range(13))
@table(8, 13, 36)
def gc(l: Nat, n: Nat, j: Nat) -> Real:
    return sum(gs(l, n, m) * gg(l, m, j) for m in range(13))
@table(832, 832)
def Nm(a: Nat, b: Nat) -> Real:
    return sum(gc(ol(a), orn(a), i) * pc(ol(b), orn(b), j) * rm(i + j + (ol(a) + ol(b) + 2)) for i in range(36) for j in range(36)) if oa(a) == oa(b) else 0
def de(a: Nat, b: Nat) -> Real:
    return 1 if a == b else 0
def bb(a: Nat) -> Real:
    return bo(a) if 91 <= a and a < 832 else 0
def Am(a: Nat, b: Nat) -> Real:
    return (hl(a, b) if a < 91 and b < 91 else 0) + de(a, b) * bb(a)
@table(832, 832)
def NA(a: Nat, b: Nat) -> Real:
    return sum(Nm(a, c) * Am(c, b) for c in range(832))
#bb
assert all(a < 91 or 0 < bb(a) for a in range(832))
#leh
assert psd(832, lambda a, b: Nm(a, b) - sum(NA(a, c) * Nm(b, c) for c in range(832)) - 0.00000000000001 * de(a, b))
#neg
assert psd(30, lambda a, b: -Nm(a, b) - 0.00000000000001 * de(a, b))
#hpos
assert psd(832, lambda a, b: Am(a, b) + 700 * de(a, b))
def pb(l: Nat, n: Nat, j: Nat) -> Real:
    return (26 * (real(j) + l + 1) - 35) * pc(l, n, j) - (real(j) + 1) * (real(j) + 2 * real(l) + 2) / 2 * pc(l, n, j + 1) - 310 * (0 if j == 0 else pc(l, n, j - 1))
@table(91, 91)
def hu(a: Nat, b: Nat) -> Real:
    return sum(pc(ol(a), orn(a), i) * pb(ol(b), orn(b), j) * rm(i + j + (ol(a) + ol(b) + 1)) for i in range(36) for j in range(37)) if oa(a) == oa(b) else 0
@table(2, 91, 37)
def pz(t: Nat, a: Nat, j: Nat) -> Real:
    return j * pc(ol(a), orn(a), j) - 26 * (0 if j == 0 else pc(ol(a), orn(a), j - 1)) if t == 0 else pc(ol(a), orn(a), j)
@table(91, 91)
def Pz(a: Nat, b: Nat) -> Real:
    return sum(sum(pc(ol(a), orn(a), i) * pz(t, b, j) * rm(i + j + (ol(a) + ol(b) + 1)) for i in range(36) for j in range(37)) * mm(0, t, oa(a), oa(b), 0, 0, 1 - t) / nu(oa(a)) / nu(oa(b)) for t in range(2))
def Gz(a: Nat, b: Nat) -> Real:
    return sum(sum(pz(t, a, i) * pz(u, b, j) * rm(i + j + (ol(a) + ol(b))) for i in range(37) for j in range(37)) * mm(t, u, oa(a), oa(b), 0, 0, (1 - t) + (1 - u)) / nu(oa(a)) / nu(oa(b)) for t in range(2) for u in range(2))
#ga
assert psd(91, lambda a, b: de(a, b) * ga(a) - Gz(a, b) + sum(Pz(c, a) * Pz(c, b) for c in range(91)))
# ---- two-electron integrals (v = 0: 1/r12, v = 1: r12)
@table(110, 110)
def ii(m: Nat, n: Nat) -> Real:
    return rm(n) / real(2) ** (n + 1) / 52 if m == 0 else (rm(m + n) / real(2) ** (m + n + 1) + m * ii(m - 1, n)) / 52
def k1(v: Nat, k: Nat, p: Nat, q: Nat) -> Real:
    return ii(p - k - 1, q + k) if v == 0 else ii(p - k - 1, q + k + 2) / (2 * real(k) + 3) - ii(p - k + 1, q + k) / (2 * real(k) - 1)
@table(2, 15, 88, 88)
def kk(v: Nat, k: Nat, p: Nat, q: Nat) -> Real:
    return k1(v, k, p, q) + k1(v, k, q, p)
@table(8, 8, 13, 13, 71)
def rho(l: Nat, m: Nat, n: Nat, o: Nat, i: Nat) -> Real:
    return sum(pc(l, n, a) * pc(m, o, i - a) if a <= i and i - a < 36 else 0 for a in range(36))
def kr(v: Nat, k: Nat, l: Nat, m: Nat, n: Nat, o: Nat, p: Nat) -> Real:
    return sum(rho(l, m, n, o, j) * kk(v, k, p, j + (l + m + 2)) for j in range(71))
@table(2, 7, 4, 4, 9, 9, 80)
def kri(v: Nat, k: Nat, l: Nat, m: Nat, n: Nat, o: Nat, p: Nat) -> Real:
    return kr(v, k, l, m, n, o, p)
@table(2, 7, 4, 4, 4, 4, 9, 9, 9, 9)
def rad(v: Nat, k: Nat, l: Nat, m: Nat, L: Nat, M: Nat, n: Nat, o: Nat, N: Nat, O: Nat) -> Real:
    return sum(rho(l, m, n, o, i) * kri(v, k, L, M, N, O, i + (l + m + 2)) for i in range(71)) if gd(k, l, m) == 1 and gd(k, L, M) == 1 else 0
@table(7, 16, 16, 16, 16)
def angi(k: Nat, A: Nat, C: Nat, B: Nat, D: Nat) -> Real:
    return ang(k, A, C, B, D)
def R2(v: Nat, a: Nat, b: Nat, c: Nat, d: Nat) -> Real:
    return sum(rad(v, k, ol(a), ol(c), ol(b), ol(d), orn(a), orn(c), orn(b), orn(d)) * angi(k, oa(a), oa(c), oa(b), oa(d)) for k in range(ol(a) + ol(c) + 1))
# ---- pair functions outside the inner basis
@table(15, 8, 8, 13, 13, 88)
def krt(k: Nat, l: Nat, m: Nat, n: Nat, o: Nat, p: Nat) -> Real:
    return kr(1, k, l, m, n, o, p) if gd(k, l, m) == 1 else 0
@table(163, 8, 13, 13, 71)
def tr(t: Nat, l: Nat, n: Nat, O: Nat, i: Nat) -> Real:
    return sum(TT(t, o, O) * rho(l, tl(t, 0), n, o, i) for o in range(13))
@table(163, 15, 8, 8, 13, 13)
def RT(t: Nat, k: Nat, l: Nat, L: Nat, n: Nat, N: Nat) -> Real:
    return sum(tr(t, l, n, O, i) * krt(k, L, tl(t, 1), N, O, i + (l + tl(t, 0) + 2)) for O in range(13) for i in range(71)) if gd(k, l, tl(t, 0)) == 1 and gd(k, L, tl(t, 1)) == 1 else 0
@table(166, 15, 64, 64)
def AS(s: Nat, k: Nat, A: Nat, B: Nat) -> Real:
    return sum(sum(0 if SA(s, C, D) == 0 else SA(s, C, D) * ang(k, A, C, B, D) for D in range(64)) if al(C) == sl(s, 0) else 0 for C in range(64)) if gd(k, al(A), sl(s, 0)) == 1 and gd(k, al(B), sl(s, 1)) == 1 else 0
#chan
assert all(sl(sid(j) + c, 0) == tl(tid(j) + c, 0) and sl(sid(j) + c, 1) == tl(tid(j) + c, 1) and all(SA(sid(j) + c, C, D) == 0 or (al(C) == tl(tid(j) + c, 0) and al(D) == tl(tid(j) + c, 1)) for C in range(64) for D in range(64)) for j in range(34) for c in range(nc(j)))
@table(34, 832, 832)
def ta(j: Nat, a: Nat, b: Nat) -> Real:
    return sum(TT(tid(j) + c, orn(a), orn(b)) * SA(sid(j) + c, oa(a), oa(b)) for c in range(nc(j)))
def rt(j: Nat, a: Nat, b: Nat) -> Real:
    return sum(RT(tid(j) + c, k, ol(a), ol(b), orn(a), orn(b)) * AS(sid(j) + c, k, oa(a), oa(b)) for c in range(nc(j)) for k in range(15))
def ka(a: Nat, b: Nat) -> Real:
    return (bb(a) + bb(b)) * (1 if 91 <= a and 91 <= b else 1 / 7)
@table(34, 832, 832)
def rk(j: Nat, a: Nat, b: Nat) -> Real:
    return rt(j, a, b) + (0 if a < 91 and b < 91 else ta(j, a, b) / ka(a, b)) if supp(oa(a), oa(b)) == 1 else 0
#band
assert all(supp(oa(a), oa(b)) == 1 or all(ta(j, a, b) == 0 for j in range(34)) for a in range(832) for b in range(832))
@table(34, 34)
def tt(i: Nat, j: Nat) -> Real:
    return sum(ta(i, a, b) * rk(j, a, b) for a in range(832) for b in range(832))
def Rg(p: Nat, q: Nat) -> Real:
    return (R2(1, p // 91, p % 91, q // 91, q % 91) if q < 8281 else rt(q - 8281, p // 91, p % 91)) if p < 8281 else (rt(p - 8281, q // 91, q % 91) if q < 8281 else tt(p - 8281, q - 8281))
def W0(a: Nat, b: Nat, c: Nat, d: Nat) -> Real:
    return 0 if Wm(oa(a), oa(b), oa(c), oa(d)) == 0 else sum(Wr(L, si(a), si(b), si(c), si(d)) * Wa(L, oa(a), oa(b), oa(c), oa(d)) for L in range(7))
def Wg(p: Nat, q: Nat) -> Real:
    return W0(p // 91, p % 91, q // 91, q % 91) if p < 8281 and q < 8281 else de(p, q)
#el
assert all(el(b, i) < 8315 and blk(el(b, i)) == b and pos(el(b, i)) == i for b in range(8) for i in range(bs(b)))
#blk
assert all(blk(p) < 8 and pos(p) < bs(blk(p)) and el(blk(p), pos(p)) == p for p in range(8315))
#off
assert all(blk(p) == blk(q) or (Rg(p, q) == 0 and Wg(p, q) == 0) for p in range(8315) for q in range(8315))
# adding and subtracting this only shortens the balls' midpoints, for speed
big = real(2) ** 325
@table(8, 1343, 1343)
def Rb(b: Nat, i: Nat, j: Nat) -> Real:
    return Rg(el(b, j), el(b, i)) + big - big
@table(8, 1343, 1343)
def Wb(b: Nat, i: Nat, j: Nat) -> Real:
    return Wg(el(b, j), el(b, i))
@table(8, 1343, 1343)
def Zb(b: Nat, i: Nat, j: Nat) -> Real:
    return sum(Wb(b, i, k) * Rb(b, j, k) for k in range(bs(b))) + big - big if i < bs(b) and j < bs(b) else 0
#baz
assert all(psd(bs(b), lambda i, j: Wb(b, j, i) - sum(Zb(b, i, k) * Wb(b, j, k) for k in range(bs(b)))) for b in range(8))
# ---- diagonal lower bound
def Og(n: Nat, a: Nat, c: Nat) -> Real:
    return 0 if act(a, c) == 0 else Od(n, a, c)
@table(91, 91)
def hp(a: Nat, b: Nat) -> Real:
    return hl(a, b) - sum(sum(Og(n, c, a) * Og(n, c, b) for c in range(91)) + 2 * oc(n) * Og(n, a, b) for n in range(116))
def GG(a: Nat, b: Nat, c: Nat, d: Nat) -> Real:
    return 0 if act(c, a) == 0 or act(b, d) == 0 else sum(Og(n, c, a) * Og(n, b, d) for n in range(116))
cc = sum(oc(n) ** 2 for n in range(116))
@table(92, 92)
def Jr(a: Nat, b: Nat) -> Real:
    return 7 * (Jn(a, b) / 10000 - 400) + cc / 4
def K4(a: Nat, b: Nat, c: Nat, d: Nat) -> Real:
    return 7 * W0(a, b, c, d) - 14 * GG(a, b, c, d) + (hp(a, c) * de(b, d) + de(a, c) * hp(b, d)) - de(a, c) * de(b, d) * Jr(a, b)
def Kg(p: Nat, q: Nat) -> Real:
    return K4(p // 91, p % 91, q // 91, q % 91) if p < 8281 and q < 8281 else de(p, q)
#koff
assert all(blk(p) == blk(q) or Kg(p, q) == 0 for p in range(8315) for q in range(8315))
#kpsd
assert all(psd(bs(b), lambda i, j: Kg(el(b, i), el(b, j))) for b in range(8))
#kout
assert psd(91, lambda a, b: hp(a, b) - de(a, b) * Jr(a, 91)) and Jr(91, 91) <= 0
def rep(a: Nat) -> Nat:
    return a if a < 14 else 14 if a < 91 else 15
def unr(a: Nat) -> Nat:
    return a if a < 15 else 91
#Jn
assert all(Jn(a, b) == Jn(b, a) and Jn(unr(rep(a)), unr(rep(b))) <= Jn(a, b) for a in range(92) for b in range(92))
# ---- two-body kernels (times 7)
def H0(a: Nat, b: Nat, c: Nat, d: Nat) -> Real:
    return 7 * W0(a, b, c, d) + (hl(a, c) * de(b, d) + de(a, c) * hl(b, d)) + 7 * (0 if blk(91 * a + b) != blk(91 * c + d) else sum(ta(j, a, b) * ta(j, c, d) for j in range(34)))
#tblk
assert all(ta(j, a, b) == 0 or blk(91 * a + b) == blk(8281 + j) for j in range(34) for a in range(91) for b in range(91))
@table(91, 91, 91, 91)
def H7(c: Nat, d: Nat, a: Nat, b: Nat) -> Real:
    return (H0(a, b, c, d) + H0(b, a, d, c)) / 2
#Hsym
assert all(H7(a, b, c, d) == H7(c, d, a, b) for a in range(91) for b in range(91) for c in range(91) for d in range(91))
@table(91, 91)
def LL(a: Nat, c: Nat) -> Real:
    return sum(Lu(q, a, b) * Lu(q, b, c) for q in range(3) for b in range(91))
def Lk(s: Nat, a: Nat, b: Nat, c: Nat, d: Nat) -> Real:
    return 14 * sum(Lu(q, a, c) * Lu(q, b, d) for q in range(3)) + (LL(a, c) * de(b, d) + de(a, c) * LL(b, d)) + s / 2 * (de(a, c) * de(b, d))
def Wo(o: Nat, a: Nat, b: Nat, c: Nat, d: Nat) -> Real:
    return H7(c, d, a, b) if o == 0 else de(a, c) * de(b, d) / 4 if o == 1 else Pz(a, c) * de(b, d) + de(a, c) * Pz(b, d) if o == 2 else Lk(0, a, b, c, d) * (nu(oa(a)) * nu(oa(b)) / (nu(oa(c)) * nu(oa(d)))) if o == 3 else 7 * (R2(0, a, b, c, d) + R2(0, b, a, d, c)) / 2 + (hu(a, c) * de(b, d) + de(a, c) * hu(b, d)) if o == 4 else Lk(o - 5, a, b, c, d)
def nz(o: Nat, a: Nat, b: Nat, c: Nat, d: Nat) -> Nat:
    return 0 if (o == 1 and (a != c or b != d)) or (o == 2 and a != c and b != d) or ((o == 3 or 5 <= o) and (si(a) != si(c) or si(b) != si(d))) else 1
#Lsi
assert all(si(a) == si(c) or (LL(a, c) == 0 and all(Lu(q, a, c) == 0 for q in range(3))) for a in range(91) for c in range(91))
# ---- determinants
def sel(i: Nat, x0: Nat, x1: Nat, x2: Nat, x3: Nat, x4: Nat, x5: Nat, x6: Nat, x7: Nat) -> Nat:
    return x0 if i == 0 else x1 if i == 1 else x2 if i == 2 else x3 if i == 3 else x4 if i == 4 else x5 if i == 5 else x6 if i == 6 else x7
def inj(x0: Nat, x1: Nat, x2: Nat, x3: Nat, x4: Nat, x5: Nat, x6: Nat, x7: Nat) -> Nat:
    return 1 if x0 != x1 and x0 != x2 and x1 != x2 and x0 != x3 and x1 != x3 and x2 != x3 and x0 != x4 and x1 != x4 and x2 != x4 and x3 != x4 and x5 != x6 and x5 != x7 and x6 != x7 else 0
def sub(x0: Nat, x1: Nat, x2: Nat, x3: Nat, x4: Nat, x5: Nat, x6: Nat, x7: Nat, y0: Nat, y1: Nat, y2: Nat, y3: Nat, y4: Nat, y5: Nat, y6: Nat, y7: Nat) -> Nat:
    return 1 if (x0 == y0 or x0 == y1 or x0 == y2 or x0 == y3 or x0 == y4) and (x1 == y0 or x1 == y1 or x1 == y2 or x1 == y3 or x1 == y4) and (x2 == y0 or x2 == y1 or x2 == y2 or x2 == y3 or x2 == y4) and (x3 == y0 or x3 == y1 or x3 == y2 or x3 == y3 or x3 == y4) and (x4 == y0 or x4 == y1 or x4 == y2 or x4 == y3 or x4 == y4) and (x5 == y5 or x5 == y6 or x5 == y7) and (x6 == y5 or x6 == y6 or x6 == y7) and (x7 == y5 or x7 == y6 or x7 == y7) else 0
def lt(a: Nat, b: Nat) -> Nat:
    return 1 if a < b else 0
def inv(x0: Nat, x1: Nat, x2: Nat, x3: Nat, x4: Nat, x5: Nat, x6: Nat, x7: Nat) -> Nat:
    return lt(x1, x0) + lt(x2, x0) + lt(x2, x1) + lt(x3, x0) + lt(x3, x1) + lt(x3, x2) + lt(x4, x0) + lt(x4, x1) + lt(x4, x2) + lt(x4, x3) + lt(x6, x5) + lt(x7, x5) + lt(x7, x6)
def Dn(x0: Nat, x1: Nat, x2: Nat, x3: Nat, x4: Nat, x5: Nat, x6: Nat, x7: Nat) -> Nat:
    return Jn(x1, x0) + Jn(x2, x0) + Jn(x2, x1) + Jn(x3, x0) + Jn(x3, x1) + Jn(x3, x2) + Jn(x4, x0) + Jn(x4, x1) + Jn(x4, x2) + Jn(x4, x3) + Jn(x5, x0) + Jn(x5, x1) + Jn(x5, x2) + Jn(x5, x3) + Jn(x5, x4) + Jn(x6, x0) + Jn(x6, x1) + Jn(x6, x2) + Jn(x6, x3) + Jn(x6, x4) + Jn(x6, x5) + Jn(x7, x0) + Jn(x7, x1) + Jn(x7, x2) + Jn(x7, x3) + Jn(x7, x4) + Jn(x7, x5) + Jn(x7, x6)
@table(2)
def Ez(s: Nat) -> Real:
    return 10000 * (11200 + Er(s))
def wt(s: Nat, x0: Nat, x1: Nat, x2: Nat, x3: Nat, x4: Nat, x5: Nat, x6: Nat, x7: Nat) -> Real:
    return 1 if s == 2 else 0 if Dn(x0, x1, x2, x3, x4, x5, x6, x7) < thr(s) else 10000 / (Dn(x0, x1, x2, x3, x4, x5, x6, x7) - Ez(s))
def dv(z: Real, x0: Nat, x1: Nat, x2: Nat, x3: Nat, x4: Nat, x5: Nat, x6: Nat, x7: Nat, y0: Nat, y1: Nat, y2: Nat, y3: Nat, y4: Nat, y5: Nat, y6: Nat, y7: Nat) -> Real:
    return z if (inv(x0, x1, x2, x3, x4, x5, x6, x7) + inv(y0, y1, y2, y3, y4, y5, y6, y7)) % 2 == 0 else -z
def sp(i: Nat) -> Nat:
    return 0 if i < 5 else 1
def hs(x0: Nat, x1: Nat, x2: Nat, x3: Nat, x4: Nat, x5: Nat, x6: Nat, x7: Nat) -> Nat:
    return hv(0, x0) + hv(0, x1) + hv(0, x2) + hv(0, x3) + hv(0, x4) + hv(1, x5) + hv(1, x6) + hv(1, x7)
def dt(k: Nat, t: Nat, i: Nat) -> Nat:
    return dd(vo(k) + t, i)
def du(k: Nat, t: Nat, i: Nat, j: Nat, a: Nat, b: Nat, m: Nat) -> Nat:
    return b if m == j else a if m == i else dt(k, t, m)
@table(2, 8, 717)
def cf(u: Nat, k: Nat, t: Nat) -> Real:
    return (cd(vo(k) + t) * (1 if u == 0 else prod(nu(oa(dt(k, t, i))) for i in range(8)) / 27)) if t < nd(k) else 0
def hh(i: Nat, j: Nat, x0: Nat, x1: Nat, x2: Nat, x3: Nat, x4: Nat, x5: Nat, x6: Nat, x7: Nat) -> Nat:
    return (hs(x0, x1, x2, x3, x4, x5, x6, x7) - (hv(sp(i), sel(i, x0, x1, x2, x3, x4, x5, x6, x7)) + hv(sp(j), sel(j, x0, x1, x2, x3, x4, x5, x6, x7)))) % 262144
def cnt(k: Nat, h: Nat) -> Nat:
    return st(k, h + 1) - st(k, h)
def ent(k: Nat, h: Nat, m: Nat) -> Nat:
    return en(st(k, h) + m)
def ha(k: Nat, t: Nat, i: Nat, j: Nat) -> Nat:
    return hh(i, j, dt(k, t, 0), dt(k, t, 1), dt(k, t, 2), dt(k, t, 3), dt(k, t, 4), dt(k, t, 5), dt(k, t, 6), dt(k, t, 7))
#dt
assert all(dt(k, t, i) < 91 for k in range(8) for t in range(nd(k)) for i in range(8))
#ent
assert all(ent(k, h, m) // 64 < nd(k) and ent(k, h, m) % 8 < ent(k, h, m) // 8 % 8 for k in range(8) for h in range(262144) for m in range(cnt(k, h)))
#cnt
assert all(sum(1 if ent(k, ha(k, t, i, j), m) == 64 * t + 8 * i + j else 0 for m in range(cnt(k, ha(k, t, i, j)))) == 1 for k in range(8) for t in range(nd(k)) for i in range(8) for j in range(i))
def tm(o: Nat, u: Nat, k: Nat, t: Nat, i: Nat, j: Nat, p: Nat, q: Nat, x0: Nat, x1: Nat, x2: Nat, x3: Nat, x4: Nat, x5: Nat, x6: Nat, x7: Nat) -> Real:
    a = sel(p, x0, x1, x2, x3, x4, x5, x6, x7)
    b = sel(q, x0, x1, x2, x3, x4, x5, x6, x7)
    return dv(cf(u, k, t) * Wo(o, a, b, dt(k, t, i), dt(k, t, j)), x0, x1, x2, x3, x4, x5, x6, x7, du(k, t, i, j, a, b, 0), du(k, t, i, j, a, b, 1), du(k, t, i, j, a, b, 2), du(k, t, i, j, a, b, 3), du(k, t, i, j, a, b, 4), du(k, t, i, j, a, b, 5), du(k, t, i, j, a, b, 6), du(k, t, i, j, a, b, 7)) if sp(p) == sp(i) and sp(q) == sp(j) and nz(o, a, b, dt(k, t, i), dt(k, t, j)) == 1 and sub(x0, x1, x2, x3, x4, x5, x6, x7, du(k, t, i, j, a, b, 0), du(k, t, i, j, a, b, 1), du(k, t, i, j, a, b, 2), du(k, t, i, j, a, b, 3), du(k, t, i, j, a, b, 4), du(k, t, i, j, a, b, 5), du(k, t, i, j, a, b, 6), du(k, t, i, j, a, b, 7)) == 1 else 0
def te(o: Nat, u: Nat, k: Nat, e: Nat, p: Nat, q: Nat, x0: Nat, x1: Nat, x2: Nat, x3: Nat, x4: Nat, x5: Nat, x6: Nat, x7: Nat) -> Real:
    return tm(o, u, k, e // 64, e // 8 % 8, e % 8, p, q, x0, x1, x2, x3, x4, x5, x6, x7) + tm(o, u, k, e // 64, e // 8 % 8, e % 8, q, p, x0, x1, x2, x3, x4, x5, x6, x7)
def bk(o: Nat, u: Nat, k: Nat, h: Nat, p: Nat, q: Nat, x0: Nat, x1: Nat, x2: Nat, x3: Nat, x4: Nat, x5: Nat, x6: Nat, x7: Nat) -> Real:
    return sum(te(o, u, k, ent(k, h, m), p, q, x0, x1, x2, x3, x4, x5, x6, x7) for m in range(cnt(k, h)))
def ap(o: Nat, u: Nat, k: Nat, x0: Nat, x1: Nat, x2: Nat, x3: Nat, x4: Nat, x5: Nat, x6: Nat, x7: Nat) -> Real:
    return sum(bk(o, u, k, hh(p, q, x0, x1, x2, x3, x4, x5, x6, x7), p, q, x0, x1, x2, x3, x4, x5, x6, x7) for p in range(8) for q in range(p)) / 7 if inj(x0, x1, x2, x3, x4, x5, x6, x7) == 1 else 0
# a cache of the most frequent values of ap; the lookup itself need not be trusted
def sd(k: Nat) -> Nat:
    return 1 if k == 4 or k == 6 else 0
@table(2, 1048577)
def cst(s: Nat, h: Nat) -> Nat:
    return 0 if h == 0 else cst(s, h - 1) + cs(s, h - 1)
@table(2, 400000)
def key(s: Nat, m: Nat) -> Nat:
    return hs(cj(0, s, m), cj(1, s, m), cj(2, s, m), cj(3, s, m), cj(4, s, m), cj(5, s, m), cj(6, s, m), cj(7, s, m))
def find(s: Nat, h: Nat) -> Nat:
    return sum(cst(s, h % 1048576) + m if key(s, cst(s, h % 1048576) + m) == h else 0 for m in range(cs(s, h % 1048576))) % 400000
def cq(s: Nat, m: Nat, i: Nat) -> Nat:
    return cj(i, s, m) % 91
@table(400000, 7)
def cv(m: Nat, k: Nat) -> Real:
    return ap(0, 1, k, cq(sd(k), m, 0), cq(sd(k), m, 1), cq(sd(k), m, 2), cq(sd(k), m, 3), cq(sd(k), m, 4), cq(sd(k), m, 5), cq(sd(k), m, 6), cq(sd(k), m, 7))
def ac(k: Nat, m: Nat, x0: Nat, x1: Nat, x2: Nat, x3: Nat, x4: Nat, x5: Nat, x6: Nat, x7: Nat) -> Real:
    return dv(cv(m, k), x0, x1, x2, x3, x4, x5, x6, x7, cq(sd(k), m, 0), cq(sd(k), m, 1), cq(sd(k), m, 2), cq(sd(k), m, 3), cq(sd(k), m, 4), cq(sd(k), m, 5), cq(sd(k), m, 6), cq(sd(k), m, 7)) if inj(x0, x1, x2, x3, x4, x5, x6, x7) == 1 and sub(x0, x1, x2, x3, x4, x5, x6, x7, cq(sd(k), m, 0), cq(sd(k), m, 1), cq(sd(k), m, 2), cq(sd(k), m, 3), cq(sd(k), m, 4), cq(sd(k), m, 5), cq(sd(k), m, 6), cq(sd(k), m, 7)) == 1 else ap(0, 1, k, x0, x1, x2, x3, x4, x5, x6, x7)
def wa(s: Nat, o: Nat, u: Nat, k: Nat, x0: Nat, x1: Nat, x2: Nat, x3: Nat, x4: Nat, x5: Nat, x6: Nat, x7: Nat) -> Real:
    return wt(s, x0, x1, x2, x3, x4, x5, x6, x7) * (ac(k, find(sd(k), hs(x0, x1, x2, x3, x4, x5, x6, x7)), x0, x1, x2, x3, x4, x5, x6, x7) if o == 0 and u == 1 else ap(o, u, k, x0, x1, x2, x3, x4, x5, x6, x7))
def g1(s: Nat, u: Nat, o: Nat, k: Nat, p: Nat, l: Nat, t: Nat) -> Real:
    return cf(u, k, t) * sum(0 if nz(o, a, b, dt(k, t, i), dt(k, t, j)) == 0 or Wo(o, a, b, dt(k, t, i), dt(k, t, j)) == 0 else Wo(o, a, b, dt(k, t, i), dt(k, t, j)) * wa(s, p, u, l, du(k, t, i, j, a, b, 0), du(k, t, i, j, a, b, 1), du(k, t, i, j, a, b, 2), du(k, t, i, j, a, b, 3), du(k, t, i, j, a, b, 4), du(k, t, i, j, a, b, 5), du(k, t, i, j, a, b, 6), du(k, t, i, j, a, b, 7)) for i in range(8) for j in range(i) for a in range(91) for b in range(91)) / 7
def ch(s: Nat, x0: Nat, x1: Nat, x2: Nat, x3: Nat, x4: Nat, x5: Nat, x6: Nat, x7: Nat) -> Nat:
    return 1 if (ol(x0) + ol(x1) + ol(x2) + ol(x3) + ol(x4) + ol(x5) + ol(x6) + ol(x7)) % 2 == 1 - s and (py(x0) + py(x1) + py(x2) + py(x3) + py(x4) + py(x5) + py(x6) + py(x7)) % 2 == 0 else 0
#ch
assert all(ch(sd(k), dt(k, t, 0), dt(k, t, 1), dt(k, t, 2), dt(k, t, 3), dt(k, t, 4), dt(k, t, 5), dt(k, t, 6), dt(k, t, 7)) == 1 for k in range(7) for t in range(nd(k)))
#L2
assert all(sum(g1(2, 0, 5 + sd(k), k, 5 + sd(k), k, t) for t in range(nd(k))) == 0 for k in range(7))
def sw(i: Nat, j: Nat, m: Nat) -> Nat:
    return j if m == i else i if m == j else m
#fock
assert all(j < 5 or (5 <= i and i != j) or ap(1, 0, k, dt(k, t, sw(i, j, 0)), dt(k, t, sw(i, j, 1)), dt(k, t, sw(i, j, 2)), dt(k, t, sw(i, j, 3)), dt(k, t, sw(i, j, 4)), dt(k, t, sw(i, j, 5)), dt(k, t, sw(i, j, 6)), dt(k, t, sw(i, j, 7))) == sum(ap(1, 0, k, dt(k, t, sw(i, j, sw(m, j, 0))), dt(k, t, sw(i, j, sw(m, j, 1))), dt(k, t, sw(i, j, sw(m, j, 2))), dt(k, t, sw(i, j, sw(m, j, 3))), dt(k, t, sw(i, j, sw(m, j, 4))), dt(k, t, sw(i, j, sw(m, j, 5))), dt(k, t, sw(i, j, sw(m, j, 6))), dt(k, t, sw(i, j, sw(m, j, 7)))) for m in range(5)) for k in range(7) for t in range(nd(k)) for j in range(8) for i in range(8))
#piv
assert all(pv(l, i) < 91 for l in range(5) for i in range(8)) and all(sd(k) != sd(l) or (0 < abs(ap(1, 1, k, pv(l, 0), pv(l, 1), pv(l, 2), pv(l, 3), pv(l, 4), pv(l, 5), pv(l, 6), pv(l, 7))) if k == l else ap(1, 1, k, pv(l, 0), pv(l, 1), pv(l, 2), pv(l, 3), pv(l, 4), pv(l, 5), pv(l, 6), pv(l, 7)) == 0) for k in range(5) for l in range(5))
# ---- the low determinants
def ub(a: Nat) -> Nat:
    return a if a < 14 else a + 1
def od(x0: Nat, x1: Nat, x2: Nat, x3: Nat, x4: Nat, x5: Nat, x6: Nat, x7: Nat, y0: Nat, y1: Nat, y2: Nat, y3: Nat, y4: Nat, y5: Nat, y6: Nat, y7: Nat) -> Real:
    return dv(1, x0, x1, x2, x3, x4, x5, x6, x7, y0, y1, y2, y3, y4, y5, y6, y7) if inj(x0, x1, x2, x3, x4, x5, x6, x7) == 1 and sub(x0, x1, x2, x3, x4, x5, x6, x7, y0, y1, y2, y3, y4, y5, y6, y7) == 1 else 0
#low
assert all(E0() <= Dn(unr(x0), unr(x1), unr(x2), unr(x3), unr(x4), unr(x5), unr(x6), unr(x7)) / 10000 - 11200 and all(thr(s) <= Dn(unr(x0), unr(x1), unr(x2), unr(x3), unr(x4), unr(x5), unr(x6), unr(x7)) or (x4 < 14 and x7 < 14 and (ch(s, x0, x1, x2, x3, x4, x5, x6, x7) == 0 or sum(od(x0, x1, x2, x3, x4, x5, x6, x7, lw(s, m, 0), lw(s, m, 1), lw(s, m, 2), lw(s, m, 3), lw(s, m, 4), lw(s, m, 5), lw(s, m, 6), lw(s, m, 7)) ** 2 for m in range(nl(s))) == 1)) for s in range(2)) for x4 in range(16) for x3 in range(ub(x4)) for x2 in range(ub(x3)) for x1 in range(ub(x2)) for x0 in range(ub(x1)) for x7 in range(16) for x6 in range(ub(x7)) for x5 in range(ub(x6)))
def lu(r: Nat, i: Nat, j: Nat, a: Nat, b: Nat, m: Nat) -> Nat:
    return b if m == j else a if m == i else lw(0, r, m)
#lowL
assert all(Wo(3, a, b, lw(0, r, i), lw(0, r, j)) == 0 or Dn(lu(r, i, j, a, b, 0), lu(r, i, j, a, b, 1), lu(r, i, j, a, b, 2), lu(r, i, j, a, b, 3), lu(r, i, j, a, b, 4), lu(r, i, j, a, b, 5), lu(r, i, j, a, b, 6), lu(r, i, j, a, b, 7)) < thr(0) for r in range(64) for i in range(8) for j in range(i) for a in range(91) for b in range(91))
#lowF
assert all(lw(0, r, i) < 91 and Dn(lw(0, r, sw(i, j, 0)), lw(0, r, sw(i, j, 1)), lw(0, r, sw(i, j, 2)), lw(0, r, sw(i, j, 3)), lw(0, r, sw(i, j, 4)), lw(0, r, sw(i, j, 5)), lw(0, r, sw(i, j, 6)), lw(0, r, sw(i, j, 7))) < thr(0) for r in range(64) for i in range(8) for j in range(8)) and all(Dn(pv(l, 0), pv(l, 1), pv(l, 2), pv(l, 3), pv(l, 4), pv(l, 5), pv(l, 6), pv(l, 7)) < thr(sd(l)) for l in range(5))
@table(64, 64)
def CL(r: Nat, m: Nat) -> Real:
    return sum(0 if od(lu(r, i, j, a, b, 0), lu(r, i, j, a, b, 1), lu(r, i, j, a, b, 2), lu(r, i, j, a, b, 3), lu(r, i, j, a, b, 4), lu(r, i, j, a, b, 5), lu(r, i, j, a, b, 6), lu(r, i, j, a, b, 7), lw(0, m, 0), lw(0, m, 1), lw(0, m, 2), lw(0, m, 3), lw(0, m, 4), lw(0, m, 5), lw(0, m, 6), lw(0, m, 7)) == 0 else Wo(3, a, b, lw(0, r, i), lw(0, r, j)) * od(lu(r, i, j, a, b, 0), lu(r, i, j, a, b, 1), lu(r, i, j, a, b, 2), lu(r, i, j, a, b, 3), lu(r, i, j, a, b, 4), lu(r, i, j, a, b, 5), lu(r, i, j, a, b, 6), lu(r, i, j, a, b, 7), lw(0, m, 0), lw(0, m, 1), lw(0, m, 2), lw(0, m, 3), lw(0, m, 4), lw(0, m, 5), lw(0, m, 6), lw(0, m, 7)) for i in range(8) for j in range(i) for a in range(91) for b in range(91))
@table(64, 3, 64)
def CF(r: Nat, j: Nat, m: Nat) -> Real:
    return od(lw(0, r, sw(0, 0, 0)), lw(0, r, sw(0, 0, 1)), lw(0, r, sw(0, 0, 2)), lw(0, r, sw(0, 0, 3)), lw(0, r, sw(0, 0, 4)), lw(0, r, sw(0, 0, 5)), lw(0, r, sw(0, 0, 6)), lw(0, r, sw(0, 0, 7)), lw(0, m, 0), lw(0, m, 1), lw(0, m, 2), lw(0, m, 3), lw(0, m, 4), lw(0, m, 5), lw(0, m, 6), lw(0, m, 7)) - sum(od(lw(0, r, sw(i, j + 5, 0)), lw(0, r, sw(i, j + 5, 1)), lw(0, r, sw(i, j + 5, 2)), lw(0, r, sw(i, j + 5, 3)), lw(0, r, sw(i, j + 5, 4)), lw(0, r, sw(i, j + 5, 5)), lw(0, r, sw(i, j + 5, 6)), lw(0, r, sw(i, j + 5, 7)), lw(0, m, 0), lw(0, m, 1), lw(0, m, 2), lw(0, m, 3), lw(0, m, 4), lw(0, m, 5), lw(0, m, 6), lw(0, m, 7)) for i in range(5))
def CP(s: Nat, l: Nat, m: Nat) -> Real:
    return od(pv(l, 0), pv(l, 1), pv(l, 2), pv(l, 3), pv(l, 4), pv(l, 5), pv(l, 6), pv(l, 7), lw(s, m, 0), lw(s, m, 1), lw(s, m, 2), lw(s, m, 3), lw(s, m, 4), lw(s, m, 5), lw(s, m, 6), lw(s, m, 7)) if sd(l) == s else 0
#lowP
assert all(psd(nl(s), lambda m, n: sum(CP(s, l, m) * CP(s, l, n) for l in range(5)) + (sum(CL(r, m) * CL(r, n) + sum(CF(r, j, m) * CF(r, j, n) for j in range(3)) for r in range(64)) if s == 0 else 0) - 0.00000001 * de(m, n)) for s in range(2))
# ---- matrix elements and residuals
@table(717, 5, 8, 8)
def ex1(t: Nat, o: Nat, k: Nat, l: Nat) -> Real:
    return cf(1, k, t) * ap(o, 1, l, dt(k, t, 0), dt(k, t, 1), dt(k, t, 2), dt(k, t, 3), dt(k, t, 4), dt(k, t, 5), dt(k, t, 6), dt(k, t, 7)) if t < nd(k) and o != 3 else 0
@table(5, 8, 8)
def ex(o: Nat, k: Nat, l: Nat) -> Real:
    return 720 * sum(ex1(t, o, k, l) for t in range(nd(k)))
@table(2, 8, 8)
def tw(s: Nat, k: Nat, l: Nat) -> Real:
    return 720 * sum(cf(1, k, t) * (sum(ga(dt(k, t, i)) * wt(s, du(k, t, i, i, 91, 91, 0), du(k, t, i, i, 91, 91, 1), du(k, t, i, i, 91, 91, 2), du(k, t, i, i, 91, 91, 3), du(k, t, i, i, 91, 91, 4), du(k, t, i, i, 91, 91, 5), du(k, t, i, i, 91, 91, 6), du(k, t, i, i, 91, 91, 7)) for i in range(8)) * ap(1, 1, l, dt(k, t, 0), dt(k, t, 1), dt(k, t, 2), dt(k, t, 3), dt(k, t, 4), dt(k, t, 5), dt(k, t, 6), dt(k, t, 7))) for t in range(nd(k)))
@table(717, 2, 32, 32)
def g2(t: Nat, s: Nat, f: Nat, g: Nat) -> Real:
    return (cf(1, f % 8, t) * wa(s, g // 8, 1, g % 8, dt(f % 8, t, 0), dt(f % 8, t, 1), dt(f % 8, t, 2), dt(f % 8, t, 3), dt(f % 8, t, 4), dt(f % 8, t, 5), dt(f % 8, t, 6), dt(f % 8, t, 7)) if f // 8 == 1 else g1(s, 1, f // 8, f % 8, g // 8, g % 8, t)) if t < nd(f % 8) and 0 < cost(s, f) and cost(s, f) <= cost(s, g) else 0
@table(2, 32, 32)
def g3(s: Nat, f: Nat, g: Nat) -> Real:
    return 720 * sum(g2(t, s, f, g) for t in range(nd(f % 8)))
def Gm(s: Nat, f: Nat, g: Nat) -> Real:
    return g3(s, f, g) if cost(s, f) <= cost(s, g) else g3(s, g, f)
# ---- the final certificate, one for each interval of the unknown energies
def Cm(s: Nat, k: Nat, i: Nat) -> Real:
    return de(k, i) if sd(k) == s else 0
def Pc(s: Nat, k: Nat, i: Nat) -> Real:
    return (1 - 2 * real(s)) * Cm(1 - s, k, i)
def Ac(s: Nat, n: Nat, k: Nat, i: Nat) -> Real:
    return Ad(s, n, k, i) if k < 7 and sd(k) == s else 0
def Yc(s: Nat, n: Nat, k: Nat, i: Nat) -> Real:
    return Cm(s, k, i) - Ac(s, n, k, i)
def Af(s: Nat, n: Nat, f: Nat, i: Nat) -> Real:
    return -la(s, n) * Yc(s, n, f % 8, i) if f // 8 == 0 else la(s, n) * ee(s, n + 1) * Yc(s, n, f % 8, i) - nn(s, n) * Cm(s, f % 8, i) if f // 8 == 1 else Pc(s, f % 8, i) / 2 if f // 8 == 2 else Ld(s, n, i) if s == 0 and f == 31 else 0
def th(s: Nat) -> Real:
    return (gr() if s == 0 else 1 / gr()) / (2 * gk())
def Qs(s: Nat, i: Nat, j: Nat) -> Real:
    return Qd(i, j) if s == 1 else -1 * Qd(i, j) - sum(Cm(0, k, i) * ex(2, k, l) * Cm(1, l, j) for k in range(8) for l in range(8))
def Mu(e: Real, k: Nat, l: Nat) -> Real:
    return ex(4, k, l) - e * ex(1, k, l)
def Fm(s: Nat, n: Nat, i: Nat, j: Nat) -> Real:
    return Qs(s, i, j) - la(s, n) * (1.000001 * sum(Ac(s, n, k, i) * Mu(ee(s, n), k, l) * Ac(s, n, l, j) for k in range(8) for l in range(8)) - sum(Yc(s, n, k, i) * (ex(0, k, l) - ee(s, n + 1) * ex(1, k, l)) * Yc(s, n, l, j) for k in range(8) for l in range(8))) - sum(Cm(s, k, i) * (1.000001 * th(s) * Mu(ee(s, n), k, l) - nn(s, n) * ex(1, k, l)) * Cm(s, l, j) for k in range(8) for l in range(8)) - 1 / mu(s, n) * (sum(Af(s, n, k, i) * Gm(s, k, l) * Af(s, n, l, j) for k in range(32) for l in range(32)) + 1 / 4 * sum(Pc(s, k, i) * tw(s, k, l) * Pc(s, l, j) for k in range(8) for l in range(8)))
#cell
assert all(0 < mu(s, n) and mu(s, n) <= la(s, n) and ee(s, n + 1) <= 0 and th(s) * (ee(s, n + 1) + 4 * gk() ** 2 - E0()) + la(s, n) * (ee(s, n + 1) - Er(s)) - nn(s, n) <= (la(s, n) - mu(s, n)) * (thr(s) / 10000 - 11200 - Er(s)) and nn(s, n) + (la(s, n) + th(s)) * 0.00001 <= bd(s) and all(0 < cost(s, f) or Af(s, n, f, i) == 0 for f in range(32) for i in range(5)) and psd(5, lambda i, j: Fm(s, n, i, j)) for s in range(2) for n in range(ncell(s)))
#ends
assert all(ee(s, 0) < E0() and Er(s) < thr(s) / 10000 - 11200 and thr(s) / 10000 - 11200 <= 0 and -2000 <= Er(s) and sum(Ac(s, ncell(s), k, 0) * Mu(ee(s, ncell(s)), k, l) * Ac(s, ncell(s), l, 0) for k in range(8) for l in range(8)) < 0 for s in range(2))
#fin
assert 0 < gr() and 0 < gk() and E0() <= 0 and (bd(0) + bd(1)) ** 2 < 10.23190
```

The certificate's arrays, by value or by size: al: 64; oa: 832; orn: 832; idx: 64 × 13; si: 91; py: 91; Wm: 16 × 16 × 16 × 16; tl: 163 × 2; sl: 166 × 2; tid: 34; sid: 34; nc: 34; blk: 8315; bs = [1343, 1109, 1109, 967, 1109, 967, 967, 744]; el: 8 × 1343; pos: 8315; act: 91 × 91; Jn: 92 × 92; dd: 2926 × 8; nd = [717, 276, 29, 61, 609, 343, 591, 300]; vo = [0, 717, 993, 1022, 1083, 1692, 2035, 2626]; hv: 2 × 91; en: 81928; st: 8 × 262145; lw: 2 × 400 × 8; nl = [64, 1]; pv: 5 × 8; thr = [95451103, 95221106]; cost: 2 × 32; supp: 64 × 64; cj: 8 × 2 × 400000; cs: 2 × 1048576; ncell = [133, 125]; yc: 64 × 8 × 8; La: 3 × 16 × 16; gl: 8 × 13 × 36; hl: 91 × 91; bo: 832; ga: 91; Wr: 7 × 27 × 27 × 27 × 27; Wa: 7 × 16 × 16 × 16 × 16; TT: 163 × 13 × 13; SA: 166 × 64 × 64; Od: 116 × 91 × 91; oc: 116; cd: 2926; Er = [-1667.39, -1729.58]; E0 = -1737.6897000000006; ee: 2 × 134; la: 2 × 134; nn: 2 × 134; mu: 2 × 134; Ad: 2 × 134 × 8 × 5; Ld: 2 × 134 × 5; Qd: 5 × 5; bd = [1.5931739485740473, 1.6055574334779399]; gk = 4.3; gr = 0.62.

## Proof

Comments that start with `-->` or `/->` are Lean's own output: what is new in the first goal and its hypotheses before the next tactic, apart from very long entries. In them, … is a subterm that hasn't changed since that goal or hypothesis was last shown.

```lean
set_option maxHeartbeats 1000000
set_option maxRecDepth 10000
set_option autoImplicit false
open MeasureTheory Finset Function Filter Topology
noncomputable section
namespace Q
section PartA
abbrev Cfg := Fin 8 → Space
class HasU (E : Type) [TopologicalSpace E] [MeasureSpace E] where
  U : Set E
  op : IsOpen U
  ae : ∀ᵐ x, x ∈ U
export HasU (U)
instance : HasU Space := ⟨{x | x ≠ 0}, isOpen_ne, by simp [ae_iff]⟩
lemma ae_pi {n : ℕ} {p : Space → Prop} (h : ∀ᵐ x, p x) : ∀ᵐ x : Fin n → Space, ∀ i, p (x i) :=
  ae_all_iff.2 fun i => (Measure.tendsto_eval_ae_ae (μ := fun _ => volume) (i := i)).eventually h
instance : HasU Cfg := ⟨{x | ∀ i, x i ≠ 0}, by
  --> ⊢ IsOpen {x | ∀ (i : Fin 8), x i ≠ 0}
  rw [Set.setOf_forall]; exact isOpen_iInter_of_finite fun i => isOpen_ne.preimage (continuous_apply i), ae_pi HasU.ae⟩
lemma npos {x : Space} (h : x ∈ U) : 0 < ‖x‖ := norm_pos_iff.2 h
lemma intR (n : ℕ) {a : ℝ} (h : 0 < a) : IntegrableOn (fun r : ℝ => r^n * Real.exp (-a*r)) (Set.Ioi 0) := by
  simpa using integrableOn_rpow_mul_exp_neg_mul_rpow (s := n) (p := 1) (by linarith [n.cast_nonneg (α := ℝ)]) (by norm_num) h
section
variable {E : Type} [NormedAddCommGroup E] [NormedSpace ℝ E] [MeasureSpace E] [HasU E] {u v f : E → ℝ}
def D (w : E) (u : E → ℝ) (x : E) := fderiv ℝ u x w
structure Dec (u : E → ℝ) : Prop where
  c : ContinuousOn u U
  b : ∃ C a, 0 ≤ C ∧ 0 < a ∧ ∀ x ∈ U, |u x| ≤ C * Real.exp (-a*‖x‖)
structure Tm (u : E → ℝ) : Prop where
  c : ContinuousOn u U
  b : ∀ a, 0 < a → ∃ C, 0 ≤ C ∧ ∀ x ∈ U, |u x| ≤ C * Real.exp (a*‖x‖)
lemma Dec.congr (h : Dec u) (e : ∀ x ∈ U, v x = u x) : Dec v := by
  obtain ⟨c,C,a,h1,h2,h⟩ := h
  --> c : ContinuousOn u U;  C a : ℝ;  h1 : 0 ≤ C;  h2 : 0 < a
  --> h : ∀ x ∈ U, |u x| ≤ C * Real.exp (-a * ‖x‖)
  exact ⟨c.congr e,C,a,h1,h2,fun x hx => e x hx ▸ h x hx⟩
lemma Tm.pow (c : ContinuousOn u U) (C : ℝ) (n : ℕ) (h : ∀ x ∈ U, |u x| ≤ C*‖x‖^n) : Tm u := by
  refine ⟨c, fun a ha => ⟨|C| *n.factorial/a^n, by positivity, fun x hx => ?_⟩⟩
  --> a : ℝ;  ha : 0 < a;  x : E;  hx : x ∈ U  ⊢ |u x| ≤ |C| * ↑n.factorial / a ^ n * Real.exp (a * ‖x‖)
  grw [h x hx, ← Real.pow_div_factorial_le_exp (a*‖x‖) (by positivity) n]
  --> ⊢ C * ‖x‖ ^ n ≤ |C| * ↑n.factorial / a ^ n * ((a * ‖x‖) ^ n / ↑n.factorial)
  calc _ ≤ |C| *‖x‖^n := by gcongr; /-> ⊢ C ≤ |C| -/ exact le_abs_self C
    _ = _ := by rw [mul_pow]; /-> ⊢ |C| * ‖x‖ ^ n = |C| * ↑n.factorial / a ^ n * (a ^ n * ‖x‖ ^ n / ↑n.factorial) -/ field_simp
lemma Tm.bdd (c : ContinuousOn u U) (C : ℝ) (h : ∀ x ∈ U, |u x| ≤ C) : Tm u := .pow c C 0 (by simpa)
lemma Tm.const (c : ℝ) : Tm fun _ : E => c := .bdd continuousOn_const |c| (by simp)
lemma Tm.clm (L : E →L[ℝ] ℝ) : Tm L := .pow L.continuous.continuousOn ‖L‖ 1 fun x _ => by simpa using L.le_opNorm x
lemma Tm.mul (h : Tm u) (g : Tm v) : Tm fun x => u x*v x := by
  refine ⟨h.c.mul g.c, fun a ha => ?_⟩
  --> a : ℝ;  ha : 0 < a  ⊢ ∃ C, 0 ≤ C ∧ ∀ x ∈ U, |u x * v x| ≤ C * Real.exp (a * ‖x‖)
  obtain ⟨C,c,h⟩ := h.b (a/2) (by positivity)
  --> C : ℝ;  c : 0 ≤ C;  h : ∀ x ∈ U, |u x| ≤ C * Real.exp (a / 2 * ‖x‖)
  obtain ⟨K,k,g⟩ := g.b (a/2) (by positivity)
  --> K : ℝ;  k : 0 ≤ K;  g : ∀ x ∈ U, |v x| ≤ K * Real.exp (a / 2 * ‖x‖)
  refine ⟨C*K, by positivity, fun x hx => ?_⟩
  --> x : E;  hx : x ∈ U  ⊢ |u x * v x| ≤ C * K * Real.exp (a * ‖x‖)
  grw [abs_mul, h x hx, g x hx, mul_mul_mul_comm, ← Real.exp_add]; apply le_of_eq; congr 2; /-> ⊢ a / 2 * ‖x‖ + a / 2 * ‖x‖ = a * ‖x‖ -/ ring
lemma Dec.tm (h : Dec u) : Tm u := by
  obtain ⟨c,C,a,h1,h2,h⟩ := h
  --> c : ContinuousOn u U;  C a : ℝ;  h1 : 0 ≤ C;  h2 : 0 < a
  --> h : ∀ x ∈ U, |u x| ≤ C * Real.exp (-a * ‖x‖)
  refine .bdd c C fun x hx => (h x hx).trans (mul_le_of_le_one_right h1 ?_)
  --> x : E;  hx : x ∈ U  ⊢ Real.exp (-a * ‖x‖) ≤ 1
  simp; /-> ⊢ 0 ≤ a * ‖x‖ -/ positivity
lemma Tm.dec (g : Tm v) (h : Dec u) : Dec fun x => v x*u x := by
  obtain ⟨c,C,a,h1,h2,h⟩ := h
  --> c : ContinuousOn u U;  C a : ℝ;  h1 : 0 ≤ C;  h2 : 0 < a
  --> h : ∀ x ∈ U, |u x| ≤ C * Real.exp (-a * ‖x‖)
  obtain ⟨K,k,g'⟩ := g.b (a/2) (by positivity)
  --> K : ℝ;  k : 0 ≤ K;  g' : ∀ x ∈ U, |v x| ≤ K * Real.exp (a / 2 * ‖x‖)
  refine ⟨g.c.mul c, K*C, a/2, by positivity, by positivity, fun x hx => ?_⟩
  --> x : E;  hx : x ∈ U  ⊢ |v x * u x| ≤ K * C * Real.exp (-(a / 2) * ‖x‖)
  grw [abs_mul, h x hx, g' x hx, mul_mul_mul_comm, ← Real.exp_add]; apply le_of_eq; congr 2; /-> ⊢ a / 2 * ‖x‖ + -a * ‖x‖ = -(a / 2) * ‖x‖ -/ ring
lemma Dec.mul (h : Dec u) (g : Dec v) : Dec fun x => u x*v x := h.tm.dec g
lemma Dec.cmul (h : Dec u) (c : ℝ) : Dec fun x => c*u x := (Tm.const c).dec h
lemma Dec.div (h : Dec u) (c : ℝ) : Dec fun x => u x/c := (h.cmul c⁻¹).congr fun x _ => by ring
lemma Dec.zero : Dec fun _ : E => 0 := ⟨continuousOn_const,0,1,by simp⟩
lemma Dec.add (h : Dec u) (g : Dec v) : Dec fun x => u x+v x := by
  obtain ⟨c,C,a,h1,h2,h⟩ := h
  --> c : ContinuousOn u U;  C a : ℝ;  h1 : 0 ≤ C;  h2 : 0 < a
  --> h : ∀ x ∈ U, |u x| ≤ C * Real.exp (-a * ‖x‖)
  obtain ⟨d,K,b,g1,g2,g⟩ := g
  --> d : ContinuousOn v U;  K b : ℝ;  g1 : 0 ≤ K;  g2 : 0 < b
  --> g : ∀ x ∈ U, |v x| ≤ K * Real.exp (-b * ‖x‖)
  refine ⟨c.add d, C+K, min a b, by positivity, by positivity, fun x hx => ?_⟩
  --> x : E;  hx : x ∈ U  ⊢ |u x + v x| ≤ (C + K) * Real.exp (-min a b * ‖x‖)
  grw [abs_add_le, h x hx, g x hx, add_mul]; /-> ⊢ C * Real.exp (-a * ‖x‖) + K * Real.exp (-b * ‖x‖) ≤ C * Real.exp (-min a b * ‖x‖) + K * Real.exp (-min a b * ‖x‖) -/ gcongr <;> simp
lemma Dec.sub (h : Dec u) (g : Dec v) : Dec fun x => u x-v x := (h.add (g.cmul (-1))).congr fun x _ => by ring
lemma Dec.sum {ι} {s : Finset ι} {u : ι → E → ℝ} (h : ∀ i ∈ s, Dec (u i)) : Dec fun x => ∑ i ∈ s, u i x := by
  simpa only [Finset.sum_fn] using Finset.sum_induction u Dec (fun _ _ => Dec.add) Dec.zero h
lemma Dec.exp {a : ℝ} (h : 0 < a) : Dec fun x : E => Real.exp (-a*‖x‖) := ⟨by fun_prop,1,a,by simp [h]⟩
lemma Dec.cpt (c : Continuous u) (h : HasCompactSupport u) : Dec u := by
  obtain ⟨C,hC⟩ := (h.mul_right (f' := fun x => Real.exp ‖x‖)).exists_bound_of_continuous (by fun_prop)
  --> C : ℝ;  hC : ∀ (x : E), ‖(u * fun x => Real.exp ‖x‖) x‖ ≤ C
  exact ((Tm.bdd (u := fun x => u x*Real.exp ‖x‖) (by fun_prop) C fun x _ => hC x).dec (Dec.exp one_pos)).congr fun x _ => by simp [mul_assoc, ← Real.exp_add]
lemma icongr (h : ∀ x ∈ U, u x = v x) : ∫ x, u x = ∫ x, v x := integral_congr_ae (HasU.ae.mono h)
lemma Icongr (i : Integrable v) (h : ∀ x ∈ U, u x = v x) : Integrable u := i.congr (HasU.ae.mono fun x hx => (h x hx).symm)
structure Good (u : E → ℝ) : Prop where
  s : ContDiffOn ℝ (⊤:ℕ∞) u U
  d : Dec u
  dd : ∀ w, Dec (D w u)
lemma Good.df (h : Good u) {x} (hx : x ∈ U) : DifferentiableAt ℝ u x := (h.s.contDiffAt (HasU.op.mem_nhds hx)).differentiableAt (by simp)
lemma D_add (h : Good u) (g : Good v) {x} (hx : x ∈ U) (w) : D w (fun x => u x+v x) x = D w u x+D w v x := by
  simp [D, fderiv_fun_add (h.df hx) (g.df hx)]
lemma D_mul {x} (h : DifferentiableAt ℝ u x) (g : DifferentiableAt ℝ v x) (w) : D w (fun x => u x*v x) x = D w u x*v x+u x*D w v x := by
  simp [D, fderiv_fun_mul h g]; /-> ⊢ u x * (fderiv ℝ v x) w + v x * (fderiv ℝ u x) w = (fderiv ℝ u x) w * v x + u x * (fderiv ℝ v x) w -/ ring
lemma D_cmul (h : Good u) {x} (hx : x ∈ U) (c w) : D w (fun x => c*u x) x = c*D w u x := by
  simp [D, fderiv_const_mul (h.df hx)]
lemma D_congr (h : ∀ x ∈ U, u x = v x) {x} (hx : x ∈ U) (w) : D w u x = D w v x := by
  unfold D; /-> ⊢ (fderiv ℝ u x) w = (fderiv ℝ v x) w -/ rw [Filter.EventuallyEq.fderiv_eq (eventually_of_mem (HasU.op.mem_nhds hx) h)]
lemma Good.add (h : Good u) (g : Good v) : Good fun x => u x+v x :=
  ⟨h.s.add g.s, h.d.add g.d, fun w => ((h.dd w).add (g.dd w)).congr fun x hx => D_add h g hx w⟩
lemma Good.cmul (h : Good u) (c : ℝ) : Good fun x => c*u x :=
  ⟨contDiffOn_const.mul h.s, h.d.cmul c, fun w => ((h.dd w).cmul c).congr fun x hx => D_cmul h hx c w⟩
lemma Good.tmul (h : Good u) (s : ContDiffOn ℝ (⊤:ℕ∞) f U) (t : Tm f) (d : ∀ w, Tm (D w f)) : Good fun x => f x*u x :=
  ⟨s.mul h.s, t.dec h.d, fun w => (((d w).dec h.d).add (t.dec (h.dd w))).congr fun x hx => D_mul ((s.contDiffAt (HasU.op.mem_nhds hx)).differentiableAt (by simp)) (h.df hx) w⟩
lemma Good.mul (h : Good u) (g : Good v) : Good fun x => u x*v x := g.tmul h.s h.d.tm fun w => (h.dd w).tm
lemma Good.zero : Good fun _ : E => 0 := ⟨contDiffOn_const, .zero, fun w => Dec.zero.congr (by simp [D])⟩
lemma Good.sum {ι} {s : Finset ι} {u : ι → E → ℝ} (h : ∀ i ∈ s, Good (u i)) (c : ι → ℝ) : Good fun x => ∑ i ∈ s, c i*u i x := by
  simpa only [Finset.sum_fn] using Finset.sum_induction (fun i x => c i*u i x) Good (fun _ _ => Good.add) Good.zero fun i hi => (h i hi).cmul _
lemma D_sum {ι} {s : Finset ι} {u : ι → E → ℝ} (h : ∀ i ∈ s, Good (u i)) (c : ι → ℝ) {x} (hx : x ∈ U) (w) :
    D w (fun x => ∑ i ∈ s, c i*u i x) x = ∑ i ∈ s, c i*D w (u i) x := by
  rw [D, fderiv_fun_sum fun i hi => ((h i hi).cmul _).df hx, ContinuousLinearMap.sum_apply]
  --> ⊢ ∑ i ∈ s, (fderiv ℝ (fun x => c i * u i x) x) w = ∑ i ∈ s, c i * D w (u i) x
  exact sum_congr rfl fun i hi => D_cmul (h i hi) hx _ _
lemma Good.cpt (c : ContDiff ℝ (⊤:ℕ∞) u) (h : HasCompactSupport u) : Good u :=
  ⟨c.contDiffOn, .cpt c.continuous h, fun w => .cpt ((c.continuous_fderiv (by simp)).clm_apply continuous_const) (h.fderiv_apply ℝ w)⟩
/-- `u` is integrable with integral `a`. -/
def HI {X} [MeasurableSpace X] (μ : Measure X) (u : X → ℝ) (a : ℝ) := Integrable u μ ∧ ∫ x, u x ∂μ = a
section
variable {X : Type} [MeasurableSpace X] {μ : Measure X} {p q : X → ℝ} {a b : ℝ}
lemma hi (h : Integrable p μ) : HI μ p (∫ x, p x ∂μ) := ⟨h,rfl⟩
lemma HI.add (h : HI μ p a) (g : HI μ q b) : HI μ (fun x => p x+q x) (a+b) := ⟨h.1.add g.1, by rw [integral_add h.1 g.1,h.2,g.2]⟩
lemma HI.sub (h : HI μ p a) (g : HI μ q b) : HI μ (fun x => p x-q x) (a-b) := ⟨h.1.sub g.1, by rw [integral_sub h.1 g.1,h.2,g.2]⟩
lemma HI.cmul (h : HI μ p a) (c : ℝ) : HI μ (fun x => c*p x) (c*a) := ⟨h.1.const_mul c, by rw [integral_const_mul,h.2]⟩
lemma HI.sum {ι} (s : Finset ι) {p : ι → X → ℝ} {a : ι → ℝ} (h : ∀ i ∈ s, HI μ (p i) (a i)) : HI μ (fun x => ∑ i ∈ s, p i x) (∑ i ∈ s, a i) :=
  ⟨integrable_finset_sum _ fun i hi => (h i hi).1, by rw [integral_finset_sum _ fun i hi => (h i hi).1]; exact sum_congr rfl fun i hi => (h i hi).2⟩
lemma HI.ae (h : HI μ p a) (e : ∀ᵐ x ∂μ, q x = p x) (r : b = a) : HI μ q b := ⟨h.1.congr (EventuallyEq.symm e), by rw [integral_congr_ae e,h.2,r]⟩
lemma HI.eq (h : HI μ p a) (e : ∀ x, q x = p x) (r : b = a) : HI μ q b := h.ae (.of_forall e) r
lemma HI.on (h : HI volume u a) (e : ∀ x ∈ U, v x = u x) (r : b = a) : HI volume v b := h.ae (HasU.ae.mono e) r
lemma HI.nn (h : HI μ p a) (e : ∀ᵐ x ∂μ, 0 ≤ p x) : 0 ≤ a := h.2 ▸ integral_nonneg_of_ae e
end
variable [BorelSpace E] [FiniteDimensional ℝ E] [Nontrivial E] [(volume : Measure E).IsAddHaarMeasure]
lemma Dec.m (h : Dec u) : AEStronglyMeasurable u := by
  have := h.c.aestronglyMeasurable (μ := volume) HasU.op.measurableSet
  --> this : AEStronglyMeasurable u (volume.restrict U)
  rwa [Measure.restrict_eq_self_of_ae_mem HasU.ae] at this
lemma Dec.int (h : Dec u) : Integrable u := by
  obtain ⟨C,a,_,ha,b⟩ := h.b
  --> C a : ℝ;  left✝ : 0 ≤ C;  ha : 0 < a;  b : ∀ x ∈ U, |u x| ≤ C * Real.exp (-a * ‖x‖)
  exact (((integrable_fun_norm_addHaar (volume : Measure E) (f := fun r => Real.exp (-a*r))).2 (intR _ ha)).const_mul C).mono' h.m (HasU.ae.mono b)
def ip (u v : E → ℝ) := ∫ x, u x*v x
lemma ip_comm (u v : E → ℝ) : ip u v = ip v u := by simp only [ip,mul_comm]
lemma ip_nn (u : E → ℝ) : 0 ≤ ip u u := integral_nonneg fun _ => mul_self_nonneg _
lemma Dec.ip (h : Dec u) (g : Dec v) : HI volume (fun x => u x*v x) (ip u v) := hi (h.mul g).int
lemma ibp0 (w : E) (S : ∀ᵐ x, ∀ t : ℝ, x+t•w ∈ U) (d : ∀ x ∈ U, DifferentiableAt ℝ u x) (i : Integrable u) (j : Integrable (D w u)) : HI volume (D w u) 0 := by
  classical
  refine ⟨j,?_⟩
  --> ⊢ ∫ (x : E), D w u x = 0
  let p := fun x : E => ∀ t : ℝ, x+t•w ∈ U
  have hp (x) (s : ℝ) : p (x+s•w) ↔ p x := ⟨fun h t => by convert h (t-s) using 1; module, fun h t => by convert h (t+s) using 1; /-> x : E;  s : ℝ;  h : p x;  t : ℝ  ⊢ x + s • w + t • w = x + (t + s) • w -/ module⟩
  have e (f : E → ℝ) : f =ᵐ[volume] fun x => if p x then f x else 0 := S.mono fun x h => (if_pos h).symm
  have := integral_bilinear_hasLineDerivAt_right_eq_neg_left_of_integrable (μ := volume) (B := ContinuousLinearMap.mul ℝ ℝ) (v := w)
    (f := fun _ => 1) (f' := fun _ => 0) (g := fun x => if p x then u x else 0) (g' := fun x => if p x then D w u x else 0)
    (by simp) (by simpa using j.congr (e _)) (by simpa using i.congr (e _)) (fun x _ => hasDerivAt_const (0:ℝ) (1:ℝ)) (fun x _ => by
      --> x : E;  x✝ : x ∈ tsupport fun x => 1
      --> ⊢ HasLineDerivAt ℝ (fun x => if p x then u x else 0) (if p x then D w u x else 0) x w
      unfold HasLineDerivAt; simp only [hp]
      --> ⊢ HasDerivAt (fun t => if p x then u (x + t • w) else 0) (if p x then D w u x else 0) 0
      split_ifs with h
      --> h : p x  ⊢ HasDerivAt (fun t => u (x + t • w)) (D w u x) 0
      · exact (d x (by simpa using h 0)).hasFDerivAt.hasLineDerivAt w
      --> h : ¬p x  ⊢ HasDerivAt (fun t => 0) 0 0
      · exact hasDerivAt_const _ _)
  --> this : ∫ (x : E), ((ContinuousLinearMap.mul ℝ ℝ) 1) (if p x then D w u x else 0) = -∫ (x : E), ((ContinuousLinearMap.mul ℝ ℝ) 0) (if p x then u x else 0)
  rw [integral_congr_ae (e (D w u))]; /-> ⊢ (∫ (a : E), if p a then D w u a else 0) = 0 -/ simpa using this
end
def e3 (k : Fin 3) : Space := EuclideanSpace.single k 1
def e8 (i : Fin 8) (k : Fin 3) : Cfg := Pi.single i (e3 k)
@[simp] lemma e3_ap (k j) : e3 k j = if j = k then 1 else 0 := by simp [e3]
lemma line3 (k) : ∀ᵐ x : Space, ∀ t : ℝ, x+t•e3 k ∈ U := by
  have : (ae volume).Eventually fun x : Space => x (k+1) ≠ 0 :=
    (PiLp.volume_preserving_ofLp (Fin 3)).quasiMeasurePreserving.ae (Measure.ae_eval_ne _ (k+1) 0)
  filter_upwards [this] with x h t e
  --> x : Space;  h : x.ofLp (k + 1) ≠ 0;  t : ℝ;  e : x + t • e3 k = 0  ⊢ False
  apply h; /-> ⊢ x.ofLp (k + 1) = 0 -/ simpa using congrArg (· (k+1)) e
lemma Good.ibp {u : Cfg → ℝ} (h : Good u) (i k) : HI volume (D (e8 i k) u) 0 := by
  refine ibp0 _ ?_ (fun _ => h.df) h.d.int (h.dd _).int
  --> ⊢ ∀ᵐ (x : Cfg), ∀ (t : ℝ), x + t • e8 i k ∈ U
  filter_upwards [ae_pi (line3 k)] with x h t j
  --> x : Cfg;  h : ∀ (i : Fin 8) (t : ℝ), x i + t • e3 k ∈ U;  t : ℝ;  j : Fin 8  ⊢ (x + t • e8 i k) j ≠ 0
  by_cases e : j = i
  --> e : j = i
  · subst e; simp only [e8,Pi.add_apply,Pi.smul_apply,Pi.single_eq_same]; /-> ⊢ x j + t • e3 k ≠ 0 -/ exact h j t
  --> e : ¬j = i
  · have : _ ≠ _ := h j 0
    --> this : x j + 0 • e3 k ≠ 0
    simpa [e8,e] using this
lemma Dec.sing {u : Space → ℝ} (h : Dec u) (m : ℕ) (hm : m ≤ 2) : Integrable fun x => u x/‖x‖^m := by
  obtain ⟨C,a,_,ha,b⟩ := h.b
  --> C a : ℝ;  left✝ : 0 ≤ C;  ha : 0 < a;  b : ∀ x ∈ U, |u x| ≤ C * Real.exp (-a * ‖x‖)
  refine (((integrable_fun_norm_addHaar (volume : Measure Space) (f := fun r => Real.exp (-a*r)/r^m)).2 ?_).const_mul C).mono' (h.m.div₀ (by fun_prop)) (HasU.ae.mono fun x hx => ?_)
  --> ⊢ IntegrableOn (fun y => y ^ (Module.finrank ℝ Space - 1) • (Real.exp (-a * y) / y ^ m)) (Set.Ioi 0) volume
  · refine (intR (2-m) ha).congr_fun (fun r (hr : 0 < r) => ?_) measurableSet_Ioi
    --> r : ℝ;  hr : 0 < r
    --> ⊢ (fun r => r ^ (2 - m) * Real.exp (-a * r)) r = r ^ (Module.finrank ℝ Space - 1) • (Real.exp (-a * r) / r ^ m)
    simp [pow_sub₀ _ hr.ne' hm]; /-> ⊢ r ^ 2 * (r ^ m)⁻¹ * Real.exp (-(a * r)) = r ^ 2 * (Real.exp (-(a * r)) / r ^ m) -/ ring
  --> x : Space;  hx : x ∈ U  ⊢ ‖u x / ‖x‖ ^ m‖ ≤ C * (Real.exp (-a * ‖x‖) / ‖x‖ ^ m)
  · simp only [norm_div,norm_pow,norm_norm,← mul_div_assoc]; gcongr; /-> ⊢ ‖u x‖ ≤ C * Real.exp (-a * ‖x‖) -/ exact b x hx
lemma Dec.s1 {u : Space → ℝ} (h : Dec u) : Integrable fun x => u x/‖x‖ := by simpa using h.sing 1 (by simp)
def kn (v : ℕ) (r : ℝ) := if v = 0 then 1/r else r
lemma Dec.k2 {u w : Space → ℝ} (h : Dec u) (g : Dec w) (v) : Integrable (fun p : Space × Space => u p.1*w p.2*kn v ‖p.1-p.2‖) (volume.prod volume) := by
  have m := (h.int.mul_prod g.int)
  --> m : Integrable (fun z => u z.1 * w z.2) (volume.prod volume)
  have n : Tm fun x : Space => ‖x‖ := .pow (by fun_prop) 1 1 (by simp)
  unfold kn; split_ifs
  --> h✝ : v = 0  ⊢ Integrable (fun p => u p.1 * w p.2 * (1 / ‖p.1 - p.2‖)) (volume.prod volume)
  · obtain ⟨C,a,hC,ha,b⟩ := g.b
    --> C a : ℝ;  hC : 0 ≤ C;  ha : 0 < a;  b : ∀ x ∈ U, |w x| ≤ C * Real.exp (-a * ‖x‖)
    have := h.int.abs.convolution_integrand (ContinuousLinearMap.mul ℝ ℝ) (Dec.exp (E := Space) one_pos).s1
    --> this : Integrable (fun p => ((ContinuousLinearMap.mul ℝ ℝ) |u p.2|) (Real.exp (-1 * ‖p.1 - p.2‖) / ‖p.1 - p.2‖)) (volume.prod volume)
    refine (m.abs.add (this.swap.const_mul (C*Real.exp 1))).mono' (m.1.mul (Measurable.aestronglyMeasurable (by fun_prop))) ?_
    --> ⊢ ∀ᵐ (a : Space × Space) ∂volume.prod volume, ‖u a.1 * w a.2 * (1 / ‖a.1 - a.2‖)‖ ≤ ((fun a => |u a.1 * w a.2|) + fun x => C * Real.exp 1 * ((fun p => ((ContinuousLinearMap.mul ℝ ℝ) |u p.2|) (Real.exp (-1 * ‖p.1 - p.2‖) / ‖p.1 - p.2‖)) ∘ Prod.swap) x) a
    filter_upwards [Measure.quasiMeasurePreserving_snd.ae (HasU.ae (E := Space))] with p hp
    --> p : Space × Space;  hp : p.2 ∈ U  ⊢ ‖u p.1 * w p.2 * (1 / ‖p.1 - p.2‖)‖ ≤ … p
    have b : |w p.2| ≤ C := (b _ hp).trans (mul_le_of_le_one_right hC (by simp; /-> ⊢ 0 ≤ a * ‖p.2‖ -/ positivity))
    simp [norm_sub_rev p.2]
    --> ⊢ |u p.1| * |w p.2| * ‖p.1 - p.2‖⁻¹ ≤ |u p.1| * |w p.2| + C * Real.exp 1 * (|u p.1| * (Real.exp (-‖p.1 - p.2‖) / ‖p.1 - p.2‖))
    have r0 := norm_nonneg (p.1-p.2); generalize ‖p.1-p.2‖ = r at *
    --> r : ℝ;  r0 : 0 ≤ r
    --> ⊢ |u p.1| * |w p.2| * r⁻¹ ≤ |u p.1| * |w p.2| + C * Real.exp 1 * (|u p.1| * (Real.exp (-r) / r))
    rcases le_total 1 r with l|l
    --> l : 1 ≤ r
    · exact le_add_of_le_of_nonneg (mul_le_of_le_one_right (by positivity) (inv_le_one_of_one_le₀ l)) (by positivity)
    --> l : r ≤ 1
    · refine le_add_of_nonneg_of_le (by positivity) ?_
      --> ⊢ |u p.1| * |w p.2| * r⁻¹ ≤ C * Real.exp 1 * (|u p.1| * (Real.exp (-r) / r))
      calc _ ≤ |u p.1| *C*r⁻¹*1 := by grw [b,mul_one]
        _ ≤ |u p.1| *C*r⁻¹*(Real.exp 1*Real.exp (-r)) := by gcongr; /-> ⊢ 1 ≤ Real.exp 1 * Real.exp (-r) -/ simpa [← Real.exp_add]
        _ = _ := by ring
  --> h✝ : ¬v = 0  ⊢ Integrable (fun p => u p.1 * w p.2 * ‖p.1 - p.2‖) (volume.prod volume)
  · refine (((n.dec h).int.mul_prod g.int).abs.add (h.int.mul_prod (n.dec g).int).abs).mono' (m.1.mul (by fun_prop)) (.of_forall fun p => ?_)
    --> p : Space × Space
    --> ⊢ ‖u p.1 * w p.2 * ‖p.1 - p.2‖‖ ≤ ((fun a => |‖a.1‖ * u a.1 * w a.2|) + fun a => |u a.1 * (‖a.2‖ * w a.2)|) p
    simp; grw [norm_sub_le]; /-> ⊢ |u p.1| * |w p.2| * (‖p.1‖ + ‖p.2‖) ≤ ‖p.1‖ * |u p.1| * |w p.2| + |u p.1| * (‖p.2‖ * |w p.2|) -/ linarith
lemma hi_prod {n} {f : Fin n → Space → ℝ} (h : ∀ i, Integrable (f i)) : HI volume (fun x : Fin n → Space => ∏ i, f i (x i)) (∏ i, ∫ y, f i y) :=
  ⟨Integrable.fintype_prod h, integral_fintype_prod_eq_prod f⟩
lemma hi_one {n} {f : Fin n → Space → ℝ} (h : ∀ i, Integrable (f i)) (i) {g : Space → ℝ} (hg : Integrable g) :
    HI volume (fun x : Fin n → Space => g (x i)*∏ j ∈ univ.erase i, f j (x j)) ((∫ y, g y)*∏ j ∈ univ.erase i, ∫ y, f j y) := by
  refine (hi_prod (f := update f i g) fun j => by by_cases e : j = i <;> simp [e,h,hg]).eq (fun x => ?_) ?_ <;>
  · rw [← mul_prod_erase _ _ (mem_univ i),update_self]; congr 1
    exact prod_congr rfl fun j hj => by simp [ne_of_mem_erase hj]
def peel {n} (i : Fin (n+1)) := (MeasurableEquiv.piFinSuccAbove (fun _ => Space) i)
lemma peel_mp {n} (i : Fin (n+1)) : MeasurePreserving (peel i) volume (volume.prod volume) := volume_preserving_piFinSuccAbove _ i
lemma HI.mp {X Y : Type} [MeasurableSpace X] [MeasurableSpace Y] {μ ν} {e : X ≃ᵐ Y} (m : MeasurePreserving e μ ν) {f a} (h : HI ν f a) : HI μ (fun x => f (e x)) a :=
  ⟨(m.integrable_comp_emb e.measurableEmbedding).2 h.1, (m.integral_comp' f).trans h.2⟩
def C2 (v : ℕ) (u w : Space → ℝ) := ∫ p : Space × Space, u p.1*w p.2*kn v ‖p.1-p.2‖ ∂volume.prod volume
lemma hi_two {f : Fin 8 → Space → ℝ} (h : ∀ i, Dec (f i)) {i j} (ij : i ≠ j) (v) :
    HI volume (fun x : Cfg => kn v ‖x i-x j‖*∏ l, f l (x l)) (C2 v (f i) (f j)*∏ l, if l = i ∨ l = j then 1 else ∫ y, f l y) := by
  obtain ⟨j,rfl⟩ := Fin.exists_succAbove_eq ij.symm
  --> j : Fin 7;  ij : i ≠ i.succAbove j
  --> ⊢ HI volume (fun x => kn v ‖x i - x (i.succAbove j)‖ * ∏ l, f l (x l)) (C2 v (f i) (f (i.succAbove j)) * ∏ l, if l = i ∨ l = i.succAbove j then 1 else ∫ (y : Space), f l y)
  have a := (h i).k2 (h (i.succAbove j)) v
  --> a : Integrable (fun p => f i p.1 * f (i.succAbove j) p.2 * kn v ‖p.1 - p.2‖) (volume.prod volume)
  have b := hi_prod fun l => (h (i.succAbove (j.succAbove l))).int
  --> b : HI volume (fun x => ∏ i_1, f (i.succAbove (j.succAbove i_1)) (x i_1)) (∏ i_1, ∫ (y : Space), f (i.succAbove (j.succAbove i_1)) y)
  have c := (hi (a.mul_prod b.1)).mp (measurePreserving_prodAssoc volume volume volume).symm
  have d := (c.mp (e := (MeasurableEquiv.refl Space).prodCongr (peel j)) ((MeasurePreserving.id volume).prod (peel_mp j))).mp (peel_mp i)
  refine d.eq (fun x => ?_) ?_ <;> rw [Fin.prod_univ_succAbove _ i,Fin.prod_univ_succAbove _ j]
  --> x : Fin (7 + 1) → Space  ⊢ (long)
  · show _ = f i (x i)*f (i.succAbove j) (x (i.succAbove j))*kn v ‖x i-x (i.succAbove j)‖*∏ l, f (i.succAbove (j.succAbove l)) (x (i.succAbove (j.succAbove l)))
    --> ⊢ kn v ‖x i - x (i.succAbove j)‖ * (f i (x i) * (f (i.succAbove j) (x (i.succAbove j)) * ∏ i_1, f (i.succAbove (j.succAbove i_1)) (x (i.succAbove (j.succAbove i_1))))) = f i (x i) * f (i.succAbove j) (x (i.succAbove j)) * kn v ‖x i - x (i.succAbove j)‖ * ∏ l, f (i.succAbove (j.succAbove l)) (x (i.succAbove (j.succAbove l)))
    ring
  · refine Eq.trans ?_ (integral_prod_mul (fun p : Space × Space => f i p.1*f (i.succAbove j) p.2*kn v ‖p.1-p.2‖) (fun x : Fin 6 → Space => ∏ l, f (i.succAbove (j.succAbove l)) (x l))).symm
    rw [b.2]; simp [C2]
lemma Dec.dom {u k : Cfg → ℝ} (h : Dec u) (m : Measurable k) (H : ∀ f : Space → ℝ, Dec f → Integrable fun x : Cfg => k x*∏ l, f (x l)) : Integrable fun x => k x*u x := by
  obtain ⟨C,a,hC,ha,b⟩ := h.b
  --> C a : ℝ;  hC : 0 ≤ C;  ha : 0 < a;  b : ∀ x ∈ U, |u x| ≤ C * Real.exp (-a * ‖x‖)
  refine ((H _ (Dec.exp (a := a/8) (by positivity))).abs.const_mul C).mono' (m.aestronglyMeasurable.mul h.m) (HasU.ae.mono fun x hx => ?_)
  --> x : Cfg;  hx : x ∈ U  ⊢ ‖k x * u x‖ ≤ C * |k x * ∏ l, Real.exp (-(a / 8) * ‖x l‖)|
  grw [Real.norm_eq_abs,abs_mul,abs_mul,b x hx,← Real.exp_sum,Real.abs_exp,← mul_sum,mul_left_comm]
  --> ⊢ C * (|k x| * Real.exp (-a * ‖x‖)) ≤ C * (|k x| * Real.exp (-(a / 8) * ∑ i, ‖x i‖))
  have := sum_le_sum (s := univ) fun i _ => norm_le_pi_norm x i
  --> this : ∑ i, ‖x i‖ ≤ ∑ i, ‖x‖
  simp at this
  --> this : ∑ i, ‖x i‖ ≤ 8 * ‖x‖
  gcongr _*(_*Real.exp ?_); /-> ⊢ -a * ‖x‖ ≤ -(a / 8) * ∑ i, ‖x i‖ -/ nlinarith
lemma Dec.pair {u : Cfg → ℝ} (h : Dec u) {i j} (ij : i ≠ j) (v) : Integrable fun x => kn v ‖x i-x j‖*u x :=
  h.dom (by unfold kn; split_ifs <;> fun_prop) fun f hf => (hi_two (fun _ => hf) ij v).1
lemma Dec.nuc {u : Cfg → ℝ} (h : Dec u) (i) (m) (hm : m ≤ 2) : Integrable fun x => 1/‖x i‖^m*u x :=
  h.dom (by fun_prop) fun f hf => ((hi_one (fun _ => hf.int) i (hf.sing m hm)).eq (fun x => by rw [← mul_prod_erase _ _ (mem_univ i)]; ring) rfl).1
def pr (f : Fin 8 → Space → ℝ) (x : Cfg) := ∏ i, f i (x i)
lemma pr_upd (f i g x) : pr (update f i g) x = g (x i)*∏ j ∈ univ.erase i, f j (x j) := …  -- left out, as it's much like another proof
lemma Dec.pr {f} (h : ∀ i, Dec (f i)) : Dec (pr f) := by
  choose C a hC ha b using fun i => (h i).b
  --> C a : Fin 8 → ℝ;  hC : ∀ (i : Fin 8), 0 ≤ C i;  ha : ∀ (i : Fin 8), 0 < a i
  --> b : ∀ (i : Fin 8), ∀ x ∈ U, |f i x| ≤ C i * Real.exp (-a i * ‖x‖)
  obtain ⟨m,hm⟩ := Finite.exists_min a
  --> m : Fin 8;  hm : ∀ (x : Fin 8), a m ≤ a x
  have c : 0 ≤ ∏ i, C i := prod_nonneg fun i _ => hC i
  refine ⟨continuousOn_finset_prod _ fun i _ => (h i).c.comp (continuous_apply i).continuousOn fun x hx => hx i, ∏ i, C i, a m, c, ha m, fun x hx => ?_⟩
  --> x : Cfg;  hx : x ∈ U  ⊢ |Q.pr f x| ≤ (∏ i, C i) * Real.exp (-a m * ‖x‖)
  rw [Q.pr,abs_prod]
  --> ⊢ ∏ x_1, |f x_1 (x x_1)| ≤ (∏ i, C i) * Real.exp (-a m * ‖x‖)
  refine (prod_le_prod (fun _ _ => abs_nonneg _) fun i _ => b i _ (hx i)).trans ?_
  --> ⊢ ∏ i, C i * Real.exp (-a i * ‖x i‖) ≤ (∏ i, C i) * Real.exp (-a m * ‖x‖)
  rw [prod_mul_distrib,← Real.exp_sum]; gcongr
  --> ⊢ ∑ x_1, -a x_1 * ‖x x_1‖ ≤ -a m * ‖x‖
  have : ‖x‖ ≤ ∑ i, ‖x i‖ := (pi_norm_le_iff_of_nonneg (by positivity)).2 fun i => single_le_sum (f := fun i => ‖x i‖) (by simp) (mem_univ i)
  refine le_trans ?_ (mul_le_mul_of_nonpos_left this (by linarith [ha m]))
  --> ⊢ ∑ x_1, -a x_1 * ‖x x_1‖ ≤ -a m * ∑ i, ‖x i‖
  rw [mul_sum]; gcongr; /-> hx : x✝ ∈ U;  this : ‖x✝‖ ≤ ∑ i, ‖x✝ i‖;  x : Fin 8;  a✝ : x ∈ univ  ⊢ a m ≤ a x -/ exact hm _
lemma D_pr {f} (h : ∀ i, Good (f i)) {x : Cfg} (hx : x ∈ U) (w) : D w (pr f) x = ∑ i, pr (update f i (D (w i) (f i))) x := by
  have := HasFDerivAt.finset_prod (u := univ) fun i _ => ((h i).df (hx i)).hasFDerivAt.comp x (hasFDerivAt_apply (𝕜 := ℝ) i x)
  --> this : HasFDerivAt (fun x => ∏ i, (f i ∘ fun f => f i) x) (∑ i, (∏ j ∈ univ.erase i, (f j ∘ fun f => f j) x) • fderiv ℝ (f i) (x i) ∘SL ContinuousLinearMap.proj i) x
  rw [D,show fderiv ℝ (pr f) x = _ from this.fderiv]; /-> ⊢ (∑ i, (∏ j ∈ univ.erase i, (f j ∘ fun f => f j) x) • fderiv ℝ (f i) (x i) ∘SL ContinuousLinearMap.proj i) w = … -/ simp [pr_upd,D,mul_comm]
lemma D_pr8 {f} (h : ∀ i, Good (f i)) {x : Cfg} (hx : x ∈ U) (i k) : D (e8 i k) (pr f) x = pr (update f i (D (e3 k) (f i))) x := by
  rw [D_pr h hx, sum_eq_single i] <;> simp +contextual [e8,pr_upd,D]
lemma Good.pr {f} (h : ∀ i, Good (f i)) : Good (pr f) :=
  ⟨contDiffOn_prod fun i _ => (h i).s.comp (contDiff_apply ℝ Space i).contDiffOn fun x hx => hx i, .pr fun i => (h i).d,
   fun w => (Dec.sum fun i _ => Dec.pr fun j => by by_cases e : j = i <;> simp [e,(h _).d,(h _).dd]).congr fun x hx => D_pr h hx w⟩
lemma ins_U {z : Fin 7 → Space} (hz : ∀ j, z j ≠ 0) (i : Fin 8) {y : Space} (hy : y ∈ U) : (i.insertNth y z : Cfg) ∈ (U : Set Cfg) := by
  show ∀ j, _
  --> ⊢ ∀ (j : Fin 8), i.insertNth y z j ≠ 0
  rw [Fin.forall_iff_succAbove i]; /-> ⊢ i.insertNth y z i ≠ 0 ∧ ∀ (i_1 : Fin 7), i.insertNth y z (i.succAbove i_1) ≠ 0 -/ simpa using ⟨hy,hz⟩
lemma Dec.slice {u : Cfg → ℝ} (h : Dec u) {x : Cfg} (hx : x ∈ U) (i) : Dec fun y => u (update x i y) := by
  have m : ∀ y ∈ (U : Set Space), update x i y ∈ U := fun y hy j => by rw [update_apply]; split_ifs; /-> y : Space;  hy : y ∈ U;  j : Fin 8;  h✝ : j = i  ⊢ y ≠ 0 -/ exacts [hy,hx j]
  obtain ⟨c,C,a,h1,h2,h⟩ := h
  --> c : ContinuousOn u U;  C a : ℝ;  h1 : 0 ≤ C;  h2 : 0 < a
  --> h : ∀ x ∈ U, |u x| ≤ C * Real.exp (-a * ‖x‖)
  refine ⟨c.comp (by fun_prop) m,C,a,h1,h2,fun y hy => (h _ (m y hy)).trans ?_⟩
  --> y : Space;  hy : y ∈ U  ⊢ C * Real.exp (-a * ‖update x i y‖) ≤ C * Real.exp (-a * ‖y‖)
  simp only [neg_mul]; gcongr; /-> ⊢ ‖y‖ ≤ ‖update x i y‖ -/ simpa using norm_le_pi_norm (update x i y) i
lemma upd_U {x : Cfg} (hx : x ∈ U) (i) {y : Space} (hy : y ∈ U) : update x i y ∈ U := fun j => by rw [update_apply]; split_ifs; /-> h✝ : j = i  ⊢ y ≠ 0 -/ exacts [hy,hx j]
lemma D_slice {u : Cfg → ℝ} (h : Good u) {x : Cfg} (hx : x ∈ U) (i) {y : Space} (hy : y ∈ U) (w) :
    D w (fun y => u (update x i y)) y = D (Pi.single i w) u (update x i y) := by
  have := (h.df (upd_U hx i hy)).hasFDerivAt.comp y (hasFDerivAt_update (𝕜 := ℝ) x y)
  --> this : HasFDerivAt (u ∘ update x i) (fderiv ℝ u (update x i y) ∘SL ContinuousLinearMap.pi (Pi.single i (ContinuousLinearMap.id ℝ Space))) y
  rw [D,show fderiv ℝ (fun y => u (update x i y)) y = _ from this.fderiv]
  --> ⊢ (fderiv ℝ u (update x i y) ∘SL ContinuousLinearMap.pi (Pi.single i (ContinuousLinearMap.id ℝ Space))) w = D (Pi.single i w) u (update x i y)
  simp only [D,ContinuousLinearMap.comp_apply]; congr 1; funext j; /-> j : Fin 8  ⊢ (ContinuousLinearMap.pi (Pi.single i (ContinuousLinearMap.id ℝ Space))) w j = Pi.single i w j -/ by_cases e : j = i <;> simp [e]
lemma Good.slice {u : Cfg → ℝ} (h : Good u) {x : Cfg} (hx : x ∈ U) (i) : Good fun y => u (update x i y) :=
  ⟨h.s.comp (contDiff_update _ x i).contDiffOn fun _ => upd_U hx i, h.d.slice hx i, fun w => ((h.dd _).slice hx i).congr fun y hy => D_slice h hx i hy w⟩
lemma HI.slice {F : Cfg → ℝ} {a} (h : HI volume F a) (i) (H : ∀ x ∈ U, 0 ≤ ∫ y, F (update x i y)) : 0 ≤ a := by
  have g := h.mp (peel_mp i).symm
  --> g : HI (volume.prod volume) (fun x => F ((peel i).symm x)) a
  rw [← g.2,integral_prod_symm _ g.1]
  --> ⊢ 0 ≤ ∫ (y : Fin 7 → Space) (x : Space), F ((peel i).symm (x, y))
  refine integral_nonneg_of_ae ((ae_pi HasU.ae).mono fun z hz => ?_)
  --> z : Fin 7 → Space;  hz : ∀ (i : Fin 7), z i ∈ U
  --> ⊢ 0 z ≤ (fun y => ∫ (x : Space), F ((peel i).symm (x, y))) z
  have := H _ (ins_U hz i (y := e3 0) (by show _ ≠ _; /-> ⊢ e3 0 ≠ 0 -/ simp [e3]))
  --> this : 0 ≤ ∫ (y : Space), F (update (i.insertNth (e3 0) z) i y)
  simp only [Fin.update_insertNth] at this; /-> this : 0 ≤ ∫ (y : Space), F (i.insertNth y z) -/ exact this

end PartA
section PartB
open MvPolynomial (X pderiv monomial coeff)
abbrev Po := MvPolynomial (Fin 3) ℝ
def ev (x : Space) : Po →+* ℝ := MvPolynomial.eval fun i => x i
@[simp] lemma ev_X (x i) : ev x (X i) = x i := by simp [ev]
@[simp] lemma ev_C (x c) : ev x (MvPolynomial.C c) = c := by simp [ev]
@[simp] lemma ev_smul (x) (c : ℝ) (P) : ev x (c•P) = c*ev x P := by simp [ev]
lemma ev_mon (x d c) : ev x (monomial d c) = c*(x 0^d 0*x 1^d 1*x 2^d 2) := by simp [ev,MvPolynomial.eval_monomial,Fin.prod_univ_three]
def ix (a b c : ℕ) : Fin 3 →₀ ℕ := Finsupp.equivFunOnFinite.symm ![a,b,c]
@[simp] lemma ix_ap (a b c i) : ix a b c i = ![a,b,c] i := rfl
lemma ev_cd (P) : ContDiff ℝ (⊤:ℕ∞) fun x => ev x P := by
  induction P using MvPolynomial.induction_on' <;> simp only [ev_mon,map_add] <;> fun_prop
@[fun_prop] lemma ev_df (P) : Differentiable ℝ fun x => ev x P := (ev_cd P).differentiable (by simp)
@[fun_prop] lemma ev_ct (P) : Continuous fun x => ev x P := (ev_cd P).continuous
lemma D_co (i : Fin 3) (w x : Space) : D w (fun x : Space => x i) x = w i := congrArg (· w) (EuclideanSpace.proj (𝕜 := ℝ) i).fderiv
lemma D_ev (P k x) : D (e3 k) (fun x => ev x P) x = ev x (pderiv k P) := by
  induction P using MvPolynomial.induction_on with
  --> a✝ : ℝ  ⊢ D (e3 k) (fun x => (ev x) (MvPolynomial.C a✝)) x = (ev x) ((pderiv k) (MvPolynomial.C a✝))
  | C => simp [D]
  --> p q : MvPolynomial (Fin 3) ℝ;  a : D (e3 k) (fun x => (ev x) p) x = (ev x) ((pderiv k) p)
  --> b : D (e3 k) (fun x => (ev x) q) x = (ev x) ((pderiv k) q)
  --> ⊢ D (e3 k) (fun x => (ev x) (p + q)) x = (ev x) ((pderiv k) (p + q))
  | add p q a b => simp [← a,← b,D,fderiv_fun_add (ev_df p x) (ev_df q x)]
  | mul_X p i a =>
    --> p : MvPolynomial (Fin 3) ℝ;  i : Fin 3;  a : D (e3 k) (fun x => (ev x) p) x = (ev x) ((pderiv k) p)
    --> ⊢ D (e3 k) (fun x => (ev x) (p * X i)) x = (ev x) ((pderiv k) (p * X i))
    simp only [map_mul,ev_X]; rw [D_mul (by fun_prop) (by fun_prop),a,D_co]
    --> ⊢ (ev x) ((pderiv k) p) * x.ofLp i + (ev x) p * (e3 k).ofLp i = (ev x) ((pderiv k) (p * X i))
    by_cases e : i = k <;> simp [e] <;> ring
def Hm (P : Po) (d : ℤ) := P.IsWeightedHomogeneous (fun _ => (1:ℤ)) d
section
variable {P R : Po} {d m : ℤ}
lemma wt3 (a : Fin 3 →₀ ℕ) : Finsupp.weight (fun _ => (1:ℤ)) a = (a 0+a 1+a 2 : ℕ) := by
  simp [Finsupp.weight_apply,Finsupp.sum_fintype,Fin.sum_univ_three]
lemma Hm.mon (a c) : Hm (monomial a c) (a 0+a 1+a 2 : ℕ) := MvPolynomial.isWeightedHomogeneous_monomial _ _ _ (wt3 a)
lemma Hm.to (h : Hm P d) (m) (e : d = m := by omega) : Hm P m := e ▸ h
lemma Hm.x (i) : Hm (X i) 1 := MvPolynomial.isWeightedHomogeneous_X _ _ _
lemma Hm.mul (h : Hm P d) (g : Hm R m) : Hm (P*R) (d+m) := MvPolynomial.IsWeightedHomogeneous.mul h g
lemma Hm.pd (h : Hm P d) (i) : Hm (pderiv i P) (d-1) := MvPolynomial.IsWeightedHomogeneous.pderiv h (by simp)
lemma Hm.sum {ι} {s : Finset ι} {P : ι → Po} (h : ∀ i ∈ s, Hm (P i) d) : Hm (∑ i ∈ s, P i) d := MvPolynomial.IsWeightedHomogeneous.sum _ _ _ h
lemma Hm.smul (h : Hm P d) (c : ℝ) : Hm (c•P) d := (MvPolynomial.weightedHomogeneousSubmodule ℝ _ d).smul_mem c h
lemma Hm.pow (h : Hm P 1) (n : ℕ) : Hm (P^n) n := Hm.to (MvPolynomial.IsWeightedHomogeneous.pow h n) _ (by simp)
@[elab_as_elim] lemma Hm.ind {p : Po → Prop} (h : Hm P d) (z : p 0) (a : ∀ P R, p P → p R → p (P+R)) (m : ∀ (a : Fin 3 →₀ ℕ) c, d = (a 0+a 1+a 2 : ℕ) → p (monomial a c)) : p P :=
  MvPolynomial.IsWeightedHomogeneous.induction_on (motive := fun P _ => p P) z (fun P R _ _ => a P R) (fun a c e => m a c (e.symm.trans (wt3 a))) h
lemma Hm.neg (h : Hm P d) (n : d < 0) : P = 0 := h.ind rfl (by simp +contextual) (by intros; omega)
lemma Hm.eu (h : Hm P d) (x : Space) : ∑ i, x i*ev x (pderiv i P) = d*ev x P := by
  refine h.ind (by simp) (by simp +contextual [mul_add,sum_add_distrib]) fun a c e => ?_
  simp only [← ev_X x,← map_mul,MvPolynomial.X_mul_pderiv_monomial]; simp [e,Fin.sum_univ_three]; ring
lemma Hm.sc {n : ℕ} (h : Hm P n) (r : ℝ) (x : Space) : ev (r•x) P = r^n*ev x P := by
  refine h.ind (by simp) (by simp +contextual [mul_add]) fun a c e => ?_
  --> a : Fin 3 →₀ ℕ;  c : ℝ;  e : ↑n = ↑(a 0 + a 1 + a 2)
  --> ⊢ (ev (r • x)) ((monomial a) c) = r ^ n * (ev x) ((monomial a) c)
  simp [ev_mon,Nat.cast_injective e]; /-> ⊢ c * ((r * x.ofLp 0) ^ a 0 * (r * x.ofLp 1) ^ a 1 * (r * x.ofLp 2) ^ a 2) = r ^ (a 0 + a 1 + a 2) * (c * (x.ofLp 0 ^ a 0 * x.ofLp 1 ^ a 1 * x.ofLp 2 ^ a 2)) -/ ring
def lap (P : Po) : Po := ∑ i, pderiv i (pderiv i P)
lemma Hm.lap (h : Hm P d) : Hm (lap P) (d-2) := .sum fun i _ => ((h.pd i).pd i).to _
def At (z : ℝ) (k : ℤ) (P : Po) (x : Space) := ‖x‖^k*Real.exp (-z*‖x‖)*ev x P
lemma nsq (x : Space) : x 0^2+x 1^2+x 2^2 = ‖x‖^2 := by simp [EuclideanSpace.norm_sq_eq,Fin.sum_univ_three]
lemma At_cd (z k P) {x : Space} (hx : x ∈ U) : ContDiffAt ℝ (⊤:ℕ∞) (At z k P) x := by
  have n : ContDiffAt ℝ (⊤:ℕ∞) (fun x : Space => ‖x‖) x := contDiffAt_norm ℝ hx
  have := n.rpow_const_of_ne (p := k) (npos hx).ne'
  --> this : ContDiffAt ℝ (↑⊤) (fun x => ‖x‖ ^ ↑k) x
  simp only [Real.rpow_intCast] at this
  --> this : ContDiffAt ℝ (↑⊤) (fun x => ‖x‖ ^ k) x
  exact (this.mul (contDiffAt_const.mul n).exp).mul (ev_cd P).contDiffAt
lemma At_dec {z : ℝ} (hz : 0 < z) (h : Hm P d) (k : ℤ) (hk : 0 ≤ k+d := by omega) : Dec (At z k P) := by
  refine h.ind (Dec.zero.congr (by simp [At])) (fun P R a b => (a.add b).congr (by simp [At,mul_add])) fun a c e => ?_
  --> a : Fin 3 →₀ ℕ;  c : ℝ;  e : d = ↑(a 0 + a 1 + a 2)  ⊢ Dec (At z k ((monomial a) c))
  refine ((Tm.pow (u := At 0 k (monomial a c)) (fun x hx => (At_cd _ _ _ hx).continuousAt.continuousWithinAt) |c| (k+d).toNat fun x hx => ?_).dec (Dec.exp hz)).congr fun x _ => by simp [At]; /-> x : Space;  x✝ : x ∈ U  ⊢ ‖x‖ ^ k * Real.exp (-(z * ‖x‖)) * (ev x) ((monomial a) c) = ‖x‖ ^ k * (ev x) ((monomial a) c) * Real.exp (-(z * ‖x‖)) -/ ring
  --> x : Space;  hx : x ∈ U  ⊢ |At 0 k ((monomial a) c) x| ≤ |c| * ‖x‖ ^ (k + d).toNat
  have b (i) : |x i| ≤ ‖x‖ := PiLp.norm_apply_le x i
  rw [← zpow_natCast,Int.toNat_of_nonneg hk,zpow_add₀ (npos hx).ne',e,zpow_natCast]
  --> ⊢ |At 0 k ((monomial a) c) x| ≤ |c| * (‖x‖ ^ k * ‖x‖ ^ (a 0 + a 1 + a 2))
  simp [At,ev_mon]; grw [b 0,b 1,b 2]; apply le_of_eq; /-> ⊢ ‖x‖ ^ k * (|c| * (‖x‖ ^ a 0 * ‖x‖ ^ a 1 * ‖x‖ ^ a 2)) = |c| * (‖x‖ ^ k * ‖x‖ ^ (a 0 + a 1 + a 2)) -/ ring
lemma D_At (z k P i) {x : Space} (hx : x ∈ U) : D (e3 i) (At z k P) x = ‖x‖^k*Real.exp (-z*‖x‖)*((k/‖x‖-z)*x i/‖x‖*ev x P+ev x (pderiv i P)) := by
  have r := (npos hx).ne'
  --> r : ‖x‖ ≠ 0
  have n := (hasStrictFDerivAt_norm_sq x).hasFDerivAt.sqrt (by positivity)
  --> n : HasFDerivAt (fun y => √(‖y‖ ^ 2)) ((1 / (2 * √(‖x‖ ^ 2))) • 2 • (innerSL ℝ) x) x
  simp only [Real.sqrt_sq (norm_nonneg _)] at n
  --> n : HasFDerivAt (fun y => ‖y‖) ((1 / (2 * ‖x‖)) • 2 • (innerSL ℝ) x) x
  have a := ((hasDerivAt_zpow k _ (.inl r)).comp_hasFDerivAt x n).mul (n.const_mul (-z)).exp
  --> a : HasFDerivAt ((fun x => x ^ k) ∘ norm * fun x => Real.exp (-z * ‖x‖)) (((fun x => x ^ k) ∘ norm) x • Real.exp (-z * ‖x‖) • -z • (1 / (2 * ‖x‖)) • 2 • (innerSL ℝ) x + Real.exp (-z * ‖x‖) • (↑k * ‖x‖ ^ (k - 1)) • (1 / (2 * ‖x‖)) • 2 • (innerSL ℝ) x) x
  have b := a.mul (ev_df P x).hasFDerivAt
  --> b : HasFDerivAt (((fun x => x ^ k) ∘ norm * fun x => Real.exp (-z * ‖x‖)) * fun x => (ev x) P) (((fun x => x ^ k) ∘ norm * fun x => Real.exp (-z * ‖x‖)) x • fderiv ℝ (fun x => (ev x) P) x + (ev x) P • (((fun x => x ^ k) ∘ norm) x • Real.exp (-z * ‖x‖) • -z • (1 / (2 * ‖x‖)) • 2 • (innerSL ℝ) x + Real.exp (-z * ‖x‖) • (↑k * ‖x‖ ^ (k - 1)) • (1 / (2 * ‖x‖)) • 2 • (innerSL ℝ) x)) x
  rw [← D_ev,D,show fderiv ℝ (At z k P) x = _ from b.fderiv]
  --> ⊢ (((fun x => x ^ k) ∘ norm * fun x => Real.exp (-z * ‖x‖)) x • fderiv ℝ (fun x => (ev x) P) x + (ev x) P • (((fun x => x ^ k) ∘ norm) x • Real.exp (-z * ‖x‖) • -z • (1 / (2 * ‖x‖)) • 2 • (innerSL ℝ) x + Real.exp (-z * ‖x‖) • (↑k * ‖x‖ ^ (k - 1)) • (1 / (2 * ‖x‖)) • 2 • (innerSL ℝ) x)) (e3 i) = ‖x‖ ^ k * Real.exp (-z * ‖x‖) * (… + D (e3 i) (fun x => (ev x) P) x)
  simp [D,e3,EuclideanSpace.inner_single_right,zpow_sub₀ r]; field_simp; /-> ⊢ ‖x‖ ^ 2 * (fderiv ℝ (fun x => (ev x) P) x) (EuclideanSpace.single i 1) + (ev x) P * x.ofLp i * (-(z * ‖x‖) + ↑k) = (ev x) P * x.ofLp i * (↑k - z * ‖x‖) + ‖x‖ ^ 2 * (fderiv ℝ (fun x => (ev x) P) x) (EuclideanSpace.single i 1) -/ ring
lemma D_At' (z k P i) {x : Space} (hx : x ∈ U) : D (e3 i) (At z k P) x = k*At z (k-2) (X i*P) x-z*At z (k-1) (X i*P) x+At z k (pderiv i P) x := by
  have r := (npos hx).ne'
  --> r : ‖x‖ ≠ 0
  rw [D_At _ _ _ _ hx]; simp only [At,zpow_sub₀ r,map_mul,ev_X]; /-> ⊢ ‖x‖ ^ k * Real.exp (-z * ‖x‖) * ((↑k / ‖x‖ - z) * x.ofLp i / ‖x‖ * (ev x) P + (ev x) ((pderiv i) P)) = ↑k * (‖x‖ ^ k / ‖x‖ ^ 2 * Real.exp (-z * ‖x‖) * (x.ofLp i * (ev x) P)) - z * (‖x‖ ^ k / ‖x‖ ^ 1 * Real.exp (-z * ‖x‖) * (x.ofLp i * (ev x) P)) + ‖x‖ ^ k * Real.exp (-z * ‖x‖) * (ev x) ((pderiv i) P) -/ field_simp
lemma D_exp3 (w u x) : D w u x = ∑ i, w i*D (e3 i) u x := by
  have : w = ∑ i, w i•e3 i := by ext j; simp
  conv_lhs => rw [this]
  simp [D]
lemma At_good {z : ℝ} (hz : 0 < z) (h : Hm P d) (k : ℕ) : Good (At z k P) := by
  have dc {P d} (h : Hm P d) : Dec (At z k P) := by
    by_cases n : d < 0
    --> n : d < 0
    · exact Dec.zero.congr (by simp [At,h.neg n])
    --> n : ¬d < 0
    · exact At_dec hz h _
  by_cases n : d < 0
  --> n : d < 0
  · convert Good.zero (E := Space); /-> x✝ : Space  ⊢ At z (↑k) P x✝ = 0 -/ simp [At,h.neg n]
  --> n : ¬d < 0
  refine ⟨fun x hx => (At_cd _ _ _ hx).contDiffWithinAt, dc h, fun w => (Dec.sum fun i _ => Dec.cmul ?_ _).congr fun x _ => D_exp3 ..⟩
  --> w : Space;  i : Fin 3;  x✝ : i ∈ univ  ⊢ Dec (D (e3 i) (At z (↑k) P))
  refine ((Dec.sub ?_ ((At_dec hz ((Hm.x i).mul h) (k-1)).cmul z)).add (dc (h.pd i))).congr fun x hx => D_At' _ _ _ _ hx
  --> ⊢ Dec fun x => ↑↑k * At z (↑k - 2) (X i * P) x
  by_cases e : k = 0
  --> e : k = 0
  · simpa [e] using Dec.zero
  --> e : ¬k = 0
  · exact (At_dec hz ((Hm.x i).mul h) _).cmul _
lemma At_ibp {u} (hu : Good u) {z : ℝ} (hz : 0 < z) (h : Hm P d) (k : ℤ) (i) (hk : 0 ≤ k+d+1 := by omega) :
    HI volume (fun x => D (e3 i) u x*At z k P x+u x*D (e3 i) (At z k P) x) 0 := by
  have I {u P d} (hu : Dec u) (h : Hm P d) (k : ℤ) (hk : 0 ≤ k+2+d) : Integrable fun x => u x*At z k P x :=
    Icongr ((hu.mul (At_dec hz h (k+2) hk)).sing 2 le_rfl) fun x hx => by
      --> hu✝ : Good u✝;  h✝ : Hm P✝ d✝;  hk✝ : 0 ≤ k✝ + d✝ + 1;  hu : Dec u;  hk : 0 ≤ k + 2 + d;  x : Space
      --> hx : x ∈ U  ⊢ u x * At z k P x = u x * At z (k + 2) P x / ‖x‖ ^ 2
      have r := (npos hx).ne'
      --> r : ‖x‖ ≠ 0
      simp only [At,zpow_add₀ r]; /-> ⊢ u x * (‖x‖ ^ k * Real.exp (-z * ‖x‖) * (ev x) P) = u x * (‖x‖ ^ k * ‖x‖ ^ 2 * Real.exp (-z * ‖x‖) * (ev x) P) / ‖x‖ ^ 2 -/ field_simp
  have df (x) (hx : x ∈ U) := (At_cd z k P hx).differentiableAt (by simp)
  --> df : ∀ x ∈ U, DifferentiableAt ℝ (At z k P) x
  have e (x) (hx : x ∈ U) := D_mul (hu.df hx) (df x hx) (e3 i)
  --> e : ∀ x ∈ U, D (e3 i) (fun x => u x * At z k P x) x = D (e3 i) u x * At z k P x + u x * D (e3 i) (At z k P) x
  have p := (Hm.x i).mul h
  --> p : Hm (X i * P) (1 + d)
  refine (ibp0 (u := fun x => u x*At z k P x) _ (line3 i) (fun x hx => (hu.df hx).mul (df x hx)) (I hu.d h k (by omega)) ?_).on (fun x hx => (e x hx).symm) rfl
  --> ⊢ Integrable (D (e3 i) fun x => u x * At z k P x) volume
  refine Icongr ((I (hu.dd (e3 i)) h k (by omega)).add (((I (hu.d.cmul k) p (k-2) (by omega)).sub (I (hu.d.cmul z) p (k-1) (by omega))).add (I hu.d (h.pd i) k (by omega)))) fun x hx => ?_
  --> x : Space;  hx : x ∈ U
  --> ⊢ D (e3 i) (fun x => u x * At z k P x) x = ((fun x => D (e3 i) u x * At z k P x) + (((fun x => ↑k * u x * At z (k - 2) (X i * P) x) - fun x => z * u x * At z (k - 1) (X i * P) x) + fun x => u x * At z k ((pderiv i) P) x)) x
  simp [e x hx,D_At' _ _ _ _ hx]; /-> ⊢ u x * (↑k * At z (k - 2) (X i * P) x - z * At z (k - 1) (X i * P) x + At z k ((pderiv i) P) x) = ↑k * u x * At z (k - 2) (X i * P) x - z * u x * At z (k - 1) (X i * P) x + u x * At z k ((pderiv i) P) x -/ ring
def kin (u v : Space → ℝ) (x : Space) := ∑ i, D (e3 i) u x*D (e3 i) v x/2
def BB (u v : Space → ℝ) := ∫ x, kin u v x
def ww (u v : Space → ℝ) := ∫ x, u x*v x/‖x‖
lemma hiB {u v} (h : Good u) (g : Good v) : HI volume (kin u v) (BB u v) := hi (Dec.sum fun _ _ => ((h.dd _).mul (g.dd _)).div 2).int
lemma hiw {u v} (h : Dec u) (g : Dec v) : HI volume (fun x => u x*v x/‖x‖) (ww u v) := hi (h.mul g).s1
lemma At_kin {u} (hu : Good u) {z : ℝ} (hz : 0 < z) (h : Hm P d) (hd : 0 ≤ d) (k : ℕ) :
    HI volume (fun x => u x*(‖x‖^k*Real.exp (-z*‖x‖))*((z*(k+d+1)/‖x‖-k*(k+2*d+1)/2/‖x‖^2-z^2/2)*ev x P-ev x (lap P)/2)) (BB u (At z k P)) := by
  have p (i) := (Hm.x i).mul h
  --> p : ∀ (i : Fin 3), Hm (X i * P) (1 + d)
  have a := HI.sum univ fun i _ => (((At_ibp hu hz (p i) (k-2) i).cmul k).sub ((At_ibp hu hz (p i) (k-1) i).cmul z)).add (At_ibp hu hz (h.pd i) k i)
  --> a : HI volume (fun x => ∑ i, (↑k * (D (e3 i) u x * At z (↑k - 2) (X i * P) x + u x * D (e3 i) (At z (↑k - 2) (X i * P)) x) - z * (D (e3 i) u x * At z (↑k - 1) (X i * P) x + u x * D (e3 i) (At z (↑k - 1) (X i * P)) x) + (D (e3 i) u x * At z (↑k) ((pderiv i) P) x + u x * D (e3 i) (At z (↑k) ((pderiv i) P)) x))) (∑ i, (↑k * 0 - z * 0 + 0))
  refine ((hiB hu (At_good hz h k)).sub (a.cmul (1/2))).on (fun x hx => ?_) (by simp)
  --> x : Space;  hx : x ∈ U
  --> ⊢ … = kin u (At z (↑k) P) x - 1 / 2 * ∑ i, (↑k * (D (e3 i) u x * At z (↑k - 2) (X i * P) x + u x * D (e3 i) (At z (↑k - 2) (X i * P)) x) - z * (D (e3 i) u x * At z (↑k - 1) (X i * P) x + u x * D (e3 i) (At z (↑k - 1) (X i * P)) x) + (D (e3 i) u x * At z (↑k) ((pderiv i) P) x + u x * D (e3 i) (At z (↑k) ((pderiv i) P)) x))
  have r := (npos hx).ne'
  --> r : ‖x‖ ≠ 0
  have e := h.eu x
  --> e : ∑ i, x.ofLp i * (ev x) ((pderiv i) P) = ↑d * (ev x) P
  have n := nsq x
  --> n : x.ofLp 0 ^ 2 + x.ofLp 1 ^ 2 + x.ofLp 2 ^ 2 = ‖x‖ ^ 2
  simp only [kin,D_At _ _ _ _ hx,At,zpow_sub₀ r,Fin.sum_univ_three,lap,map_add,MvPolynomial.pderiv_mul,MvPolynomial.pderiv_X_self,map_mul,map_one,ev_X,zpow_natCast] at e ⊢
  --> e : x.ofLp 0 * (ev x) ((pderiv 0) P) + x.ofLp 1 * (ev x) ((pderiv 1) P) + x.ofLp 2 * (ev x) ((pderiv 2) P) = ↑d * (ev x) P
  --> ⊢ (long)
  push_cast
  linear_combination (norm := (field_simp; ring)) u x*(‖x‖^k*Real.exp (-z*‖x‖))*((k/‖x‖-z)/‖x‖*e+ev x P/2*(k/‖x‖^3*((k-2)/‖x‖-z)-z/‖x‖^2*((k-1)/‖x‖-z))*n)
end
def GS (E : Type) [NormedAddCommGroup E] [NormedSpace ℝ E] [MeasureSpace E] [HasU E] : Submodule ℝ (E → ℝ) where
  carrier := {u | Good u}
  add_mem' := Good.add
  zero_mem' := Good.zero
  smul_mem' c _ h := Good.cmul h c
abbrev G1 := GS Space
lemma gd {E : Type} [NormedAddCommGroup E] [NormedSpace ℝ E] [MeasureSpace E] [HasU E] (u : GS E) : Good u.1 := u.2
section
variable {E : Type} [NormedAddCommGroup E] [NormedSpace ℝ E] [MeasureSpace E] [HasU E]
lemma Da (u v : GS E) {x} (hx : x ∈ U) (w) : D w (u.1+v.1) x = D w u.1 x+D w v.1 x := D_add (gd u) (gd v) hx w
lemma Ds (u : GS E) {x} (hx : x ∈ U) (c : ℝ) (w) : D w (c•u.1) x = c*D w u.1 x := D_cmul (gd u) hx c w
def mkB (f : GS E → GS E → E → ℝ) (i : ∀ u v, Integrable (f u v))
    (h : ∀ u v w (c : ℝ), ∀ x ∈ U, f (u+v) w x = f u w x+f v w x ∧ f (c•u) w x = c*f u w x ∧ f w (u+v) x = f w u x+f w v x ∧ f w (c•u) x = c*f w u x) : LinearMap.BilinForm ℝ (GS E) :=
  LinearMap.mk₂ ℝ (fun u v => ∫ x, f u v x)
    (fun u v w => (((hi (i u w)).add (hi (i v w))).on (fun x hx => (h u v w 0 x hx).1) rfl).2)
    (fun c u w => (((hi (i u w)).cmul c).on (fun x hx => (h u 0 w c x hx).2.1) rfl).2)
    (fun w u v => (((hi (i w u)).add (hi (i w v))).on (fun x hx => (h u v w 0 x hx).2.2.1) rfl).2)
    (fun c w u => (((hi (i w u)).cmul c).on (fun x hx => (h u 0 w c x hx).2.2.2) rfl).2)
variable [BorelSpace E] [FiniteDimensional ℝ E] [Nontrivial E] [(volume : Measure E).IsAddHaarMeasure]
def bI : LinearMap.BilinForm ℝ (GS E) := mkB (fun u v x => u.1 x*v.1 x) (fun u v => ((gd u).d.ip (gd v).d).1) (by intros; simp; /-> u✝ v✝ w✝ : ↥(GS E);  c✝ : ℝ;  x✝ : E;  a✝ : x✝ ∈ U  ⊢ (↑u✝ x✝ + ↑v✝ x✝) * ↑w✝ x✝ = ↑u✝ x✝ * ↑w✝ x✝ + ↑v✝ x✝ * ↑w✝ x✝ ∧ c✝ * ↑u✝ x✝ * ↑w✝ x✝ = c✝ * (↑u✝ x✝ * ↑w✝ x✝) ∧ ↑w✝ x✝ * (↑u✝ x✝ + ↑v✝ x✝) = ↑w✝ x✝ * ↑u✝ x✝ + ↑w✝ x✝ * ↑v✝ x✝ ∧ ↑w✝ x✝ * (c✝ * ↑u✝ x✝) = c✝ * (↑w✝ x✝ * ↑u✝ x✝) -/ grind)
lemma bI_eq (u v : GS E) : bI u v = ip u.1 v.1 := rfl
end
def bK := mkB (fun u v : G1 => kin u.1 v.1) (fun u v => (hiB u.2 v.2).1) (by intro u v w c x hx; simp [kin,Da _ _ hx,Ds _ hx,Fin.sum_univ_three]; /-> u v w : ↥(GS Space);  c : ℝ;  x : Space;  hx : x ∈ U  ⊢ (long) -/ grind)
def bW := mkB (fun (u v : G1) x => u.1 x*v.1 x/‖x‖) (fun u v => (hiw (gd u).d (gd v).d).1) (by intros; simp; /-> u✝ v✝ w✝ : ↥(GS Space);  c✝ : ℝ;  x✝ : Space;  a✝ : x✝ ∈ U  ⊢ (↑u✝ x✝ + ↑v✝ x✝) * ↑w✝ x✝ / ‖x✝‖ = ↑u✝ x✝ * ↑w✝ x✝ / ‖x✝‖ + ↑v✝ x✝ * ↑w✝ x✝ / ‖x✝‖ ∧ c✝ * ↑u✝ x✝ * ↑w✝ x✝ / ‖x✝‖ = c✝ * (↑u✝ x✝ * ↑w✝ x✝ / ‖x✝‖) ∧ ↑w✝ x✝ * (↑u✝ x✝ + ↑v✝ x✝) / ‖x✝‖ = ↑w✝ x✝ * ↑u✝ x✝ / ‖x✝‖ + ↑w✝ x✝ * ↑v✝ x✝ / ‖x✝‖ ∧ ↑w✝ x✝ * (c✝ * ↑u✝ x✝) / ‖x✝‖ = c✝ * (↑w✝ x✝ * ↑u✝ x✝ / ‖x✝‖) -/ grind)
def bS : LinearMap.BilinForm ℝ G1 := bK+(49/2:ℝ)•bI
def bH : LinearMap.BilinForm ℝ G1 := bK+(28:ℝ)•bI+(-35:ℝ)•bW
lemma bS_eq (u v) : bS u v = BB u.1 v.1+49/2*ip u.1 v.1 := rfl
lemma bH_eq (u v) : bH u v = BB u.1 v.1+28*ip u.1 v.1+(-35)*ww u.1 v.1 := rfl
lemma bW_eq (u v) : bW u v = ww u.1 v.1 := rfl
lemma bW_s (u v) : bW u v = bW v u := by simp only [bW_eq,ww,mul_comm]
lemma bS_s (u v) : bS u v = bS v u := by simp only [bS_eq,BB,kin,ip,mul_comm]
lemma bH_s (u v) : bH u v = bH v u := by simp only [bH_eq,BB,kin,ip,ww,mul_comm]
lemma bW_p (u) : 0 ≤ bW u u := integral_nonneg fun x => div_nonneg (mul_self_nonneg _) (norm_nonneg _)
lemma bS_p (u) : 0 ≤ bS u u := by simp only [bS_eq,BB,kin,ip,← sq]; /-> ⊢ 0 ≤ (∫ (x : Space), ∑ x_1, D (e3 x_1) (↑u) x ^ 2 / 2) + 49 / 2 * ∫ (x : Space), ↑u x ^ 2 -/ positivity
lemma proj {V} [AddCommGroup V] [Module ℝ V] (B : LinearMap.BilinForm ℝ V) (sy : ∀ u v, B u v = B v u) (p : ∀ u, 0 ≤ B u u) {s : Set V} (hs : s.Finite) (u) :
    ∃ g ∈ Submodule.span ℝ s, ∀ h ∈ Submodule.span ℝ s, B (u-g) h = 0 := by
  induction s, hs using Set.Finite.induction_on generalizing u with
  --> ⊢ ∃ g ∈ Submodule.span ℝ ∅, ∀ h ∈ Submodule.span ℝ ∅, (B (u - g)) h = 0
  | empty => simp
  | @insert a s _ _ ih =>
    --> a : V;  a✝ : a ∉ s
    --> ih : ∀ (u : V), ∃ g ∈ Submodule.span ℝ s, ∀ h ∈ Submodule.span ℝ s, (B (u - g)) h = 0
    --> ⊢ ∃ g ∈ Submodule.span ℝ (insert a s), ∀ h ∈ Submodule.span ℝ (insert a s), (B (u - g)) h = 0
    obtain ⟨g,g1,g2⟩ := ih u
    --> g : V;  g1 : g ∈ Submodule.span ℝ s;  g2 : ∀ h ∈ Submodule.span ℝ s, (B (u - g)) h = 0
    obtain ⟨b,b1,b2⟩ := ih a
    --> b : V;  b1 : b ∈ Submodule.span ℝ s;  b2 : ∀ h ∈ Submodule.span ℝ s, (B (a - b)) h = 0
    obtain ⟨c,hc⟩ : ∃ c, B (u-g) (a-b) = c*B (a-b) (a-b) := by
      generalize u-g = x; generalize a-b = y
      --> x y : V  ⊢ ∃ c, (B x) y = c * (B y) y
      by_cases e : B y y = 0
      --> e : (B y) y = 0
      · have := B.apply_mul_apply_le_of_forall_zero_le p x y
        --> this : (B x) y * (B y) x ≤ (B x) x * (B y) y
        rw [e,sy y] at this; /-> this : (B x) y * (B x) y ≤ (B x) x * 0 -/ exact ⟨0, by nlinarith⟩
      --> e : ¬(B y) y = 0
      · exact ⟨_, (div_mul_cancel₀ _ e).symm⟩
    refine ⟨_, Submodule.mem_span_insert.2 ⟨c,g-c•b,sub_mem g1 (Submodule.smul_mem _ _ b1),rfl⟩, fun h hh => ?_⟩
    --> h : V;  hh : h ∈ Submodule.span ℝ (insert a s)  ⊢ (B (u - (c • a + (g - c • b)))) h = 0
    obtain ⟨t,z,hz,rfl⟩ := Submodule.mem_span_insert.1 hh
    --> t : ℝ;  z : V;  hz : z ∈ Submodule.span ℝ s;  hh : t • a + z ∈ Submodule.span ℝ (insert a s)
    --> ⊢ (B (u - (c • a + (g - c • b)))) (t • a + z) = 0
    linear_combination (norm := (simp; ring)) t*(hc+g2 b b1-c*b2 b b1)+g2 z hz-c*b2 z hz
def gen (p : ℕ×ℕ×ℕ×ℕ) : G1 := ⟨At 7 p.1 (monomial (ix p.2.1 p.2.2.1 p.2.2.2) 1), At_good (by norm_num) (.mon _ _) _⟩
def gi (d : ℕ) := (range 2 ×ˢ range d ×ˢ range d ×ˢ range d).filter fun p => p.1+p.2.1+p.2.2.1+p.2.2.2 < d
def VV (d : ℕ) : Submodule ℝ G1 := .span ℝ (gen '' gi d)
lemma gen_mem {j a b c d} (h : j < 2 ∧ j+a+b+c < d) : gen (j,a,b,c) ∈ VV d := Submodule.subset_span ⟨_, by simp [gi]; omega, rfl⟩
lemma VV_mono : Monotone VV := fun a b h => Submodule.span_mono (Set.image_mono fun p => by simp [gi]; /-> ⊢ p.1 ≤ 1 → p.2.1 < a → p.2.2.1 < a → p.2.2.2 < a → p.1 + p.2.1 + p.2.2.1 + p.2.2.2 < a → (p.1 ≤ 1 ∧ p.2.1 < b ∧ p.2.2.1 < b ∧ p.2.2.2 < b) ∧ p.1 + p.2.1 + p.2.2.1 + p.2.2.2 < b -/ omega)
lemma VV_mem {P m} (h : Hm P m) (j d : ℕ) (hj : j < 2 ∧ j+m < d) : ∃ g ∈ VV d, ∀ x, g.1 x = At 7 j P x := by
  refine h.ind ⟨0,zero_mem _,by simp [At]⟩ (fun P R ⟨a,a1,a2⟩ ⟨b,b1,b2⟩ => ⟨a+b,add_mem a1 b1,by simp [a2,b2,At,mul_add]⟩) fun a c e => ?_
  --> a : Fin 3 →₀ ℕ;  c : ℝ;  e : m = ↑(a 0 + a 1 + a 2)
  --> ⊢ ∃ g ∈ VV d, ∀ (x : Space), ↑g x = At 7 (↑j) ((monomial a) c) x
  exact ⟨c•gen (j,a 0,a 1,a 2),Submodule.smul_mem _ _ (gen_mem (by omega)),fun x => by simp [gen,At,ev_mon]; /-> x : Space  ⊢ c * (‖x‖ ^ j * Real.exp (-(7 * ‖x‖)) * (x.ofLp 0 ^ a 0 * x.ofLp 1 ^ a 1 * x.ofLp 2 ^ a 2)) = ‖x‖ ^ j * Real.exp (-(7 * ‖x‖)) * (c * (x.ofLp 0 ^ a 0 * x.ofLp 1 ^ a 1 * x.ofLp 2 ^ a 2)) -/ ring⟩
lemma VV_tri (d) {g} (hg : g ∈ VV (d+1)) : ∃ h ∈ VV d, ∀ u, bS u g = 7*(d+1)*bW u g+bW u h := by
  induction hg using Submodule.span_induction with
  --> ⊢ ∃ h ∈ VV d, ∀ (u : ↥G1), (bS u) 0 = 7 * (↑d + 1) * (bW u) 0 + (bW u) h
  | zero => exact ⟨0,zero_mem _,by simp⟩
  --> x y : ↥G1;  hx✝ : x ∈ Submodule.span ℝ (gen '' ↑(gi (d + 1)))
  --> hy✝ : y ∈ Submodule.span ℝ (gen '' ↑(gi (d + 1)))
  --> a : ∃ h ∈ VV d, ∀ (u : ↥G1), (bS u) x = 7 * (↑d + 1) * (bW u) x + (bW u) h
  --> b : ∃ h ∈ VV d, ∀ (u : ↥G1), (bS u) y = 7 * (↑d + 1) * (bW u) y + (bW u) h
  --> ⊢ ∃ h ∈ VV d, ∀ (u : ↥G1), (bS u) (x + y) = 7 * (↑d + 1) * (bW u) (x + y) + (bW u) h
  | add x y _ _ a b => obtain ⟨a,a1,a2⟩ := a; obtain ⟨b,b1,b2⟩ := b; /-> a : ↥G1;  a1 : a ∈ VV d;  a2 : ∀ (u : ↥G1), (bS u) x = 7 * (↑d + 1) * (bW u) x + (bW u) a;  b : ↥G1;  b1 : b ∈ VV d;  b2 : ∀ (u : ↥G1), (bS u) y = 7 * (↑d + 1) * (bW u) y + (bW u) b -/ exact ⟨a+b,add_mem a1 b1,fun u => by simp [a2,b2]; /-> u : ↥G1  ⊢ 7 * (↑d + 1) * (bW u) x + (bW u) a + (7 * (↑d + 1) * (bW u) y + (bW u) b) = 7 * (↑d + 1) * ((bW u) x + (bW u) y) + ((bW u) a + (bW u) b) -/ ring⟩
  --> c : ℝ;  x : ↥G1;  hx✝ : x ∈ Submodule.span ℝ (gen '' ↑(gi (d + 1)))
  --> a : ∃ h ∈ VV d, ∀ (u : ↥G1), (bS u) x = 7 * (↑d + 1) * (bW u) x + (bW u) h
  --> ⊢ ∃ h ∈ VV d, ∀ (u : ↥G1), (bS u) (c • x) = 7 * (↑d + 1) * (bW u) (c • x) + (bW u) h
  | smul c x _ a => obtain ⟨a,a1,a2⟩ := a; /-> a : ↥G1;  a1 : a ∈ VV d;  a2 : ∀ (u : ↥G1), (bS u) x = 7 * (↑d + 1) * (bW u) x + (bW u) a -/ exact ⟨c•a,Submodule.smul_mem _ _ a1,fun u => by simp [a2]; /-> u : ↥G1  ⊢ c * (7 * (↑d + 1) * (bW u) x + (bW u) a) = 7 * (↑d + 1) * (c * (bW u) x) + c * (bW u) a -/ ring⟩
  | mem g hg =>
    --> hg : g ∈ gen '' ↑(gi (d + 1))
    obtain ⟨⟨j,a,b,c⟩,m,rfl⟩ := hg
    --> j a b c : ℕ;  m : (j, a, b, c) ∈ ↑(gi (d + 1))
    --> ⊢ ∃ h ∈ VV d, ∀ (u : ↥G1), (bS u) (gen (j, a, b, c)) = 7 * (↑d + 1) * (bW u) (gen (j, a, b, c)) + (bW u) h
    simp [gi] at m
    --> m : (j ≤ 1 ∧ a ≤ d ∧ b ≤ d ∧ c ≤ d) ∧ j + a + b + c ≤ d
    obtain ⟨P,hP,e⟩ : ∃ P, Hm P (a+b+c:ℕ) ∧ (gen (j,a,b,c)).1 = At 7 j P := ⟨_,.mon (ix a b c) 1,rfl⟩
    obtain ⟨h,h1,h2⟩ : ∃ h ∈ VV d, ∀ x ∈ U, h.1 x = ‖x‖^j*Real.exp (-7*‖x‖)*(j*(j+2*(a+b+c)+1)/‖x‖*ev x P+‖x‖*ev x (lap P)) := by
      obtain rfl|rfl : j = 0 ∨ j = 1 := by omega
      --> ⊢ ∃ h ∈ VV d, ∀ x ∈ U, ↑h x = ‖x‖ ^ 0 * Real.exp (-7 * ‖x‖) * (↑0 * (↑0 + 2 * (↑a + ↑b + ↑c) + 1) / ‖x‖ * (ev x) P + ‖x‖ * (ev x) (lap P))
      · obtain ⟨h,h1,h2⟩ := VV_mem hP.lap 1 d (by omega)
        --> h : ↥G1;  h1 : h ∈ VV d;  h2 : ∀ (x : Space), ↑h x = At 7 (↑1) (lap P) x
        exact ⟨h,h1,fun x _ => by simp [h2,At]; /-> x : Space;  x✝ : x ∈ U  ⊢ ‖x‖ * Real.exp (-(7 * ‖x‖)) * (ev x) (lap P) = Real.exp (-(7 * ‖x‖)) * (‖x‖ * (ev x) (lap P)) -/ ring⟩
      --> ⊢ ∃ h ∈ VV d, ∀ x ∈ U, ↑h x = ‖x‖ ^ 1 * Real.exp (-7 * ‖x‖) * (↑1 * (↑1 + 2 * (↑a + ↑b + ↑c) + 1) / ‖x‖ * (ev x) P + ‖x‖ * (ev x) (lap P))
      · obtain ⟨h,h1,h2⟩ := VV_mem ((Hm.sum (s := univ) fun i _ => (Hm.x i).pow 2).mul hP.lap) 0 d (by omega)
        --> h : ↥G1;  h1 : h ∈ VV d;  h2 : ∀ (x : Space), ↑h x = At 7 (↑0) ((∑ i, X i ^ 2) * lap P) x
        obtain ⟨k,k1,k2⟩ := VV_mem (hP.smul (2+2*(a+b+c))) 0 d (by omega)
        --> k : ↥G1;  k1 : k ∈ VV d;  k2 : ∀ (x : Space), ↑k x = At 7 (↑0) ((2 + 2 * (↑a + ↑b + ↑c)) • P) x
        refine ⟨h+k,add_mem h1 k1,fun x hx => ?_⟩
        --> x : Space;  hx : x ∈ U  ⊢ ↑(h + k) x = …
        have := npos hx
        --> this : 0 < ‖x‖
        simp [h2,k2,At,Fin.sum_univ_three,nsq]; field_simp; /-> ⊢ ‖x‖ ^ 2 * (ev x) (lap P) + 2 * (1 + (↑a + ↑b + ↑c)) * (ev x) P = (ev x) P * (1 + 2 * (↑a + ↑b + ↑c) + 1) + ‖x‖ ^ 2 * (ev x) (lap P) -/ ring
    refine ⟨(7*((j+a+b+c:ℕ)-d:ℝ))•gen (j,a,b,c)-(1/2:ℝ)•h, sub_mem ?_ (Submodule.smul_mem _ _ h1), fun u => ?_⟩
    --> ⊢ (7 * (↑(j + a + b + c) - ↑d)) • gen (j, a, b, c) ∈ VV d
    · by_cases q : j+a+b+c = d
      --> q : j + a + b + c = d
      · rw [q]; /-> ⊢ (7 * (↑d - ↑d)) • gen (j, a, b, c) ∈ VV d -/ simp
      --> q : ¬j + a + b + c = d
      · exact Submodule.smul_mem _ _ (gen_mem (by omega))
    --> u : ↥G1
    --> ⊢ (bS u) (gen (j, a, b, c)) = … + (bW u) ((7 * (↑(j + a + b + c) - ↑d)) • gen (j, a, b, c) - (1 / 2) • h)
    have G := (At_good (z := 7) (by norm_num) hP j).d
    --> G : Dec (At 7 (↑j) P)
    have := ((((hiw (gd u).d G).cmul (7*(j+a+b+c+1))).sub ((hiw (gd u).d (gd h).d).cmul (1/2))).sub (((gd u).d.ip G).cmul (49/2))).sub (At_kin (gd u) (z := 7) (by norm_num) hP (by omega) j)
    have := (this.on (v := fun _ => 0) (fun x hx => by have := npos hx; simp only [h2 x hx,At,zpow_natCast]; push_cast; field_simp; ring) rfl).2
    --> this : ∫ (x : Space), (fun x => 0) x = 7 * (↑j + ↑a + ↑b + ↑c + 1) * ww (↑u) (At 7 (↑j) P) - 1 / 2 * ww ↑u ↑h - 49 / 2 * ip (↑u) (At 7 (↑j) P) - BB (↑u) (At 7 (↑j) P)
    simp only [map_sub,map_smul]
    --> ⊢ (bS u) (gen (j, a, b, c)) = … + ((7 * (↑(j + a + b + c) - ↑d)) • (bW u) (gen (j, a, b, c)) - (1 / 2) • (bW u) h)
    simp [bS_eq,bW_eq,e] at this ⊢; /-> this : 0 = … - 2⁻¹ * ww ↑u ↑h - 49 / 2 * ip (↑u) (At 7 (↑j) P) - BB (↑u) (At 7 (↑j) P)  ⊢ BB (↑u) (At 7 (↑j) P) + 49 / 2 * ip (↑u) (At 7 (↑j) P) = 7 * (↑d + 1) * ww (↑u) (At 7 (↑j) P) + (7 * (↑j + ↑a + ↑b + ↑c - ↑d) * ww (↑u) (At 7 (↑j) P) - 2⁻¹ * ww ↑u ↑h) -/ linarith
lemma VV_orth {d u g} (hu : ∀ h ∈ VV d, bW u h = 0) (hg : g ∈ VV d) : bS u g = 0 := by
  obtain ⟨h,h1,h2⟩ := VV_tri d (VV_mono d.le_succ hg)
  --> h : ↥G1;  h1 : h ∈ VV d;  h2 : ∀ (u : ↥G1), (bS u) g = 7 * (↑d + 1) * (bW u) g + (bW u) h
  simp [h2,hu _ hg,hu _ h1]
lemma VV_proj (d u) : ∃ g ∈ VV d, ∃ r, u = g+r ∧ ∀ h ∈ VV d, bW r h = 0 := by
  obtain ⟨g,a,b⟩ := proj bW bW_s bW_p ((gi d).finite_toSet.image gen) u
  --> g : ↥(GS Space);  a : g ∈ Submodule.span ℝ (gen '' ↑(gi d))
  --> b : ∀ h ∈ Submodule.span ℝ (gen '' ↑(gi d)), (bW (u - g)) h = 0
  exact ⟨g,a,u-g,by abel,b⟩
lemma VV_low (d) : ∀ u ∈ VV (d+4), (∀ h ∈ VV 4, bW u h = 0) → 35*bW u u ≤ bS u u := by
  induction d with
  --> ⊢ ∀ u ∈ VV (0 + 4), (∀ h ∈ VV 4, (bW u) h = 0) → 35 * (bW u) u ≤ (bS u) u
  | zero => intro u a b; /-> u : ↥G1;  a : u ∈ VV (0 + 4);  b : ∀ h ∈ VV 4, (bW u) h = 0 -/ simpa [b u a] using bS_p u
  | succ d ih =>
    --> ih : ∀ u ∈ VV (d + 4), (∀ h ∈ VV 4, (bW u) h = 0) → 35 * (bW u) u ≤ (bS u) u
    --> ⊢ ∀ u ∈ VV (d + 1 + 4), (∀ h ∈ VV 4, (bW u) h = 0) → 35 * (bW u) u ≤ (bS u) u
    intro u a b
    --> u : ↥G1;  a : u ∈ VV (d + 1 + 4);  b : ∀ h ∈ VV 4, (bW u) h = 0
    obtain ⟨g,hg,r,rfl,o⟩ := VV_proj (d+4) u
    --> g : ↥G1;  hg : g ∈ VV (d + 4);  r : ↥G1;  o : ∀ h ∈ VV (d + 4), (bW r) h = 0
    --> a : g + r ∈ VV (d + 1 + 4);  b : ∀ h ∈ VV 4, (bW (g + r)) h = 0
    --> ⊢ 35 * (bW (g + r)) (g + r) ≤ (bS (g + r)) (g + r)
    have := ih g hg fun h hh => by simpa [o h (VV_mono (by omega) hh)] using b h hh
    --> this : 35 * (bW g) g ≤ (bS g) g
    obtain ⟨h,h1,h2⟩ := VV_tri (d+4) ((add_mem_cancel_left (VV_mono (by omega) hg)).1 a)
    --> h : ↥G1;  h1 : h ∈ VV (d + 4);  h2 : ∀ (u : ↥G1), (bS u) r = 7 * (↑(d + 4) + 1) * (bW u) r + (bW u) h
    simp [bW_s g r,bS_s g r,o g hg,VV_orth o hg,h2 r,o h h1]
    --> ⊢ 35 * ((bW g) g + (bW r) r) ≤ (bS g) g + 7 * (↑d + 4 + 1) * (bW r) r
    nlinarith [bW_p r, d.cast_nonneg (α := ℝ)]
lemma four_zero {F : Space → ℝ} (i : Integrable F) (h : ∀ y : Space, ∫ x, F x*Complex.exp (inner ℝ x y*Complex.I) = 0) : F =ᵐ[volume] 0 := …  -- left out, as it's proved elsewhere
lemma mom_zero {F : Space → ℝ} (y : Space) (m : AEStronglyMeasurable F) (i : ∀ n : ℕ, Integrable fun x => |F x*inner ℝ x y^n| *Real.exp ‖x‖)
    (h : ∀ n : ℕ, ∫ x, F x*inner ℝ x y^n = 0) : ∫ x, F x*Complex.exp (inner ℝ x y*Complex.I) = 0 := by
  obtain ⟨N,hN⟩ := exists_nat_gt ‖y‖
  --> N : ℕ;  hN : ‖y‖ < ↑N
  have N0 : (0:ℝ) < N := (norm_nonneg _).trans_lt hN
  have this (k : ℕ) : ∀ n : ℕ, ∫ x, (F x*inner ℝ x y^n : ℝ)*Complex.exp ((k/N*inner ℝ x y : ℝ)*Complex.I) = 0 := by
    induction k with
    --> ⊢ ∀ (n : ℕ), ∫ (x : Space), ↑(F x * inner ℝ x y ^ n) * Complex.exp (↑(↑0 / ↑N * inner ℝ x y) * Complex.I) = 0
    | zero => intro n; /-> n : ℕ -/ simp only [Nat.cast_zero,zero_div,zero_mul,Complex.ofReal_zero,Complex.exp_zero,mul_one,integral_complex_ofReal,h]
    | succ k ih =>
      --> ih : ∀ (n : ℕ), ∫ (x : Space), ↑(F x * inner ℝ x y ^ n) * Complex.exp (↑(↑k / ↑N * inner ℝ x y) * Complex.I) = 0
      --> ⊢ ∀ (n : ℕ), ∫ (x : Space), ↑(F x * inner ℝ x y ^ n) * Complex.exp (↑(↑(k + 1) / ↑N * inner ℝ x y) * Complex.I) = 0
      intro n
      --> n : ℕ
      have s (r : ℝ) : HasSum (fun j : ℕ => r^j/j.factorial) (Real.exp r) := Real.exp_eq_exp_ℝ ▸ NormedSpace.expSeries_div_hasSum_exp r
      have s' (r : ℂ) : HasSum (fun j : ℕ => r^j/j.factorial) (Complex.exp r) := Complex.exp_eq_exp_ℂ ▸ NormedSpace.expSeries_div_hasSum_exp r
      refine HasSum.unique (hasSum_integral_of_dominated_convergence (F := fun (j : ℕ) x => (F x*inner ℝ x y^n : ℝ)*Complex.exp ((k/N*inner ℝ x y : ℝ)*Complex.I)*((inner ℝ x y/N*Complex.I)^j/j.factorial))
        (fun j x => |F x*inner ℝ x y^n| *(‖x‖^j/j.factorial)) (fun j => (((Complex.continuous_ofReal.comp_aestronglyMeasurable (m.mul (by fun_prop))).mul (by fun_prop)).mul (by fun_prop))) (fun j => .of_forall fun x => ?_) (.of_forall fun x => (s _).summable.mul_left _) ?_ (.of_forall fun x => ?_)) ?_
      --> j : ℕ;  x : Space
      --> ⊢ ‖↑(F x * inner ℝ x y ^ n) * Complex.exp (↑(↑k / ↑N * inner ℝ x y) * Complex.I) * ((↑(inner ℝ x y) / ↑N * Complex.I) ^ j / ↑j.factorial)‖ ≤ |F x * inner ℝ x y ^ n| * (‖x‖ ^ j / ↑j.factorial)
      · simp only [norm_mul,Complex.norm_exp_ofReal_mul_I]; simp; gcongr
        --> ⊢ |inner ℝ x y| / ↑N ≤ ‖x‖
        rw [div_le_iff₀ N0]; /-> ⊢ |inner ℝ x y| ≤ ‖x‖ * ↑N -/ grw [abs_real_inner_le_norm,hN]
      --> ⊢ Integrable (fun a => ∑' (n_1 : ℕ), |F a * inner ℝ a y ^ n| * (‖a‖ ^ n_1 / ↑n_1.factorial)) volume
      · simpa only [tsum_mul_left,(s _).tsum_eq] using i n
      --> x : Space
      --> ⊢ HasSum (fun n_1 => ↑(F x * inner ℝ x y ^ n) * Complex.exp (↑(↑k / ↑N * inner ℝ x y) * Complex.I) * ((↑(inner ℝ x y) / ↑N * Complex.I) ^ n_1 / ↑n_1.factorial)) (↑(F x * inner ℝ x y ^ n) * …)
      · convert! (s' _).mul_left _ using 1
        --> ⊢ ↑(F x * inner ℝ x y ^ n) * … = ↑(F x * inner ℝ x y ^ n) * Complex.exp (↑(↑k / ↑N * inner ℝ x y) * Complex.I) * Complex.exp (↑(inner ℝ x y) / ↑N * Complex.I)
        rw [mul_assoc,← Complex.exp_add]; congr 2; push_cast; /-> ⊢ (↑k + 1) / ↑N * ↑(inner ℝ x y) * Complex.I = ↑k / ↑N * ↑(inner ℝ x y) * Complex.I + ↑(inner ℝ x y) / ↑N * Complex.I -/ ring
      --> ⊢ HasSum (fun n_1 => ∫ (a : Space), ↑(F a * inner ℝ a y ^ n) * Complex.exp (↑(↑k / ↑N * inner ℝ a y) * Complex.I) * ((↑(inner ℝ a y) / ↑N * Complex.I) ^ n_1 / ↑n_1.factorial)) 0
      · convert! hasSum_zero with j
        --> j : ℕ  ⊢ ∫ (a : Space), … * ((↑(inner ℝ a y) / ↑N * Complex.I) ^ j / ↑j.factorial) = 0
        rw [← mul_zero ((Complex.I/N)^j/j.factorial),← ih (n+j),← integral_const_mul]; congr 1; funext x; push_cast; /-> x : Space  ⊢ ↑(F x) * ↑(inner ℝ x y) ^ n * Complex.exp (↑k / ↑N * ↑(inner ℝ x y) * Complex.I) * ((↑(inner ℝ x y) / ↑N * Complex.I) ^ j / ↑j.factorial) = (Complex.I / ↑N) ^ j / ↑j.factorial * (↑(F x) * ↑(inner ℝ x y) ^ (n + j) * Complex.exp (↑k / ↑N * ↑(inner ℝ x y) * Complex.I)) -/ ring
  simpa [div_self N0.ne'] using this N 0
def lin (y : Space) : Po := ∑ i, y i•X i
lemma Hm.lin (y) : Hm (lin y) 1 := .sum fun i _ => (Hm.x i).smul _
lemma inn3 (x y : Space) : inner ℝ x y = x 0*y 0+x 1*y 1+x 2*y 2 := by simp [PiLp.inner_apply,Fin.sum_univ_three]; ring
@[simp] lemma ev_lin (x y) : ev x (lin y) = inner ℝ x y := by simp [lin,inn3,Fin.sum_univ_three]; /-> ⊢ y.ofLp 0 * x.ofLp 0 + y.ofLp 1 * x.ofLp 1 + y.ofLp 2 * x.ofLp 2 = x.ofLp 0 * y.ofLp 0 + x.ofLp 1 * y.ofLp 1 + x.ofLp 2 * y.ofLp 2 -/ ring
lemma VV_dense (u : G1) {ε : ℝ} (he : 0 < ε) : ∃ d, ∃ g ∈ VV d, bW (u-g) (u-g) < ε := by
  have L {u : Space → ℝ} (h : Dec u) : MemLp (fun x => u x/√‖x‖) 2 volume :=
    (memLp_two_iff_integrable_sq (h.m.div₀ (by fun_prop))).2 (Icongr (h.mul h).s1 fun x _ => by simp [div_pow,← sq])
  let T : G1 →ₗ[ℝ] Lp ℝ 2 (volume : Measure Space) := ⟨⟨fun u => (L (gd u).d).toLp, fun u v => by rw [← MemLp.toLp_add]; congr 1; funext x; simp [add_div]⟩, fun c u => by dsimp only; rw [← MemLp.toLp_const_smul]; congr 1; funext x; /-> c : ℝ;  x : Space  ⊢ ↑(c • u) x / √‖x‖ = ((RingHom.id ℝ) c • fun x => ↑u x / √‖x‖) x -/ simp [mul_div_assoc]⟩
  have hT (u : G1) : T u =ᵐ[volume] fun x => u.1 x/√‖x‖ := (L (gd u).d).coeFn_toLp
  have : ((⨆ d, VV d).map T).topologicalClosure = ⊤ := by
    rw [Submodule.topologicalClosure_eq_top_iff,Submodule.eq_bot_iff]
    --> ⊢ ∀ x ∈ (Submodule.map T (⨆ d, VV d))ᗮ, x = 0
    intro f hf
    --> f : ↥(Lp ℝ 2 volume);  hf : f ∈ (Submodule.map T (⨆ d, VV d))ᗮ  ⊢ f = 0
    have I {u : Space → ℝ} (h : Dec u) : Integrable fun x => f x*(u x/√‖x‖) := (Lp.memLp f).integrable_mul (L h)
    have i := I (Dec.exp (a := 7) (by norm_num))
    --> i : Integrable (fun x => ↑↑f x * (Real.exp (-7 * ‖x‖) / √‖x‖)) volume
    have := four_zero i fun y => mom_zero y i.1 (fun n => Icongr (I (At_dec (z := 6) (by norm_num) ((Hm.lin y).pow n) 0)).abs fun x _ => by
        --> y : Space;  n : ℕ;  x : Space;  x✝ : x ∈ U
        --> ⊢ |↑↑f x * (Real.exp (-7 * ‖x‖) / √‖x‖) * inner ℝ x y ^ n| * Real.exp ‖x‖ = |↑↑f x * (At 6 0 (lin y ^ n) x / √‖x‖)|
        simp only [At,show -6*‖x‖ = -7*‖x‖+‖x‖ by ring,Real.exp_add]; simp [abs_div]; ring) fun n => by
      --> y : Space;  n : ℕ  ⊢ ∫ (x : Space), ↑↑f x * (Real.exp (-7 * ‖x‖) / √‖x‖) * inner ℝ x y ^ n = 0
      obtain ⟨g,g1,g2⟩ := VV_mem ((Hm.lin y).pow n) 0 (n+1) (by omega)
      --> g : ↥G1;  g1 : g ∈ VV (n + 1);  g2 : ∀ (x : Space), ↑g x = At 7 (↑0) (lin y ^ n) x
      refine Eq.trans ?_ (hf _ ⟨g,Submodule.mem_iSup_of_mem _ g1,rfl⟩)
      --> ⊢ ∫ (x : Space), ↑↑f x * (Real.exp (-7 * ‖x‖) / √‖x‖) * inner ℝ x y ^ n = inner ℝ (T g) f
      exact integral_congr_ae ((hT g).mono fun x hx => by simp [hx,g2,At]; /-> x : Space;  hx : ↑↑(T g) x = (fun x => ↑g x / √‖x‖) x  ⊢ ↑↑f x * (Real.exp (-(7 * ‖x‖)) / √‖x‖) * inner ℝ x y ^ n = ↑↑f x * (Real.exp (-(7 * ‖x‖)) * inner ℝ x y ^ n / √‖x‖) -/ ring)
    --> this : (fun x => ↑↑f x * (Real.exp (-7 * ‖x‖) / √‖x‖)) =ᵐ[volume] 0
    rw [Lp.eq_zero_iff_ae_eq_zero]
    --> ⊢ ↑↑f =ᵐ[volume] 0
    filter_upwards [this,HasU.ae] with x a (b : x ≠ 0)
    --> x : Space;  a : ↑↑f x * (Real.exp (-7 * ‖x‖) / √‖x‖) = 0 x;  b : x ≠ 0  ⊢ ↑↑f x = 0 x
    simpa [b] using a
  obtain ⟨_,⟨g,hg,rfl⟩,h⟩ := (Submodule.dense_iff_topologicalClosure_eq_top.2 this).exists_dist_lt (T u) (Real.sqrt_pos.2 he)
  --> g : ↥G1;  hg : g ∈ ↑(⨆ d, VV d);  h : dist (T u) (T g) < √ε
  obtain ⟨d,hd⟩ := (Submodule.mem_iSup_of_directed _ VV_mono.directed_le).1 hg
  --> d : ℕ;  hd : g ∈ VV d
  rw [dist_eq_norm,← map_sub,Real.lt_sqrt (norm_nonneg _),← real_inner_self_eq_norm_sq] at h
  --> h : inner ℝ (T (u - g)) (T (u - g)) < ε
  refine ⟨d,g,hd,lt_of_eq_of_lt (integral_congr_ae ((hT (u-g)).mono fun x hx => ?_)) h⟩
  --> x : Space;  hx : ↑↑(T (u - g)) x = (fun x => ↑(u - g) x / √‖x‖) x
  --> ⊢ (fun u v x => ↑u x * ↑v x / ‖x‖) (u - g) (u - g) x = inner ℝ (↑↑(T (u - g)) x) (↑↑(T (u - g)) x)
  simp only [hx]; /-> ⊢ ↑(u - g) x * ↑(u - g) x / ‖x‖ = inner ℝ (↑(u - g) x / √‖x‖) (↑(u - g) x / √‖x‖) -/ simp [div_pow,← sq]
theorem hydrogen (u : G1) (o : ∀ p ∈ gi 4, bW u (gen p) = 0) : 0 ≤ bH u u := by
  have o : ∀ h ∈ VV 4, bW u h = 0 := fun h hh => (Submodule.span_le (p := LinearMap.ker (bW u))).2 (by rintro _ ⟨p,hp,rfl⟩; exact o p hp) hh
  have : 35*bW u u ≤ bS u u := le_of_forall_pos_le_add fun ε he => by
    --> ε : ℝ;  he : 0 < ε  ⊢ 35 * (bW u) u ≤ (bS u) u + ε
    obtain ⟨d,k,hk,l⟩ := VV_dense u (ε := ε/35) (by positivity)
    --> d : ℕ;  k : ↥G1;  hk : k ∈ VV d;  l : (bW (u - k)) (u - k) < ε / 35
    obtain ⟨g,hg,r,rfl,p⟩ := VV_proj (d+4) u
    --> g : ↥G1;  hg : g ∈ VV (d + 4);  r : ↥G1;  p : ∀ h ∈ VV (d + 4), (bW r) h = 0
    --> o✝ : ∀ p ∈ gi 4, (bW (g + r)) (gen p) = 0;  o : ∀ h ∈ VV 4, (bW (g + r)) h = 0
    --> l : (bW (g + r - k)) (g + r - k) < ε / 35  ⊢ 35 * (bW (g + r)) (g + r) ≤ (bS (g + r)) (g + r) + ε
    have := VV_low d g hg fun h hh => by simpa [p h (VV_mono (by omega) hh)] using o h hh
    --> this : 35 * (bW g) g ≤ (bS g) g
    have q := bW_p (g-k)
    --> q : 0 ≤ (bW (g - k)) (g - k)
    simp [bW_s g r,bW_s k r,bS_s g r,p g hg,VV_orth p hg,p k (VV_mono (by omega) hk)] at l q ⊢
    --> l : (bW g) g - (bW g) k + (bW r) r - ((bW k) g - (bW k) k) < ε / 35
    --> q : (bW k) g ≤ (bW g) g - (bW g) k + (bW k) k  ⊢ 35 * ((bW g) g + (bW r) r) ≤ (bS g) g + (bS r) r + ε
    linarith [bS_p r]
  rw [bW_eq,bS_eq] at this; rw [bH_eq]; /-> this : 35 * ww ↑u ↑u ≤ BB ↑u ↑u + 49 / 2 * ip ↑u ↑u  ⊢ 0 ≤ BB ↑u ↑u + 28 * ip ↑u ↑u + -35 * ww ↑u ↑u -/ linarith [ip_nn u.1]
theorem lehmann (g : Fin 30 → G1) (n : ∀ z : Fin 30 → ℝ, 0 ≤ bH (∑ i, z i•g i) (∑ i, z i•g i) → z = 0) (u : G1) (o : ∀ i, bH u (g i) = 0) : 0 ≤ bH u u := by
  let T : (ℝ × (Fin 30 → ℝ)) →ₗ[ℝ] (gi 4 → ℝ) := (LinearMap.pi fun p : gi 4 => bW.flip (gen p)) ∘ₗ (LinearMap.toSpanSingleton ℝ _ u).coprod (Fintype.linearCombination ℝ g)
  obtain ⟨⟨s,z⟩,a,b⟩ := (Submodule.ne_bot_iff _).1 (LinearMap.ker_ne_bot_of_finrank_lt (f := T) (by simp [show (gi 4).card = 30 by decide +kernel]))
  --> s : ℝ;  z : Fin 30 → ℝ;  a : (s, z) ∈ T.ker;  b : (s, z) ≠ 0
  have h := hydrogen (s•u+∑ i, z i•g i) fun p hp => congrFun (LinearMap.mem_ker.1 a) ⟨p,hp⟩
  --> h : 0 ≤ (bH (s • u + ∑ i, z i • g i)) (s • u + ∑ i, z i • g i)
  have e : bH u (∑ i, z i•g i) = 0 := by simp [o]
  simp only [map_add,map_smul,LinearMap.add_apply,LinearMap.smul_apply,bH_s (∑ i, z i•g i) u,e,smul_eq_mul] at h
  --> h : 0 ≤ s * (s * (bH u) u + 0) + (s * 0 + (bH (∑ i, z i • g i)) (∑ i, z i • g i))
  by_contra! c
  --> c : (bH u) u < 0  ⊢ False
  obtain rfl := n z (by nlinarith [sq_nonneg s])
  --> a : (s, 0) ∈ T.ker;  b : (s, 0) ≠ 0;  e : (bH u) (∑ i, 0 i • g i) = 0
  --> h : 0 ≤ s * (s * (bH u) u + 0) + (s * 0 + (bH (∑ i, 0 i • g i)) (∑ i, 0 i • g i))
  simp at h b
  --> h : 0 ≤ s * (s * (bH u) u);  b : ¬s = 0
  nlinarith [mul_self_pos.2 b]

end PartB
section PartC
open MvPolynomial (X pderiv monomial coeff)
open Set (Ioi)
abbrev Sp := Metric.sphere (0:Space) 1
def c0 : ℝ := (volume : Measure Space).toSphere.real Set.univ
lemma c0_pos : 0 < c0 := by
  have : NeZero (volume : Measure Space).toSphere := ⟨Measure.toSphere_ne_zero _⟩
  exact measureReal_univ_pos
def nS : Measure Sp := ((volume : Measure Space).toSphere Set.univ)⁻¹•(volume : Measure Space).toSphere
instance : IsProbabilityMeasure nS := by
  have : NeZero (volume : Measure Space).toSphere := ⟨Measure.toSphere_ne_zero _⟩
  unfold nS; infer_instance
lemma hiS {f : Sp → ℝ} (h : Continuous f := by fun_prop) : HI nS f (∫ x, f x ∂nS) := hi (h.integrable_of_hasCompactSupport (.of_compactSpace _))
lemma nsm {r : ℝ} (h : 0 < r) (w : Sp) : ‖r•w.1‖ = r := by simp [norm_smul,h.le]
lemma smU {r : ℝ} (h : 0 < r) (w : Sp) : r•w.1 ∈ U := norm_pos_iff.1 (by rwa [nsm h])
lemma polar {F : Space → ℝ} (i : Integrable F) : ∫ x, F x = c0*∫ r in Ioi (0:ℝ), r^2*∫ w, F (r•w.1) ∂nS := …  -- left out, as it's proved elsewhere
def SP : Po →ₗ[ℝ] ℝ := ⟨⟨fun P => ∫ w, ev w.1 P ∂nS, fun P R => by simp only [map_add]; exact ((hiS).add (hiS)).2⟩, by simp [integral_const_mul]⟩
lemma hiP (P) : HI nS (fun w => ev w.1 P) (SP P) := hiS
abbrev mR : Measure ℝ := volume.restrict (Ioi 0)
lemma aeR : ∀ᵐ r ∂mR, 0 < r := ae_restrict_mem measurableSet_Ioi
lemma hiR (n : ℕ) {a : ℝ} (h : 0 < a) : HI mR (fun r => r^n*Real.exp (-a*r)) (n.factorial/a^(n+1)) := by
  refine ⟨intR n h,?_⟩
  have := Real.integral_rpow_mul_exp_neg_mul_Ioi (a := n+1) (by positivity) h
  rw [Real.Gamma_nat_eq_factorial,← Nat.cast_succ,Real.rpow_natCast] at this
  simpa [div_eq_inv_mul] using this
lemma polar' {F : Space → ℝ} (i : Integrable F) {f a} (h : HI mR f a) (P) (e : ∀ r : ℝ, 0 < r → ∀ w : Sp, r^2*F (r•w.1) = f r*ev w.1 P) : HI volume F (c0*(a*SP P)) := by
  refine ⟨i,?_⟩
  --> ⊢ ∫ (x : Space), F x = c0 * (a * SP P)
  rw [polar i,← h.2,← integral_mul_const]; congr 1
  --> ⊢ ∫ (r : ℝ) in Set.Ioi 0, r ^ 2 * ∫ (w : ↑Sp), F (r • ↑w) ∂nS = ∫ (a : ℝ), f a * SP P ∂mR
  exact integral_congr_ae (aeR.mono fun r hr => by simp only [← integral_const_mul,e r hr]; /-> r : ℝ;  hr : 0 < r  ⊢ ∫ (a : ↑Sp), f r * (ev ↑a) P ∂nS = f r * SP P -/ exact ((hiP P).cmul _).2)
section
variable {P R : Po} {d m : ℤ}
lemma Hm.sz (h : Hm P d) (r : ℝ) (x : Space) : ev (r•x) P = r^d*ev x P := by
  by_cases n : d < 0
  --> n : d < 0
  · simp [h.neg n]
  --> n : ¬d < 0
  · lift d to ℕ using not_lt.1 n
    --> d : ℕ;  h : Hm P ↑d;  n : ¬↑d < 0  ⊢ (ev (r • x)) P = r ^ ↑d * (ev x) P
    simpa using h.sc r x
lemma At_pol (h : Hm P d) (z k) {r : ℝ} (hr : 0 < r) (w : Sp) : At z k P (r•w.1) = r^k*r^d*Real.exp (-z*r)*ev w.1 P := by rw [At,nsm hr,h.sz]; /-> ⊢ r ^ k * Real.exp (-z * r) * (r ^ d * (ev ↑w) P) = r ^ k * r ^ d * Real.exp (-z * r) * (ev ↑w) P -/ ring
lemma SP_X (h : Hm P d) (i) : SP (pderiv i P) = (d+2)*SP (X i*P) := by
  by_cases n : d < 0
  --> n : d < 0
  · simp [h.neg n]
  --> n : ¬d < 0
  lift d to ℕ using not_lt.1 n
  --> d : ℕ;  h : Hm P ↑d;  n : ¬↑d < 0  ⊢ SP ((pderiv i) P) = (↑↑d + 2) * SP (X i * P)
  have g := At_good one_pos h 0
  --> g : Good (At 1 (↑0) P)
  have a := ibp0 _ (line3 i) (fun _ => g.df) g.d.int (g.dd _).int
  --> a : HI volume (D (e3 i) (At 1 (↑0) P)) 0
  have b := polar' (At_dec one_pos ((Hm.x i).mul h) (-1)).int (hiR (d+2) one_pos) (X i*P) fun r hr w => by
    --> r : ℝ;  hr : 0 < r;  w : ↑Sp
    --> ⊢ r ^ 2 * At 1 (-1) (X i * P) (r • ↑w) = r ^ (d + 2) * Real.exp (-1 * r) * (ev ↑w) (X i * P)
    rw [At_pol ((Hm.x i).mul h) _ _ hr,zpow_add₀ hr.ne']; simp; field_simp; /-> ⊢ r ^ 2 * r ^ d * (↑w).ofLp i * (ev ↑w) P = (↑w).ofLp i * (ev ↑w) P * r ^ (d + 2) -/ ring
  --> b : HI volume (At 1 (-1) (X i * P)) (c0 * (↑(d + 2).factorial / 1 ^ (d + 2 + 1) * SP (X i * P)))
  have c := polar' (At_good one_pos (h.pd i) 0).d.int (hiR (d+1) one_pos) (pderiv i P) fun r hr w => by
    --> r : ℝ;  hr : 0 < r;  w : ↑Sp
    --> ⊢ r ^ 2 * At 1 (↑0) ((pderiv i) P) (r • ↑w) = r ^ (d + 1) * Real.exp (-1 * r) * (ev ↑w) ((pderiv i) P)
    rw [At_pol (h.pd i) _ _ hr,zpow_sub₀ hr.ne']; simp; field_simp; /-> ⊢ r * r ^ d * (ev ↑w) ((pderiv i) P) = (ev ↑w) ((pderiv i) P) * r ^ (d + 1) -/ ring
  --> c : HI volume (At 1 (↑0) ((pderiv i) P)) (c0 * (↑(d + 1).factorial / 1 ^ (d + 1 + 1) * SP ((pderiv i) P)))
  have := c.2.symm.trans ((a.add b).on (fun x hx => by simp [D_At' _ _ _ _ hx]) rfl).2
  --> this : c0 * (↑(d + 1).factorial / 1 ^ (d + 1 + 1) * SP ((pderiv i) P)) = 0 + c0 * (↑(d + 2).factorial / 1 ^ (d + 2 + 1) * SP (X i * P))
  have p := c0_pos
  --> p : 0 < c0
  rw [Nat.factorial_succ (d+1)] at this; simp only [one_pow,zero_add] at this; push_cast at this ⊢; field_simp at this; /-> this : SP ((pderiv i) P) = (↑d + 1 + 1) * SP (X i * P)  ⊢ SP ((pderiv i) P) = (↑d + 2) * SP (X i * P) -/ linarith
lemma green (h : Hm P d) (g : Hm R m) : (d*(d+1)-m*(m+1))*SP (P*R) = SP (lap P*R)-SP (lap R*P) := by
  have k {P R d m} (h : Hm P d) (g : Hm R m) : (d+m+1)*(d*SP (P*R)) = SP (lap P*R)+∑ i, SP (pderiv i P*pderiv i R) := by
    have : ∑ i, SP (X i*(pderiv i P*R)) = d*SP (P*R) := (HI.sum univ fun i _ => hiP _).2.symm.trans (((hiP _).cmul _).eq (fun w => by simp [← mul_assoc,← sum_mul,h.eu]) rfl).2
    rw [← this,lap,sum_mul,map_sum,mul_sum,← sum_add_distrib]
    --> ⊢ ∑ i, (↑d + ↑m + 1) * SP (X i * ((pderiv i) P * R)) = ∑ x, (SP ((pderiv x) ((pderiv x) P) * R) + SP ((pderiv x) P * (pderiv x) R))
    refine sum_congr rfl fun i _ => ?_
    --> i : Fin 3;  x✝ : i ∈ univ
    --> ⊢ … = SP ((pderiv i) ((pderiv i) P) * R) + SP ((pderiv i) P * (pderiv i) R)
    rw [← map_add,← MvPolynomial.pderiv_mul,SP_X ((h.pd i).mul g)]; push_cast; /-> ⊢ (↑d + ↑m + 1) * SP (X i * ((pderiv i) P * R)) = (↑d - 1 + ↑m + 2) * SP (X i * ((pderiv i) P * R)) -/ ring
  have a := k g h
  --> a : (↑m + ↑d + 1) * (↑m * SP (R * P)) = SP (lap R * P) + ∑ i, SP ((pderiv i) R * (pderiv i) P)
  simp only [mul_comm R,mul_comm (pderiv _ R)] at a
  --> a : (↑m + ↑d + 1) * (↑m * SP (P * R)) = SP (lap R * P) + ∑ x, SP ((pderiv x) P * (pderiv x) R)
  linear_combination k h g-a
end
section
open Polynomial (derivative)
def Lg : ℕ → Polynomial ℝ
  | 0 => 1
  | k+1 => (1/(k+1):ℝ)•((2*k+1:ℝ)•(.X*Lg k)-(k:ℝ)•Lg (k-1))
def lg (k : ℕ) (t : ℝ) := (Lg k).eval t
@[fun_prop] lemma lg_ct (k) : Continuous (lg k) := (Lg k).continuous
@[simp] lemma lg0 (t) : lg 0 t = 1 := by simp [lg,Lg]
lemma lg_rec (k : ℕ) (t) : (k+1)*lg (k+1) t = (2*k+1)*t*lg k t-k*lg (k-1) t := by simp [lg,Lg]; /-> ⊢ (↑k + 1) * ((↑k + 1)⁻¹ * ((2 * ↑k + 1) * (t * Polynomial.eval t (Lg k)) - ↑k * Polynomial.eval t (Lg (k - 1)))) = (2 * ↑k + 1) * t * Polynomial.eval t (Lg k) - ↑k * Polynomial.eval t (Lg (k - 1)) -/ field_simp
lemma Lg_deg (k) : ∀ d, k < d → (Lg k).coeff d = 0 := by
  induction k using Lg.induct with
  --> ⊢ ∀ (d : ℕ), 0 < d → (Lg 0).coeff d = 0
  | case1 => intro d h; /-> d : ℕ;  h : 0 < d -/ simp [Lg,Polynomial.coeff_one,h.ne']
  --> a : ∀ (d : ℕ), k < d → (Lg k).coeff d = 0;  b : ∀ (d : ℕ), k - 1 < d → (Lg (k - 1)).coeff d = 0
  --> ⊢ ∀ (d : ℕ), k.succ < d → (Lg k.succ).coeff d = 0
  | case2 k a b => rintro (_|d) h; omega; /-> d : ℕ;  h : k.succ < d + 1  ⊢ (Lg k.succ).coeff (d + 1) = 0 -/ simp [Lg,a d (by omega),b (d+1) (by omega)]
lemma Lg_ode (k : ℕ) : (.X^2-1)*derivative (derivative (Lg k))+2*.X*derivative (Lg k) = k*(k+1)*Lg k := by
  have r (k : ℕ) : (k+1)*Lg (k+1) = (2*k+1)*.X*Lg k-k*Lg (k-1) := Polynomial.funext fun t => by simpa [lg] using lg_rec k t
  have : (.X^2-1)*derivative (Lg k) = k*(.X*Lg k-Lg (k-1)) ∧ .X*derivative (Lg k)-derivative (Lg (k-1)) = k*Lg k := by
    induction k with
    --> ⊢ (Polynomial.X ^ 2 - 1) * derivative (Lg 0) = ↑0 * (Polynomial.X * Lg 0 - Lg (0 - 1)) ∧ Polynomial.X * derivative (Lg 0) - derivative (Lg (0 - 1)) = ↑0 * Lg 0
    | zero => simp [Lg]
    | succ k ih =>
      --> ih : (Polynomial.X ^ 2 - 1) * derivative (Lg k) = ↑k * (Polynomial.X * Lg k - Lg (k - 1)) ∧ Polynomial.X * derivative (Lg k) - derivative (Lg (k - 1)) = ↑k * Lg k
      --> ⊢ (Polynomial.X ^ 2 - 1) * derivative (Lg (k + 1)) = ↑(k + 1) * (Polynomial.X * Lg (k + 1) - Lg (k + 1 - 1)) ∧ Polynomial.X * derivative (Lg (k + 1)) - derivative (Lg (k + 1 - 1)) = ↑(k + 1) * Lg (k + 1)
      have a := congrArg derivative (r k)
      --> a : derivative ((↑k + 1) * Lg (k + 1)) = derivative ((2 * ↑k + 1) * Polynomial.X * Lg k - ↑k * Lg (k - 1))
      simp at a
      --> a : (↑k + 1) * derivative (Lg (k + 1)) = (2 * ↑k + 1) * Lg k + (2 * ↑k + 1) * Polynomial.X * derivative (Lg k) - ↑k * derivative (Lg (k - 1))
      have b : derivative (Lg (k+1)) = (k+1)*Lg k+.X*derivative (Lg k) := mul_left_cancel₀ (Nat.cast_add_one_ne_zero k) (by linear_combination a+k*ih.2)
      rw [b]; simp only [Nat.add_sub_cancel]; push_cast
      --> ⊢ (Polynomial.X ^ 2 - 1) * ((↑k + 1) * Lg k + Polynomial.X * derivative (Lg k)) = (↑k + 1) * (Polynomial.X * Lg (k + 1) - Lg k) ∧ Polynomial.X * ((↑k + 1) * Lg k + Polynomial.X * derivative (Lg k)) - derivative (Lg k) = (↑k + 1) * Lg (k + 1)
      exact ⟨by linear_combination .X*(ih.1-r k), by linear_combination ih.1-r k⟩
  have a := congrArg derivative this.1
  --> a : derivative ((Polynomial.X ^ 2 - 1) * derivative (Lg k)) = derivative (↑k * (Polynomial.X * Lg k - Lg (k - 1)))
  simp [sq] at a
  --> a : (Polynomial.X + Polynomial.X) * derivative (Lg k) + (Polynomial.X * Polynomial.X - 1) * derivative (derivative (Lg k)) = ↑k * (Lg k + Polynomial.X * derivative (Lg k) - derivative (Lg (k - 1)))
  linear_combination a+k*this.2
lemma lg_bd {t : ℝ} (h : t^2 ≤ 1) (k) : |lg k t| ≤ 1 := by
  have : ∀ t ∈ Set.Ioo (-1:ℝ) 1, |lg k t| ≤ 1 := fun t ⟨a,b⟩ => by
    --> h : t✝ ^ 2 ≤ 1;  x✝ : t ∈ Set.Ioo (-1) 1;  a : -1 < t;  b : t < 1
    have p : 0 < 1-t^2 := by nlinarith
    have : (k*(t*lg k t-lg (k-1) t)/(k+1))^2+(1-t^2)*lg k t^2 ≤ 1-t^2 := by
      induction k with
      --> ⊢ (↑0 * (t * lg 0 t - lg (0 - 1) t) / (↑0 + 1)) ^ 2 + (1 - t ^ 2) * lg 0 t ^ 2 ≤ 1 - t ^ 2
      | zero => simp
      | succ k ih =>
        --> ih : (↑k * (t * lg k t - lg (k - 1) t) / (↑k + 1)) ^ 2 + (1 - t ^ 2) * lg k t ^ 2 ≤ 1 - t ^ 2
        --> ⊢ (↑(k + 1) * (t * lg (k + 1) t - lg (k + 1 - 1) t) / (↑(k + 1) + 1)) ^ 2 + (1 - t ^ 2) * lg (k + 1) t ^ 2 ≤ 1 - t ^ 2
        have e : k*(t*lg k t-lg (k-1) t)/(k+1) = lg (k+1) t-t*lg k t := by field_simp; /-> ⊢ ↑k * (t * lg k t - lg (k - 1) t) = (↑k + 1) * (lg (k + 1) t - t * lg k t) -/ linarith [lg_rec k t]
        have : (((k+1:ℕ):ℝ)/((k+1:ℕ)+1))^2 ≤ 1 := pow_le_one₀ (by positivity) (div_le_one_of_le₀ (by simp) (by positivity))
        grw [mul_div_right_comm,mul_pow,this]; rw [e] at ih; simp; /-> ih : (lg (k + 1) t - t * lg k t) ^ 2 + (1 - t ^ 2) * lg k t ^ 2 ≤ 1 - t ^ 2  ⊢ (t * lg (k + 1) t - lg k t) ^ 2 + (1 - t ^ 2) * lg (k + 1) t ^ 2 ≤ 1 - t ^ 2 -/ linarith
    rw [← sq_le_one_iff_abs_le_one]; /-> ⊢ lg k t ^ 2 ≤ 1 -/ exact le_of_mul_le_mul_left (by linarith [sq_nonneg (k*(t*lg k t-lg (k-1) t)/(k+1))]) p
  exact le_on_closure (f := fun t => |lg k t|) this (by fun_prop) (by fun_prop) (by rw [closure_Ioo (by norm_num)]; /-> ⊢ t ∈ Set.Icc (-1) 1 -/ exact abs_le.1 (by simpa using h))
lemma lg_gen {t h : ℝ} (ht : t^2 ≤ 1) (h0 : 0 ≤ h) (h1 : h < 1) : HasSum (fun k => h^k*lg k t) (1/√(1-2*h*t+h^2)) := by
  have t1 : t ≤ 1 := by nlinarith
  have lo (x) (hx : x ∈ Set.Icc 0 h) : 1-h ≤ √(1-2*x*t+x^2) := Real.le_sqrt_of_sq_le (by nlinarith [hx.1,hx.2])
  have p : 0 < 1-h := by linarith
  have d (n : ℕ) (x) (hx : x ∈ Set.Icc 0 h) : HasDerivAt (fun x => √(1-2*x*t+x^2)*∑ k ∈ range (n+1), x^k*lg k t) ((n+1)*x^n*(x*lg n t-lg (n+1) t)/√(1-2*x*t+x^2)) x := by
    have q := p.trans_le (lo x hx)
    --> q : 0 < √(1 - 2 * x * t + x ^ 2)
    have q' := Real.sqrt_pos.1 q
    --> q' : 0 < 1 - 2 * x * t + x ^ 2
    have s : HasDerivAt (fun x => √(1-2*x*t+x^2)) ((x-t)/√(1-2*x*t+x^2)) x :=
      ((((((hasDerivAt_id' x).const_mul 2).mul_const t).const_sub 1).fun_add (hasDerivAt_pow 2 x)).sqrt q'.ne').congr_deriv (by simp; field_simp; /-> ⊢ (-t + x) / √(1 - 2 * t * x + x ^ 2) = (x - t) / √(1 - 2 * t * x + x ^ 2) -/ ring)
    induction n with
    --> ⊢ HasDerivAt (fun x => √(1 - 2 * x * t + x ^ 2) * ∑ k ∈ range (0 + 1), x ^ k * lg k t) ((↑0 + 1) * x ^ 0 * (x * lg 0 t - lg (0 + 1) t) / √(1 - 2 * x * t + x ^ 2)) x
    | zero => simpa [show lg 1 t = t by simpa using lg_rec 0 t] using s
    | succ n ih =>
      --> ih : HasDerivAt (fun x => √(1 - 2 * x * t + x ^ 2) * ∑ k ∈ range (n + 1), x ^ k * lg k t) ((↑n + 1) * x ^ n * (x * lg n t - lg (n + 1) t) / √(1 - 2 * x * t + x ^ 2)) x
      --> ⊢ HasDerivAt (fun x => √(1 - 2 * x * t + x ^ 2) * ∑ k ∈ range (n + 1 + 1), x ^ k * lg k t) ((↑(n + 1) + 1) * x ^ (n + 1) * (x * lg (n + 1) t - lg (n + 1 + 1) t) / √(1 - 2 * x * t + x ^ 2)) x
      simp only [sum_range_succ _ (n+1),mul_add (√_)]
      --> ⊢ HasDerivAt (fun x => √(1 - 2 * x * t + x ^ 2) * ∑ k ∈ range (n + 1), x ^ k * lg k t + √(1 - 2 * x * t + x ^ 2) * (x ^ (n + 1) * lg (n + 1) t)) … x
      refine (ih.fun_add (s.fun_mul ((hasDerivAt_pow (n+1) x).mul_const _))).congr_deriv ?_
      --> ⊢ (↑n + 1) * x ^ n * (x * lg n t - lg (n + 1) t) / √(1 - 2 * x * t + x ^ 2) + ((x - t) / √(1 - 2 * x * t + x ^ 2) * (x ^ (n + 1) * lg (n + 1) t) + √(1 - 2 * x * t + x ^ 2) * (↑(n + 1) * x ^ (n + 1 - 1) * lg (n + 1) t)) = … / √(1 - 2 * x * t + x ^ 2)
      have a := lg_rec (n+1) t; have b := Real.sq_sqrt q'.le
      --> a : (↑(n + 1) + 1) * lg (n + 1 + 1) t = (2 * ↑(n + 1) + 1) * t * lg (n + 1) t - ↑(n + 1) * lg (n + 1 - 1) t
      --> b : √(1 - 2 * x * t + x ^ 2) ^ 2 = 1 - 2 * x * t + x ^ 2
      generalize √(1-2*x*t+x^2) = z at *
      --> z : ℝ;  q : 0 < z;  s : HasDerivAt (fun x => √(1 - 2 * x * t + x ^ 2)) ((x - t) / z) x
      --> ih : HasDerivAt … (… / z) x;  b : z ^ 2 = 1 - 2 * x * t + x ^ 2
      --> ⊢ … / z + ((x - t) / z * (x ^ (n + 1) * lg (n + 1) t) + z * …) = … / z
      simp at a ⊢; field_simp; /-> a : (↑n + 1 + 1) * lg (n + 1 + 1) t = (2 * (↑n + 1) + 1) * t * lg (n + 1) t - (↑n + 1) * lg n t  ⊢ … + lg (n + 1) t * ((x - t) * x ^ (n + 1) + (↑n + 1) * x ^ n * z ^ 2) = x ^ (n + 1) * (↑n + 1 + 1) * … -/ linear_combination x^(n+1)*a+(n+1)*x^n*lg (n+1) t*b
  have b (n : ℕ) := norm_image_sub_le_of_norm_deriv_le_segment' (C := (n+1)*h^n*2/(1-h)) (fun x hx => (d n x hx).hasDerivWithinAt) (fun x ⟨a,b⟩ => by
    --> n : ℕ;  x : ℝ;  x✝ : x ∈ Set.Ico 0 h;  a : 0 ≤ x;  b : x < h
    --> ⊢ ‖(↑n + 1) * x ^ n * (x * lg n t - lg (n + 1) t) / √(1 - 2 * x * t + x ^ 2)‖ ≤ (↑n + 1) * h ^ n * 2 / (1 - h)
    simp only [Real.norm_eq_abs,abs_div,abs_mul,abs_pow,abs_of_nonneg a,abs_of_nonneg (Real.sqrt_nonneg _)]
    --> ⊢ |↑n + 1| * x ^ n * |x * lg n t - lg (n + 1) t| / √(1 - 2 * x * t + x ^ 2) ≤ (↑n + 1) * h ^ n * 2 / (1 - h)
    rw [abs_of_nonneg (by positivity)]; gcongr
    --> ⊢ |x * lg n t - lg (n + 1) t| ≤ 2
    · grw [abs_sub,abs_mul,lg_bd ht,lg_bd ht,abs_of_nonneg a]; /-> ⊢ x * 1 + 1 ≤ 2 -/ linarith
    --> ⊢ 1 - h ≤ √(1 - 2 * x * t + x ^ 2)
    · exact lo x ⟨a,b.le⟩) h ⟨h0,le_rfl⟩
  --> b : ∀ (n : ℕ), ‖√(1 - 2 * h * t + h ^ 2) * ∑ k ∈ range (n + 1), h ^ k * lg k t - √(1 - 2 * 0 * t + 0 ^ 2) * ∑ k ∈ range (n + 1), 0 ^ k * lg k t‖ ≤ (↑n + 1) * h ^ n * 2 / (1 - h) * (h - 0)
  have s : Summable fun k => h^k*lg k t := (summable_geometric_of_lt_one h0 h1).of_norm_bounded fun k => by simp [abs_of_nonneg h0]; grw [lg_bd ht]; /-> k : ℕ  ⊢ h ^ k * 1 ≤ h ^ k -/ simp
  have z := squeeze_zero_norm (t₀ := atTop) b (by simpa [add_mul] using ((((tendsto_self_mul_const_pow_of_lt_one h0 h1).add (tendsto_pow_atTop_nhds_zero_of_lt_one h0 h1)).mul_const 2).div_const (1-h)).mul_const h)
  --> z : Tendsto (fun n => √(1 - 2 * h * t + h ^ 2) * ∑ k ∈ range (n + 1), h ^ k * lg k t - √(1 - 2 * 0 * t + 0 ^ 2) * ∑ k ∈ range (n + 1), 0 ^ k * lg k t) atTop (𝓝 0)
  have := tendsto_nhds_unique (((s.hasSum.tendsto_sum_nat.comp (tendsto_add_atTop_nat 1)).const_mul (√(1-2*h*t+h^2))).sub_const 1) (z.congr fun n => by simp [zero_pow_eq])
  --> this : √(1 - 2 * h * t + h ^ 2) * ∑' (b : ℕ), h ^ b * lg b t - 1 = 0
  exact eq_one_div_of_mul_eq_one_right (sub_eq_zero.1 this) ▸ s.hasSum
def Lm (f : Sp → ℝ) (y : Sp) (k : ℕ) := ∫ w, f w*lg k (inner ℝ w.1 y.1) ∂nS
lemma hiL {f} (c : Continuous f) (y : Sp) (k) : HI nS (fun w => f w*lg k (inner ℝ w.1 y.1)) (Lm f y k) := hiS
lemma Lm_zero {P : Po} {d : ℤ} (h : Hm P d) (y : Sp) {k : ℕ} (hk : d < k) : Lm (fun w => ev w.1 P) y k = 0 := by
  by_cases n : d < 0
  --> n : d < 0
  · simp [h.neg n,Lm]
  --> n : ¬d < 0
  have ih := Lm_zero h.lap y (k := k) (by omega)
  --> ih : Lm (fun w => (ev ↑w) (lap P)) y k = 0
  have this (F : Polynomial ℝ) : HI nS (fun w => (d*(d+1)*ev w.1 P-ev w.1 (lap P))*F.eval (inner ℝ w.1 y.1)-ev w.1 P*((.X^2-1)*derivative (derivative F)+2*.X*derivative F : Polynomial ℝ).eval (inner ℝ w.1 y.1)) 0 := by
    induction F using Polynomial.induction_on' with
    --> p q : Polynomial ℝ
    --> a : HI nS (fun w => (↑d * (↑d + 1) * (ev ↑w) P - (ev ↑w) (lap P)) * Polynomial.eval (inner ℝ ↑w ↑y) p - (ev ↑w) P * Polynomial.eval (inner ℝ ↑w ↑y) ((Polynomial.X ^ 2 - 1) * derivative (derivative p) + 2 * Polynomial.X * derivative p)) 0
    --> b : HI nS (fun w => (↑d * (↑d + 1) * (ev ↑w) P - (ev ↑w) (lap P)) * Polynomial.eval (inner ℝ ↑w ↑y) q - (ev ↑w) P * Polynomial.eval (inner ℝ ↑w ↑y) ((Polynomial.X ^ 2 - 1) * derivative (derivative q) + 2 * Polynomial.X * derivative q)) 0
    --> ⊢ HI nS (fun w => … * Polynomial.eval (inner ℝ ↑w ↑y) (p + q) - (ev ↑w) P * Polynomial.eval (inner ℝ ↑w ↑y) ((Polynomial.X ^ 2 - 1) * derivative (derivative (p + q)) + 2 * Polynomial.X * derivative (p + q))) 0
    | add p q a b => exact (a.add b).eq (fun w => by simp; ring) (by simp)
    | monomial n c =>
      --> n : ℕ;  c : ℝ
      --> ⊢ HI nS (fun w => … * Polynomial.eval (inner ℝ ↑w ↑y) ((Polynomial.monomial n) c) - (ev ↑w) P * Polynomial.eval (inner ℝ ↑w ↑y) ((Polynomial.X ^ 2 - 1) * derivative (derivative ((Polynomial.monomial n) c)) + 2 * Polynomial.X * derivative ((Polynomial.monomial n) c))) 0
      refine ((((hiP _).cmul _).sub ((hiP _).sub (hiP _))).cmul c).eq (fun w => ?_) (by rw [sub_eq_zero.2 (green h ((Hm.lin y).pow n)),mul_zero])
      --> w : ↑Sp
      --> ⊢ … = c * ((↑d * (↑d + 1) - ↑↑n * (↑↑n + 1)) * (ev ↑w) (P * lin ↑y ^ n) - ((ev ↑w) (lap P * lin ↑y ^ n) - (ev ↑w) (lap (lin ↑y ^ n) * P)))
      have a (i) : pderiv i (lin y) = .C (y.1 i) := by simp [lin,Pi.single_apply,MvPolynomial.smul_eq_C_mul]
      have b := nsq y.1
      --> b : (↑y).ofLp 0 ^ 2 + (↑y).ofLp 1 ^ 2 + (↑y).ofLp 2 ^ 2 = ‖↑y‖ ^ 2
      have e : ev w.1 (lap (lin y^n)) = n*(n-1:ℕ)*inner ℝ w.1 y.1^(n-1-1) := by
        simp [lap,a,Fin.sum_univ_three] at b ⊢; /-> b : (↑y).ofLp 0 ^ 2 + (↑y).ofLp 1 ^ 2 + (↑y).ofLp 2 ^ 2 = 1  ⊢ ↑n * ((↑y).ofLp 0 * (↑(n - 1) * (inner ℝ ↑w ↑y ^ (n - 1 - 1) * (↑y).ofLp 0))) + ↑n * ((↑y).ofLp 1 * (↑(n - 1) * (inner ℝ ↑w ↑y ^ (n - 1 - 1) * (↑y).ofLp 1))) + ↑n * ((↑y).ofLp 2 * (↑(n - 1) * (inner ℝ ↑w ↑y ^ (n - 1 - 1) * (↑y).ofLp 2))) = … -/ linear_combination n*(n-1:ℕ)*inner ℝ w.1 y.1^(n-1-1)*b
      simp only [map_mul,e,Polynomial.derivative_monomial]
      --> ⊢ … - (ev ↑w) P * Polynomial.eval (inner ℝ ↑w ↑y) ((Polynomial.X ^ 2 - 1) * (Polynomial.monomial (n - 1 - 1)) (c * ↑n * ↑(n - 1)) + 2 * Polynomial.X * (Polynomial.monomial (n - 1)) (c * ↑n)) = c * ((↑d * (↑d + 1) - ↑↑n * (↑↑n + 1)) * ((ev ↑w) P * (ev ↑w) (lin ↑y ^ n)) - ((ev ↑w) (lap P) * (ev ↑w) (lin ↑y ^ n) - ↑n * ↑(n - 1) * inner ℝ ↑w ↑y ^ (n - 1 - 1) * (ev ↑w) P))
      rcases n with _|_|n <;> simp <;> ring
  have a := (((hiL (f := fun w => ev w.1 P) (by fun_prop) y k).cmul ((d-k)*(d+k+1))).sub (hiL (f := fun w => ev w.1 (lap P)) (by fun_prop) y k)).2.symm.trans ((this (Lg k)).eq (fun w => by rw [Lg_ode]; simp [lg]; ring) rfl).2
  --> a : (↑d - ↑k) * (↑d + ↑k + 1) * Lm (fun w => (ev ↑w) P) y k - Lm (fun w => (ev ↑w) (lap P)) y k = 0
  rw [ih,sub_zero] at a
  --> a : (↑d - ↑k) * (↑d + ↑k + 1) * Lm (fun w => (ev ↑w) P) y k = 0
  exact (mul_eq_zero.1 a).resolve_left (by norm_cast; /-> ⊢ ¬(d - ↑k) * (d + ↑k + 1) = 0 -/ apply mul_ne_zero <;> omega)
termination_by (d+2).toNat
decreasing_by omega
end
lemma insq (w y : Sp) : inner ℝ w.1 y.1^2 ≤ 1 := by simpa using abs_real_inner_le_norm w.1 y.1
lemma Lm_gen {f} (c : Continuous f) (y : Sp) (n) (z : ∀ k, n ≤ k → Lm f y k = 0) {h : ℝ} (h0 : 0 ≤ h) (h1 : h < 1) :
    ∫ w, f w*(1/√(1-2*h*inner ℝ w.1 y.1+h^2)) ∂nS = ∑ k ∈ range n, h^k*Lm f y k := by
  refine HasSum.unique (hasSum_integral_of_dominated_convergence (fun k w => |f w| *h^k) (fun k => Continuous.aestronglyMeasurable (by fun_prop)) (fun k => .of_forall fun w => ?_) (.of_forall fun w => (summable_geometric_of_lt_one h0 h1).mul_left _) (by simp only [tsum_mul_left]; exact (hiS).1) (.of_forall fun w => (lg_gen (insq w y) h0 h1).mul_left (f w))) ?_
  --> k : ℕ;  w : ↑Sp  ⊢ ‖f w * (h ^ k * lg k (inner ℝ ↑w ↑y))‖ ≤ |f w| * h ^ k
  · simp [abs_of_nonneg h0]; grw [lg_bd (insq w y)]; /-> ⊢ |f w| * (h ^ k * 1) ≤ |f w| * h ^ k -/ simp
  --> ⊢ HasSum (fun n => ∫ (a : ↑Sp), f a * (h ^ n * lg n (inner ℝ ↑a ↑y)) ∂nS) (∑ k ∈ range n, h ^ k * Lm f y k)
  · simp only [mul_left_comm (f _),integral_const_mul]
    --> ⊢ HasSum (fun n => h ^ n * ∫ (a : ↑Sp), f a * lg n (inner ℝ ↑a ↑y) ∂nS) (∑ k ∈ range n, h ^ k * Lm f y k)
    exact hasSum_sum_of_ne_finset_zero (f := fun k => h^k*Lm f y k) fun k hk => by simp [z k (by simpa using hk)]
def K1 (v k : ℕ) (a b : ℝ) := if b < a then b^k/a^(k+1)*(if v = 0 then 1 else b^2/(2*k+3)-a^2/(2*k-1)) else 0
lemma kern {f} (c : Continuous f) (y : Sp) (z : ∀ k, 15 ≤ k → Lm f y k = 0) (v) {a b : ℝ} (ha : 0 < a) (hb : 0 < b) (ab : a ≠ b) :
    ∫ w, f w*kn v √(a^2+b^2-2*(a*b)*inner ℝ w.1 y.1) ∂nS = ∑ k ∈ range 15, (K1 v k a b+K1 v k b a)*Lm f y k := by
  wlog l : b < a generalizing a b
  --> this : ∀ {a b : ℝ}, 0 < a → 0 < b → a ≠ b → b < a → ∫ (w : ↑Sp), f w * kn v √(a ^ 2 + b ^ 2 - 2 * (a * b) * inner ℝ ↑w ↑y) ∂nS = ∑ k ∈ range 15, (K1 v k a b + K1 v k b a) * Lm f y k
  --> l : ¬b < a
  · simpa only [add_comm,mul_comm b a] using this hb ha ab.symm (by grind)
  --> l : b < a
  simp only [K1,l,l.not_gt,if_true,if_false,add_zero]
  --> ⊢ … = ∑ x ∈ range 15, (b ^ x / a ^ (x + 1) * if v = 0 then 1 else b ^ 2 / (2 * ↑x + 3) - a ^ 2 / (2 * ↑x - 1)) * Lm f y x
  obtain ⟨h,rfl⟩ : ∃ h, b = a*h := ⟨b/a,by field_simp⟩
  --> ⊢ ∫ (w : ↑Sp), f w * kn v √(a ^ 2 + (a * h) ^ 2 - 2 * (a * (a * h)) * inner ℝ ↑w ↑y) ∂nS = ∑ x ∈ range 15, ((a * h) ^ x / a ^ (x + 1) * if v = 0 then 1 else (a * h) ^ 2 / (2 * ↑x + 3) - a ^ 2 / (2 * ↑x - 1)) * Lm f y x
  have h0 : 0 ≤ h := by nlinarith
  have h1 : h < 1 := by nlinarith
  have e (t) : √(a^2+(a*h)^2-2*(a*(a*h))*t) = a*√(1-2*h*t+h^2) := by
    rw [show a^2+(a*h)^2-2*(a*(a*h))*t = a^2*(1-2*h*t+h^2) by ring,Real.sqrt_mul (sq_nonneg a),Real.sqrt_sq ha.le]
  have e2 (k : ℕ) : (a*h)^k/a^(k+1) = h^k/a := by rw [mul_pow]; field_simp; /-> ⊢ a ^ k * h ^ k * a = h ^ k * a ^ (k + 1) -/ ring
  simp only [e,e2,kn]; split_ifs
  --> h✝ : v = 0
  --> ⊢ ∫ (w : ↑Sp), f w * (1 / (a * √(1 - 2 * h * inner ℝ ↑w ↑y + h ^ 2))) ∂nS = ∑ x ∈ range 15, h ^ x / a * 1 * Lm f y x
  · have := congrArg (a⁻¹*·) (Lm_gen c y 15 z h0 h1)
    --> this : a⁻¹ * ∫ (w : ↑Sp), f w * (1 / √(1 - 2 * h * inner ℝ ↑w ↑y + h ^ 2)) ∂nS = a⁻¹ * ∑ k ∈ range 15, h ^ k * Lm f y k
    simp only [← integral_const_mul,mul_sum] at this
    --> this : ∫ (a_1 : ↑Sp), a⁻¹ * (f a_1 * (1 / √(1 - 2 * h * inner ℝ ↑a_1 ↑y + h ^ 2))) ∂nS = ∑ i ∈ range 15, a⁻¹ * (h ^ i * Lm f y i)
    exact (integral_congr_ae (.of_forall fun w => by ring)).trans (this.trans (sum_congr rfl fun _ _ => by ring))
  --> h✝ : ¬v = 0
  --> ⊢ ∫ (w : ↑Sp), f w * (a * √(1 - 2 * h * inner ℝ ↑w ↑y + h ^ 2)) ∂nS = ∑ x ∈ range 15, h ^ x / a * ((a * h) ^ 2 / (2 * ↑x + 3) - a ^ 2 / (2 * ↑x - 1)) * Lm f y x
  · have r (k) : Lm (fun w => f w*(a*(1-2*h*inner ℝ w.1 y.1+h^2))) y k = a*((1+h^2)*Lm f y k-2*h/(2*k+1)*((k+1)*Lm f y (k+1)+k*Lm f y (k-1))) :=
      (((((hiL c y _).cmul _).sub ((((hiL c y _).cmul _).add ((hiL c y _).cmul _)).cmul _)).cmul a).eq (fun w => by
        --> k : ℕ;  w : ↑Sp
        --> ⊢ (fun w => f w * (a * (1 - 2 * h * inner ℝ ↑w ↑y + h ^ 2))) w * lg k (inner ℝ ↑w ↑y) = a * ((1 + h ^ 2) * (f w * lg k (inner ℝ ↑w ↑y)) - 2 * h / (2 * ↑k + 1) * ((↑k + 1) * (f w * lg (k + 1) (inner ℝ ↑w ↑y)) + ↑k * (f w * lg (k - 1) (inner ℝ ↑w ↑y))))
        rw [mul_left_comm (k+1:ℝ),lg_rec]; field_simp; ring) rfl).2
    have := Lm_gen (f := fun w => f w*(a*(1-2*h*inner ℝ w.1 y.1+h^2))) (by fun_prop) y 16 (fun k hk => by rw [r,z k,z (k+1),z (k-1)]; simp; all_goals omega) h0 h1
    --> this : ∫ (w : ↑Sp), f w * (a * (1 - 2 * h * inner ℝ ↑w ↑y + h ^ 2)) * (1 / √(1 - 2 * h * inner ℝ ↑w ↑y + h ^ 2)) ∂nS = ∑ k ∈ range 16, h ^ k * Lm (fun w => f w * (a * (1 - 2 * h * inner ℝ ↑w ↑y + h ^ 2))) y k
    simp only [r] at this
    --> this : … = ∑ x ∈ range 16, h ^ x * (a * ((1 + h ^ 2) * Lm f y x - 2 * h / (2 * ↑x + 1) * ((↑x + 1) * Lm f y (x + 1) + ↑x * Lm f y (x - 1))))
    simp only [mul_one_div,mul_div_assoc,Real.div_sqrt] at this
    --> this : ∫ (w : ↑Sp), f w * (a * …) ∂nS = ∑ x ∈ range 16, h ^ x * (a * ((1 + h ^ 2) * Lm f y x - 2 * (h / (2 * ↑x + 1)) * …))
    rw [this]; norm_num [sum_range_succ,z]; field_simp; ring
def Rm (m : ℕ) : ℝ := m.factorial/52^(m+1)
def II : ℕ → ℕ → ℝ
  | 0, n => Rm n/2^(n+1)/52
  | m+1, n => (Rm (m+1+n)/2^(m+1+n+1)+(m+1)*II m n)/52
def er (m : ℕ) (r : ℝ) := r^m*Real.exp (-52*r)
lemma hier (m) : HI mR (er m) (Rm m) := hiR m (by norm_num)
lemma hiII (m n) : HI (mR.prod mR) (fun p => if p.2 < p.1 then er m p.1*er n p.2 else 0) (II m n) := by
  have i : Integrable (fun p : ℝ×ℝ => if p.2 < p.1 then er m p.1*er n p.2 else 0) (mR.prod mR) :=
    ((hier m).1.mul_prod (hier n).1).indicator (measurableSet_lt measurable_snd measurable_fst)
  refine ⟨i,?_⟩
  --> ⊢ ∫ (x : ℝ × ℝ), (fun p => if p.2 < p.1 then er m p.1 * er n p.2 else 0) x ∂mR.prod mR = II m n
  have T (m : ℕ) {s : ℝ} (hs : 0 < s) : ∫ r in Ioi s, er m r = (er m s+m*∫ r in Ioi s, er (m-1) r)/52 := by
    have j (m) : IntegrableOn (er m) (Ioi s) := IntegrableOn.mono_set (hier m).1 (Set.Ioi_subset_Ioi hs.le)
    have k := ((hi (j (m-1))).cmul m).sub ((hi (j m)).cmul 52)
    --> k : HI (volume.restrict (Set.Ioi s)) (fun x => ↑m * er (m - 1) x - 52 * er m x) ((↑m * ∫ (x : ℝ) in Set.Ioi s, er (m - 1) x) - 52 * ∫ (x : ℝ) in Set.Ioi s, er m x)
    have d (r) : HasDerivAt (er m) (m*er (m-1) r-52*er m r) r := ((hasDerivAt_pow m r).fun_mul ((hasDerivAt_id' r).const_mul (-52)).exp).congr_deriv (by unfold er; /-> r : ℝ  ⊢ ↑m * r ^ (m - 1) * Real.exp (-52 * r) + r ^ m * (Real.exp (-52 * r) * (-52 * 1)) = ↑m * (r ^ (m - 1) * Real.exp (-52 * r)) - 52 * (r ^ m * Real.exp (-52 * r)) -/ ring)
    have := integral_Ioi_of_hasDerivAt_of_tendsto' (fun r _ => d r) k.1 (tendsto_zero_of_hasDerivAt_of_integrableOn_Ioi (fun r _ => d r) k.1 (j m))
    --> this : ∫ (x : ℝ) in Set.Ioi s, ↑m * er (m - 1) x - 52 * er m x = 0 - er m s
    linarith [k.2]
  have E (m) : HI mR (fun r => er m r*er n r) (Rm (m+n)/2^(m+n+1)) := (hiR (m+n) (a := 52*2) (by norm_num)).eq (fun r => by
    --> i : Integrable (fun p => if p.2 < p.1 then er m✝ p.1 * er n p.2 else 0) (mR.prod mR);  r : ℝ
    --> ⊢ er m r * er n r = r ^ (m + n) * Real.exp (-(52 * 2) * r)
    rw [er,er,mul_mul_mul_comm,← Real.exp_add]; ring_nf) (by rw [Rm,mul_pow,div_div])
  have this (m : ℕ) : HI mR (fun s => (∫ r in Ioi s, er m r)*er n s) (II m n) := by
    clear i
    induction m with
    --> ⊢ HI mR (fun s => (∫ (r : ℝ) in Set.Ioi s, er 0 r) * er n s) (II 0 n)
    | zero => exact ((E 0).cmul (1/52)).ae (aeR.mono fun s hs => by rw [T _ hs]; simp; ring) (by simp [II]; /-> ⊢ Rm n / 2 ^ (n + 1) / 52 = 52⁻¹ * (Rm n / 2 ^ (n + 1)) -/ ring)
    --> ih : HI mR (fun s => (∫ (r : ℝ) in Set.Ioi s, er m r) * er n s) (II m n)
    --> ⊢ HI mR (fun s => (∫ (r : ℝ) in Set.Ioi s, er (m + 1) r) * er n s) (II (m + 1) n)
    | succ m ih => exact (((E (m+1)).add (ih.cmul (m+1))).cmul (1/52)).ae (aeR.mono fun s hs => by rw [T _ hs]; simp; ring) (by rw [II]; /-> ⊢ (Rm (m + 1 + n) / 2 ^ (m + 1 + n + 1) + (↑m + 1) * II m n) / 52 = 1 / 52 * (Rm (m + 1 + n) / 2 ^ (m + 1 + n + 1) + (↑m + 1) * II m n) -/ ring)
  rw [integral_prod_symm _ i,← (this m).2]
  --> ⊢ ∫ (y : ℝ), ∫ (x : ℝ), if (x, y).2 < (x, y).1 then er m (x, y).1 * er n (x, y).2 else 0 ∂mR ∂mR = ∫ (x : ℝ), (fun s => (∫ (r : ℝ) in Set.Ioi s, er m r) * er n s) x ∂mR
  refine integral_congr_ae (aeR.mono fun s hs => ?_)
  --> s : ℝ;  hs : 0 < s  ⊢ (fun y => …) s = … s
  show ∫ r, (Ioi s).indicator (fun r => er m r*er n s) r ∂mR = _
  --> ⊢ ∫ (r : ℝ), (Set.Ioi s).indicator (fun r => er m r * er n s) r ∂mR = …
  rw [setIntegral_indicator measurableSet_Ioi,Set.Ioi_inter_Ioi,max_eq_right hs.le,integral_mul_const]
def k1' (v k p q : ℕ) := if v = 0 then II (p-k-1) (q+k) else II (p-k-1) (q+k+2)/(2*k+3)-II (p-k+1) (q+k)/(2*k-1)
def KK (v k p q : ℕ) := k1' v k p q+k1' v k q p
lemma hiK (v) {k p q} (hp : k < p) (hq : k < q) : HI (mR.prod mR) (fun x => er p x.1*(er q x.2*(K1 v k x.1 x.2+K1 v k x.2 x.1))) (KK v k p q) := by
  have a {p} (hp : k < p) (q) : HI (mR.prod mR) (fun x => er p x.1*er q x.2*K1 v k x.1 x.2) (k1' v k p q) := by
    obtain ⟨m,rfl⟩ := Nat.exists_eq_add_of_lt hp
    --> m : ℕ;  hp : k < k + m + 1
    --> ⊢ HI (mR.prod mR) (fun x => er (k + m + 1) x.1 * er q x.2 * K1 v k x.1 x.2) (k1' v k (k + m + 1) q)
    have ae := (Measure.quasiMeasurePreserving_fst (ν := mR)).ae aeR
    --> ae : ∀ᵐ (x : ℝ × ℝ) ∂mR.prod mR, 0 < x.1
    simp only [k1',K1,show k+m+1-k = m+1 by omega,Nat.add_sub_cancel]; split_ifs
    --> h✝ : v = 0
    --> ⊢ HI (mR.prod mR) (fun x => er (k + m + 1) x.1 * er q x.2 * if x.2 < x.1 then x.2 ^ k / x.1 ^ (k + 1) * 1 else 0) (II m (q + k))
    · exact (hiII _ _).ae (ae.mono fun x hx => by unfold er; split_ifs; field_simp; ring; simp) rfl
    --> h✝ : ¬v = 0
    --> ⊢ HI (mR.prod mR) (fun x => er (k + m + 1) x.1 * er q x.2 * if x.2 < x.1 then x.2 ^ k / x.1 ^ (k + 1) * (x.2 ^ 2 / (2 * ↑k + 3) - x.1 ^ 2 / (2 * ↑k - 1)) else 0) (II m (q + k + 2) / (2 * ↑k + 3) - II (m + 1 + 1) (q + k) / (2 * ↑k - 1))
    · exact (((hiII m (q+k+2)).cmul (2*k+3:ℝ)⁻¹).sub ((hiII (m+1+1) (q+k)).cmul (2*k-1:ℝ)⁻¹)).ae (ae.mono fun x hx => by unfold er; split_ifs; field_simp; ring; simp) (by ring)
  exact ((a hp q).add ((a hq p).mp (e := MeasurableEquiv.prodComm) Measure.measurePreserving_swap)).eq (fun x => by simp [MeasurableEquiv.prodComm]; ring) rfl
def Mo (a b c : ℕ) : Po := monomial (ix a b c) 1
@[simp] lemma ev_Mo (x a b c) : ev x (Mo a b c) = x 0^a*x 1^b*x 2^c := by simp [Mo,ev_mon]
def Ang (k : ℕ) (P R : Po) := ∑ d ∈ range (k+1), (Lg k).coeff d*∑ i ∈ range (d+1), ∑ j ∈ range (d-i+1), SP (P*Mo i j (d-i-j))*SP (R*Mo i j (d-i-j))*(d.choose i*(d-i).choose j)
lemma Ang_comm (k P R) : Ang k P R = Ang k R P := by simp only [Ang,mul_comm (SP (P*_))]
lemma hiAng (k P R) : HI nS (fun y => ev y.1 P*Lm (fun w => ev w.1 R) y k) (Ang k P R) := by
  have a (P) (c : ℕ → ℕ → ℕ → ℝ) := HI.sum (range (k+1)) fun d _ => HI.sum (range (d+1)) fun i _ => HI.sum (range (d-i+1)) fun j _ => (hiP (P*Mo i j (d-i-j))).cmul ((Lg k).coeff d*(d.choose i*(d-i).choose j)*c i j (d-i-j))
  refine (a P fun i j l => SP (R*Mo i j l)).eq (fun y => ?_) (by simp only [Ang,mul_sum]; congr! 3; /-> a✝² : x✝² ∈ range (k + 1);  a✝¹ : x✝¹ ∈ range (x✝² + 1);  a✝ : x✝ ∈ range (x✝² - x✝¹ + 1)  ⊢ (Lg k).coeff x✝² * (SP (P * Mo x✝¹ x✝ (x✝² - x✝¹ - x✝)) * SP (R * Mo x✝¹ x✝ (x✝² - x✝¹ - x✝)) * (↑(x✝².choose x✝¹) * ↑((x✝² - x✝¹).choose x✝))) = (Lg k).coeff x✝² * (↑(x✝².choose x✝¹) * ↑((x✝² - x✝¹).choose x✝)) * SP (R * Mo x✝¹ x✝ (x✝² - x✝¹ - x✝)) * SP (P * Mo x✝¹ x✝ (x✝² - x✝¹ - x✝)) -/ ring)
  --> y : ↑Sp
  --> ⊢ … = ∑ i ∈ range (k + 1), ∑ i_1 ∈ range (i + 1), ∑ i_2 ∈ range (i - i_1 + 1), (Lg k).coeff i * (↑(i.choose i_1) * ↑((i - i_1).choose i_2)) * SP (R * Mo i_1 i_2 (i - i_1 - i_2)) * (ev ↑y) (P * Mo i_1 i_2 (i - i_1 - i_2))
  rw [Lm,← integral_const_mul]
  --> ⊢ ∫ (a : ↑Sp), (ev ↑y) P * ((ev ↑a) R * lg k (inner ℝ ↑a ↑y)) ∂nS = …
  refine ((a R fun i j l => ev y.1 (P*Mo i j l)).eq (fun w => ?_) (by congr! 3; ring)).2
  --> w : ↑Sp
  --> ⊢ (ev ↑y) P * ((ev ↑w) R * lg k (inner ℝ ↑w ↑y)) = ∑ i ∈ range (k + 1), ∑ i_1 ∈ range (i + 1), ∑ i_2 ∈ range (i - i_1 + 1), … * … * (ev ↑w) (R * Mo i_1 i_2 (i - i_1 - i_2))
  rw [lg,Polynomial.eval_eq_sum_range' (Nat.lt_succ_of_le (Polynomial.natDegree_le_iff_coeff_eq_zero.2 (Lg_deg k))),inn3,add_assoc]
  --> ⊢ (ev ↑y) P * ((ev ↑w) R * ∑ i ∈ range k.succ, (Lg k).coeff i * ((↑w).ofLp 0 * (↑y).ofLp 0 + ((↑w).ofLp 1 * (↑y).ofLp 1 + (↑w).ofLp 2 * (↑y).ofLp 2)) ^ i) = …
  simp only [add_pow,mul_sum,sum_mul,Nat.succ_eq_add_one]
  --> ⊢ ∑ x ∈ range (k + 1), ∑ x_1 ∈ range (x + 1), ∑ i ∈ range (x - x_1 + 1), (ev ↑y) P * ((ev ↑w) R * ((Lg k).coeff x * (((↑w).ofLp 0 * (↑y).ofLp 0) ^ x_1 * (((↑w).ofLp 1 * (↑y).ofLp 1) ^ i * ((↑w).ofLp 2 * (↑y).ofLp 2) ^ (x - x_1 - i) * ↑((x - x_1).choose i)) * ↑(x.choose x_1)))) = …
  refine sum_congr rfl fun _ _ => sum_congr rfl fun _ _ => sum_congr rfl fun _ _ => ?_
  --> x✝⁴ : x✝⁵ ∈ range (k + 1);  x✝² : x✝³ ∈ range (x✝⁵ + 1);  x✝ : x✝¹ ∈ range (x✝⁵ - x✝³ + 1)
  --> ⊢ (ev ↑y) P * ((ev ↑w) R * ((Lg k).coeff x✝⁵ * (((↑w).ofLp 0 * (↑y).ofLp 0) ^ x✝³ * (((↑w).ofLp 1 * (↑y).ofLp 1) ^ x✝¹ * ((↑w).ofLp 2 * (↑y).ofLp 2) ^ (x✝⁵ - x✝³ - x✝¹) * ↑((x✝⁵ - x✝³).choose x✝¹)) * ↑(x✝⁵.choose x✝³)))) = (Lg k).coeff x✝⁵ * (↑(x✝⁵.choose x✝³) * ↑((x✝⁵ - x✝³).choose x✝¹)) * (ev ↑y) (P * Mo x✝³ x✝¹ (x✝⁵ - x✝³ - x✝¹)) * (ev ↑w) (R * Mo x✝³ x✝¹ (x✝⁵ - x✝³ - x✝¹))
  simp; /-> ⊢ … = … * ((ev ↑y) P * ((↑y).ofLp 0 ^ x✝³ * (↑y).ofLp 1 ^ x✝¹ * (↑y).ofLp 2 ^ (x✝⁵ - x✝³ - x✝¹))) * ((ev ↑w) R * ((↑w).ofLp 0 ^ x✝³ * (↑w).ofLp 1 ^ x✝¹ * (↑w).ofLp 2 ^ (x✝⁵ - x✝³ - x✝¹))) -/ ring
lemma Ang_zero {P : Po} {d : ℤ} (h : Hm P d) {k : ℕ} (hk : d < k) (R) : Ang k P R = 0 := by
  simp [Ang_comm k P,← (hiAng k R P).2,Lm_zero h _ hk]
theorem C2_At {P R : Po} {d m : ℕ} (h : Hm P d) (g : Hm R m) (hm : m < 15) (v) (i j : ℕ) :
    C2 v (At 52 i P) (At 52 j R) = c0^2*∑ k ∈ range 15, Ang k P R*KK v k (i+(d+2)) (j+(m+2)) := by
  have dP := At_dec (z := 52) (by norm_num) h i
  --> dP : Dec (At 52 (↑i) P)
  have dR := At_dec (z := 52) (by norm_num) g j
  --> dR : Dec (At 52 (↑j) R)
  have I := dP.k2 dR v
  --> I : Integrable (fun p => At 52 (↑i) P p.1 * At 52 (↑j) R p.2 * kn v ‖p.1 - p.2‖) (volume.prod volume)
  have J (x : Space) : Integrable fun y => At 52 j R y*kn v ‖x-y‖ := by
    obtain ⟨C,a,hC,ha,b⟩ := dR.b
    --> C a : ℝ;  hC : 0 ≤ C;  ha : 0 < a;  b : ∀ x ∈ U, |At 52 (↑j) R x| ≤ C * Real.exp (-a * ‖x‖)
    have : Integrable fun y : Space => Real.exp (-a*‖y‖)*kn v ‖y‖ := by
      unfold kn; split_ifs
      --> h✝ : v = 0  ⊢ Integrable (fun y => Real.exp (-a * ‖y‖) * (1 / ‖y‖)) volume
      · simpa only [mul_one_div] using (Dec.exp ha).s1
      --> h✝ : ¬v = 0  ⊢ Integrable (fun y => Real.exp (-a * ‖y‖) * ‖y‖) volume
      · simpa only [mul_comm] using ((Tm.pow (u := fun x : Space => ‖x‖) (by fun_prop) 1 1 (by simp)).dec (Dec.exp ha)).int
    refine ((this.comp_sub_left x).abs.const_mul (C*Real.exp (a*‖x‖))).mono' (dR.m.mul (Measurable.aestronglyMeasurable (by unfold kn; split_ifs <;> fun_prop))) (HasU.ae.mono fun y hy => ?_)
    --> y : Space;  hy : y ∈ U
    --> ⊢ ‖At 52 (↑j) R y * kn v ‖x - y‖‖ ≤ C * Real.exp (a * ‖x‖) * |Real.exp (-a * ‖x - y‖) * kn v ‖x - y‖|
    grw [Real.norm_eq_abs,abs_mul,abs_mul,b y hy,Real.abs_exp,← mul_assoc,mul_assoc C (Real.exp (a*_)),← Real.exp_add]
    --> ⊢ C * Real.exp (-a * ‖y‖) * |kn v ‖x - y‖| ≤ C * Real.exp (a * ‖x‖ + -a * ‖x - y‖) * |kn v ‖x - y‖|
    gcongr; /-> ⊢ -a * ‖y‖ ≤ a * ‖x‖ + -a * ‖x - y‖ -/ nlinarith [norm_sub_le x y]
  have K (k) (_ : k ∈ range 15) : HI mR (fun r => Ang k P R*(er (i+(d+2)) r*∫ s, er (j+(m+2)) s*(K1 v k r s+K1 v k s r) ∂mR)) (Ang k P R*KK v k (i+(d+2)) (j+(m+2))) := by
    by_cases a : d < k
    --> a : d < k
    · simp [Ang_zero h (k := k) (by omega),HI]
    --> a : ¬d < k
    by_cases b : m < k
    --> b : m < k
    · simp [Ang_comm k P,Ang_zero g (k := k) (by omega),HI]
    --> b : ¬m < k
    have := hiK v (k := k) (p := i+(d+2)) (q := j+(m+2)) (by omega) (by omega)
    --> this : HI (mR.prod mR) (fun x => er (i + (d + 2)) x.1 * (er (j + (m + 2)) x.2 * (K1 v k x.1 x.2 + K1 v k x.2 x.1))) (KK v k (i + (d + 2)) (j + (m + 2)))
    exact ((hi this.1.integral_prod_left).eq (by simp [integral_const_mul]) (by rw [← this.2,integral_prod _ this.1])).cmul _
  rw [C2,integral_prod _ I,polar I.integral_prod_left,sq,mul_assoc,← ((HI.sum _ K).cmul c0).2]
  --> ⊢ c0 * ∫ (r : ℝ) in Set.Ioi 0, r ^ 2 * ∫ (w : ↑Sp), ∫ (y : Space), At 52 (↑i) P (r • ↑w, y).1 * At 52 (↑j) R (r • ↑w, y).2 * kn v ‖(r • ↑w, y).1 - (r • ↑w, y).2‖ ∂nS = c0 * ∫ (x : ℝ), (fun x => c0 * ∑ i_1 ∈ range 15, Ang i_1 P R * (er (i + (d + 2)) x * ∫ (s : ℝ), er (j + (m + 2)) s * (K1 v i_1 x s + K1 v i_1 s x) ∂mR)) x ∂mR
  congr 1; apply integral_congr_ae
  --> ⊢ (fun a => a ^ 2 * ∫ (w : ↑Sp), ∫ (y : Space), At 52 (↑i) P (a • ↑w, y).1 * At 52 (↑j) R (a • ↑w, y).2 * kn v ‖(a • ↑w, y).1 - (a • ↑w, y).2‖ ∂nS) =ᵐ[volume.restrict (Set.Ioi 0)] fun x => …
  have A := (eventually_all_finset (range (m+1))).2 fun k hk => (hiK v (k := k) (p := m+1) (q := j+(m+2)) (by grind) (by grind)).1.prod_right_ae
  --> A : ∀ᵐ (x : ℝ) ∂mR, ∀ i ∈ range (m + 1), Integrable (fun y => er (m + 1) (x, y).1 * (er (j + (m + 2)) (x, y).2 * (K1 v i (x, y).1 (x, y).2 + K1 v i (x, y).2 (x, y).1))) mR
  filter_upwards [aeR,A] with r hr A
  --> r : ℝ;  hr : 0 < r
  --> A : ∀ i ∈ range (m + 1), Integrable (fun y => er (m + 1) r * (er (j + (m + 2)) y * (K1 v i r y + K1 v i y r))) mR
  --> ⊢ r ^ 2 * ∫ (w : ↑Sp), ∫ (y : Space), At 52 (↑i) P (r • ↑w) * At 52 (↑j) R y * kn v ‖r • ↑w - y‖ ∂nS = c0 * ∑ i_1 ∈ range 15, Ang i_1 P R * (er (i + (d + 2)) r * ∫ (s : ℝ), er (j + (m + 2)) s * (K1 v i_1 r s + K1 v i_1 s r) ∂mR)
  have B (y : Sp) : ∫ x, At 52 j R x*kn v ‖r•y.1-x‖ = c0*∑ k ∈ range 15, Lm (fun w => ev w.1 R) y k*∫ s, er (j+(m+2)) s*(K1 v k r s+K1 v k s r) ∂mR := by
    rw [polar (J _)]; congr 1
    --> ⊢ ∫ (r_1 : ℝ) in Set.Ioi 0, r_1 ^ 2 * ∫ (w : ↑Sp), At 52 (↑j) R (r_1 • ↑w) * kn v ‖r • ↑y - r_1 • ↑w‖ ∂nS = …
    refine ((HI.sum (μ := mR) _ (p := fun k s => Lm (fun w => ev w.1 R) y k*(er (j+(m+2)) s*(K1 v k r s+K1 v k s r))) fun k _ => ?_).ae ?_ rfl).2
    --> k : ℕ;  x✝ : k ∈ range 15
    --> ⊢ HI mR (fun s => Lm (fun w => (ev ↑w) R) y k * (er (j + (m + 2)) s * (K1 v k r s + K1 v k s r))) (Lm (fun w => (ev ↑w) R) y k * …)
    · by_cases b : m < k
      --> b : m < k
      · simp [Lm_zero g y (k := k) (by omega),HI]
      --> b : ¬m < k
      exact (hi ((integrable_const_mul_iff (Ne.isUnit (by unfold er; positivity)) _).1 (A k (by grind)))).cmul _
    --> ⊢ ∀ᵐ (x : ℝ) ∂mR, x ^ 2 * ∫ (w : ↑Sp), At 52 (↑j) R (x • ↑w) * kn v ‖r • ↑y - x • ↑w‖ ∂nS = ∑ i ∈ range 15, Lm (fun w => (ev ↑w) R) y i * (er (j + (m + 2)) x * (K1 v i r x + K1 v i x r))
    filter_upwards [aeR,Measure.ae_ne mR r] with s hs ne
    --> s : ℝ;  hs : 0 < s;  ne : s ≠ r
    --> ⊢ s ^ 2 * ∫ (w : ↑Sp), At 52 (↑j) R (s • ↑w) * kn v ‖r • ↑y - s • ↑w‖ ∂nS = ∑ i ∈ range 15, Lm (fun w => (ev ↑w) R) y i * (er (j + (m + 2)) s * (K1 v i r s + K1 v i s r))
    have := congrArg (er (j+(m+2)) s*·) (kern (f := fun w => ev w.1 R) (by fun_prop) y (fun k hk => Lm_zero g y (by omega)) v hr hs ne.symm)
    --> this : er (j + (m + 2)) s * ∫ (w : ↑Sp), (ev ↑w) R * kn v √(r ^ 2 + s ^ 2 - 2 * (r * s) * inner ℝ ↑w ↑y) ∂nS = er (j + (m + 2)) s * ∑ k ∈ range 15, (K1 v k r s + K1 v k s r) * Lm (fun w => (ev ↑w) R) y k
    simp only [← integral_const_mul,mul_sum] at this ⊢
    --> this : ∫ (a : ↑Sp), er (j + (m + 2)) s * ((ev ↑a) R * kn v √(r ^ 2 + s ^ 2 - 2 * (r * s) * inner ℝ ↑a ↑y)) ∂nS = ∑ i ∈ range 15, er (j + (m + 2)) s * ((K1 v i r s + K1 v i s r) * Lm (fun w => (ev ↑w) R) y i)
    --> ⊢ ∫ (a : ↑Sp), s ^ 2 * (At 52 (↑j) R (s • ↑a) * kn v ‖r • ↑y - s • ↑a‖) ∂nS = …
    convert! this using 2
    --> ⊢ (fun a => …) = fun a => er (j + (m + 2)) s * ((ev ↑a) R * kn v √(r ^ 2 + s ^ 2 - 2 * (r * s) * inner ℝ ↑a ↑y))
    · funext w
      --> w : ↑Sp
      --> ⊢ s ^ 2 * (At 52 (↑j) R (s • ↑w) * kn v ‖r • ↑y - s • ↑w‖) = er (j + (m + 2)) s * ((ev ↑w) R * kn v √(r ^ 2 + s ^ 2 - 2 * (r * s) * inner ℝ ↑w ↑y))
      rw [At_pol g _ _ hs,← Real.sqrt_sq (norm_nonneg (_-_)),norm_sub_sq_real,nsm hr,nsm hs,real_inner_smul_left,real_inner_smul_right,real_inner_comm]
      --> ⊢ s ^ 2 * (s ^ ↑j * s ^ ↑m * Real.exp (-52 * s) * (ev ↑w) R * kn v √(r ^ 2 - 2 * (r * (s * inner ℝ ↑w ↑y)) + s ^ 2)) = …
      simp only [er,zpow_natCast]; /-> ⊢ s ^ 2 * (s ^ j * s ^ m * Real.exp (-52 * s) * (ev ↑w) R * …) = s ^ (j + (m + 2)) * Real.exp (-52 * s) * … -/ ring_nf
    --> a✝ : x✝ ∈ range 15
    --> ⊢ Lm (fun w => (ev ↑w) R) y x✝ * (er (j + (m + 2)) s * (K1 v x✝ r s + K1 v x✝ s r)) = er (j + (m + 2)) s * ((K1 v x✝ r s + K1 v x✝ s r) * Lm (fun w => (ev ↑w) R) y x✝)
    · ring
  simp only [mul_assoc,integral_const_mul (At _ _ _ _),B]
  --> ⊢ r ^ 2 * ∫ (w : ↑Sp), At 52 (↑i) P (r • ↑w) * (c0 * ∑ k ∈ range 15, Lm (fun w => (ev ↑w) R) w k * ∫ (s : ℝ), er (j + (m + 2)) s * (K1 v k r s + K1 v k s r) ∂mR) ∂nS = …
  rw [← integral_const_mul]
  --> ⊢ ∫ (a : ↑Sp), r ^ 2 * (At 52 (↑i) P (r • ↑a) * (c0 * ∑ k ∈ range 15, Lm (fun w => (ev ↑w) R) a k * …)) ∂nS = …
  refine ((HI.sum (range 15) fun k _ => (hiAng k P R).cmul (c0*er (i+(d+2)) r*∫ s, er (j+(m+2)) s*(K1 v k r s+K1 v k s r) ∂mR)).eq (fun y => ?_) ?_).2 <;> simp only [mul_sum] <;> refine sum_congr rfl fun k _ => ?_
  --> y : ↑Sp;  k : ℕ;  x✝ : k ∈ range 15
  --> ⊢ r ^ 2 * (At 52 (↑i) P (r • ↑y) * (c0 * (Lm (fun w => (ev ↑w) R) y k * …))) = (c0 * er (i + (d + 2)) r * ∫ (s : ℝ), er (j + (m + 2)) s * (K1 v k r s + K1 v k s r) ∂mR) * ((ev ↑y) P * Lm (fun w => (ev ↑w) R) y k)
  · rw [At_pol h _ _ hr,er]; simp only [zpow_natCast]; /-> ⊢ r ^ 2 * (r ^ i * r ^ d * Real.exp (-52 * r) * (ev ↑y) P * …) = (c0 * (r ^ (i + (d + 2)) * Real.exp (-52 * r)) * …) * … -/ ring
  --> k : ℕ;  x✝ : k ∈ range 15
  --> ⊢ c0 * (Ang k P R * (er (i + (d + 2)) r * …)) = (c0 * er (i + (d + 2)) r * ∫ (s : ℝ), er (j + (m + 2)) s * (K1 v k r s + K1 v k s r) ∂mR) * Ang k P R
  · ring

end PartC
section PartT
abbrev Ix := Fin 8 → ℕ
abbrev Ker := ℕ → ℕ → ℕ → ℕ → ℝ
irreducible_def Bx (n : ℕ) : Finset Ix := Fintype.piFinset fun _ => range n
lemma mB {n x} : x ∈ Bx n ↔ ∀ i, x i < n := by simp [Bx]
lemma Bx_mono {m n} (h : m ≤ n) : Bx m ⊆ Bx n := fun x hx => mB.2 fun i => (mB.1 hx i).trans_le h
lemma uB {n x} (h : x ∈ Bx n) (i) {a} (ha : a < n) : update x i a ∈ Bx n := by rw [mB] at *; /-> h : ∀ (i : Fin 8), x i < n  ⊢ ∀ (i_1 : Fin 8), update x i a i_1 < n -/ grind
def up (x : Ix) (i j : Fin 8) (a b : ℕ) : Ix := update (update x i a) j b
lemma up_ap (x i j a b m) : up x i j a b m = if m = j then b else if m = i then a else x m := by simp [up,update_apply]
lemma upB {n x} (h : x ∈ Bx n) (i j) {a b} (ha : a ∈ range n) (hb : b ∈ range n) : up x i j a b ∈ Bx n := uB (uB h i (mem_range.1 ha)) j (mem_range.1 hb)
@[simp] lemma up_j (x i j a b) : up x i j a b j = b := by simp [up]
lemma up_i {i j} (h : i ≠ j) (x a b) : up x i j a b i = a := by simp [up,h]
@[simp] lemma up_up (x i j a b c d) : up (up x i j a b) i j c d = up x i j c d := by funext m; /-> m : Fin 8  ⊢ up (up x i j a b) i j c d m = up x i j c d m -/ grind [up_ap]
@[simp] lemma up_self (x : Ix) (i j) : up x i j (x i) (x j) = x := by simp [up]
def dl (a b : ℕ) : ℝ := if a = b then 1 else 0
lemma dl_comm (a b) : dl a b = dl b a := by simp [dl,eq_comm]
def dot (n) (u v : Ix → ℝ) := ∑ x ∈ Bx n, u x*v x
lemma dot_comm (n u v) : dot n u v = dot n v u := by simp only [dot,mul_comm]
lemma dot_nn (n u) : 0 ≤ dot n u u := sum_nonneg fun _ _ => mul_self_nonneg _
lemma sc {α} {s : Finset α} {f g : α → ℝ} (h : ∀ x ∈ s, f x = g x) : ∑ x ∈ s, f x = ∑ x ∈ s, g x := sum_congr rfl h
macro "scr" : tactic => `(tactic| ((repeat' with_reducible refine sc fun _ _ => ?_); try ring))
macro "dist" : tactic => `(tactic| simp only [mul_sum,sum_mul,sum_div,← sum_add_distrib,← sum_sub_distrib,← sum_neg_distrib])
lemma sum3 {α β γ} (s : Finset α) (t : Finset β) (u : Finset γ) (f : α → β → γ → ℝ) : ∑ a ∈ s, ∑ b ∈ t, ∑ c ∈ u, f a b c = ∑ b ∈ t, ∑ c ∈ u, ∑ a ∈ s, f a b c := by
  rw [sum_comm]; exact sc fun _ _ => sum_comm
lemma sum4 {α β γ δ} (s : Finset α) (t : Finset β) (u : Finset γ) (v : Finset δ) (f : α → β → γ → δ → ℝ) : ∑ a ∈ s, ∑ b ∈ t, ∑ c ∈ u, ∑ d ∈ v, f a b c d = ∑ c ∈ u, ∑ d ∈ v, ∑ a ∈ s, ∑ b ∈ t, f a b c d := by
  rw [← sum3 s]; exact sc fun _ _ => sum3 ..
lemma shrink {m n} (h : m ≤ n) {f : ℕ → ℝ} (z : ∀ a, ¬a < m → f a = 0) : ∑ a ∈ range n, f a = ∑ a ∈ range m, f a :=
  (sum_subset (range_mono h) fun a _ ha => z a (by simpa using ha)).symm
lemma sdl {n a} (h : a ∈ range n) (f : ℕ → ℝ) : ∑ b ∈ range n, dl a b*f b = f a := by simp [dl,h,-mem_range]
def qf (n) (h : ℕ → ℕ → ℝ) (f g : ℕ → ℝ) := ∑ a ∈ range n, ∑ b ∈ range n, f a*h a b*g b
def pq (n) (K : Ker) (f g : ℕ → ℕ → ℝ) := ∑ a ∈ range n, ∑ b ∈ range n, ∑ c ∈ range n, ∑ d ∈ range n, f a b*K a b c d*g c d
def Z2 (n) (i j : Fin 8) := (Bx n).filter fun x => x i = 0 ∧ x j = 0
def Z1 (n) (i : Fin 8) := (Bx n).filter fun x => x i = 0
lemma fib1 (n i) (f : Ix → ℝ) : ∑ x ∈ Bx n, f x = ∑ x ∈ Z1 n i, ∑ a ∈ range n, f (update x i a) := by
  rw [← sum_product']
  --> ⊢ ∑ x ∈ Bx n, f x = ∑ x ∈ Z1 n i ×ˢ range n, f (update x.1 i x.2)
  refine sum_nbij' (fun x => (update x i 0,x i)) (fun p => update p.1 i p.2) ?_ ?_ ?_ ?_ ?_ <;> simp +contextual [Z1,mB] <;> first | grind | (intro a h; have := h 0; grind)
lemma fib2 (n) {i j} (h : i ≠ j) (f : Ix → ℝ) : ∑ x ∈ Bx n, f x = ∑ x ∈ Z2 n i j, ∑ a ∈ range n, ∑ b ∈ range n, f (up x i j a b) := by
  simp only [← sum_product']
  --> ⊢ ∑ x ∈ Bx n, f x = ∑ x ∈ Z2 n i j ×ˢ range n ×ˢ range n, f (up x.1 i j x.2.1 x.2.2)
  refine sum_nbij' (fun x => (up x i j 0 0,x i,x j)) (fun p => up p.1 i j p.2.1 p.2.2) ?_ ?_ ?_ ?_ ?_ <;> simp +contextual [Z2,mB,up_i h,funext_iff] <;> first | grind [up_ap] | (intro a h; have := h 0; grind [up_ap])
def o1 (n) (h : ℕ → ℕ → ℝ) (i : Fin 8) (u : Ix → ℝ) (x : Ix) := ∑ a ∈ range n, h (x i) a*u (update x i a)
def o2 (n) (K : Ker) (i j : Fin 8) (u : Ix → ℝ) (x : Ix) := ∑ a ∈ range n, ∑ b ∈ range n, K (x i) (x j) a b*u (up x i j a b)
lemma o1_fib (n h i u v) : dot n u (o1 n h i v) = ∑ x ∈ Z1 n i, qf n h (fun a => u (update x i a)) fun a => v (update x i a) := by
  rw [dot,fib1 n i]; /-> ⊢ ∑ x ∈ Z1 n i, ∑ a ∈ range n, u (update x i a) * o1 n h i v (update x i a) = … -/ simp [o1,qf,mul_sum,mul_assoc]
lemma o2_fib (n K) {i j} (h : i ≠ j) (u v) : dot n u (o2 n K i j v) = ∑ x ∈ Z2 n i j, pq n K (fun a b => u (up x i j a b)) fun a b => v (up x i j a b) := by
  rw [dot,fib2 n h]; /-> ⊢ ∑ x ∈ Z2 n i j, ∑ a ∈ range n, ∑ b ∈ range n, u (up x i j a b) * o2 n K i j v (up x i j a b) = … -/ simp [o2,pq,mul_sum,mul_assoc,up_i h]
lemma qf_tr (n h f g) : qf n h f g = qf n (fun a b => h b a) g f := by rw [qf,qf,sum_comm]; scr
def tp (K : Ker) : Ker := fun a b c d => K c d a b
lemma pq_tr (n K f g) : pq n K f g = pq n (tp K) g f := by rw [pq,pq,sum4]; unfold tp; /-> ⊢ ∑ c ∈ range n, ∑ d ∈ range n, ∑ a ∈ range n, ∑ b ∈ range n, f a b * K a b c d * g c d = ∑ a ∈ range n, ∑ b ∈ range n, ∑ c ∈ range n, ∑ d ∈ range n, g a b * K c d a b * f c d -/ scr
lemma o1_adj (n h i u v) : dot n u (o1 n h i v) = dot n v (o1 n (fun a b => h b a) i u) := by simp only [o1_fib,qf_tr n h]
def Op (n) (K : Ker) (u : Ix → ℝ) (x : Ix) := (∑ i, ∑ j ∈ univ.erase i, o2 n K i j u x)/14
def bl (n K u v) := dot n u (Op n K v)
lemma bl_eq (n K u v) : bl n K u v = (∑ i, ∑ j ∈ univ.erase i, dot n u (o2 n K i j v))/14 := by
  simp only [bl,dot,Op]; dist; rw [sum_comm]; refine sc fun _ _ => ?_; rw [sum_comm]; /-> x✝¹ : Fin 8;  x✝ : x✝¹ ∈ univ  ⊢ ∑ y ∈ univ.erase x✝¹, ∑ x ∈ Bx n, u x * (o2 n K x✝¹ y v x / 14) = ∑ x ∈ univ.erase x✝¹, ∑ i ∈ Bx n, u i * o2 n K x✝¹ x v i / 14 -/ scr
lemma nee {i j : Fin 8} (h : j ∈ univ.erase i) : i ≠ j := (ne_of_mem_erase h).symm
lemma bl_tr (n K u v) : bl n K u v = bl n (tp K) v u := by
  simp only [bl_eq]; congr 1; /-> ⊢ ∑ i, ∑ j ∈ univ.erase i, dot n u (o2 n K i j v) = ∑ i, ∑ j ∈ univ.erase i, dot n v (o2 n (tp K) i j u) -/ exact sc fun i _ => sc fun j h => by simp only [o2_fib _ _ (nee h),pq_tr n K]
lemma bl_nn {n K} (h : ∀ f, 0 ≤ pq n K f f) (u) : 0 ≤ bl n K u u := by
  rw [bl_eq]; refine div_nonneg (sum_nonneg fun i _ => sum_nonneg fun j e => ?_) (by norm_num)
  --> i : Fin 8;  x✝ : i ∈ univ;  j : Fin 8;  e : j ∈ univ.erase i  ⊢ 0 ≤ dot n u (o2 n K i j u)
  rw [o2_fib _ _ (nee e)]; /-> ⊢ 0 ≤ ∑ x ∈ Z2 n i j, pq n K (fun a b => u (up x i j a b)) fun a b => u (up x i j a b) -/ exact sum_nonneg fun _ _ => h _
lemma pswap (f : Fin 8 → Fin 8 → ℝ) : ∑ i, ∑ j ∈ univ.erase i, f i j = ∑ i, ∑ j ∈ univ.erase i, f j i := sum_comm' (by simp; /-> ⊢ ∀ (x y : Fin 8), ¬y = x ↔ ¬x = y -/ grind)
lemma phalf (f : Fin 8 → Fin 8 → ℝ) : ∑ i, ∑ j ∈ univ.erase i, f i j = ∑ i, ∑ j ∈ Iio i, (f i j+f j i) := by
  simp [← filter_gt_eq_Iio,sum_filter,Fin.sum_univ_eight]; ring
lemma o2_sw (n K) {i j} (h : i ≠ j) (u x) : o2 n K i j u x = o2 n (fun a b c d => K b a d c) j i u x := by
  rw [o2,o2,sum_comm]; /-> ⊢ ∑ y ∈ range n, ∑ x_1 ∈ range n, K (x i) (x j) x_1 y * u (up x i j x_1 y) = ∑ a ∈ range n, ∑ b ∈ range n, K (x i) (x j) b a * u (up x j i a b) -/ simp only [up,update_comm h]
lemma Op_sw (n K u x) : Op n (fun a b c d => K b a d c) u x = Op n K u x := by
  rw [Op,Op,pswap]; congr 1; /-> ⊢ ∑ i, ∑ j ∈ univ.erase i, o2 n (fun a b c d => K b a d c) j i u x = ∑ i, ∑ j ∈ univ.erase i, o2 n K i j u x -/ exact sc fun i _ => sc fun j h => (o2_sw n K (nee h) u x).symm
lemma Op_add (n) (K L : Ker) (u x) : Op n (fun a b c d => K a b c d+L a b c d) u x = Op n K u x+Op n L u x := by simp only [Op,o2]; dist; /-> ⊢ ∑ x_1, ∑ x_2 ∈ univ.erase x_1, ∑ x_3 ∈ range n, ∑ i ∈ range n, (K (x x_1) (x x_2) x_3 i + L (x x_1) (x x_2) x_3 i) * u (up x x_1 x_2 x_3 i) / 14 = ∑ x_1, ∑ x_2 ∈ univ.erase x_1, ∑ x_3 ∈ range n, ∑ x_4 ∈ range n, (K (x x_1) (x x_2) x_3 x_4 * u (up x x_1 x_2 x_3 x_4) / 14 + L (x x_1) (x x_2) x_3 x_4 * u (up x x_1 x_2 x_3 x_4) / 14) -/ scr
lemma Op_mul (n) (K : Ker) (r : ℝ) (u x) : Op n (fun a b c d => r*K a b c d) u x = r*Op n K u x := by simp only [Op,o2]; dist; /-> ⊢ ∑ x_1, ∑ x_2 ∈ univ.erase x_1, ∑ x_3 ∈ range n, ∑ i ∈ range n, r * K (x x_1) (x x_2) x_3 i * u (up x x_1 x_2 x_3 i) / 14 = ∑ x_1, ∑ x_2 ∈ univ.erase x_1, ∑ x_3 ∈ range n, ∑ i ∈ range n, r * (K (x x_1) (x x_2) x_3 i * u (up x x_1 x_2 x_3 i) / 14) -/ scr
lemma bl_add (n) (K L : Ker) (u v) : bl n (fun a b c d => K a b c d+L a b c d) u v = bl n K u v+bl n L u v := by simp only [bl,dot,Op_add]; dist; /-> ⊢ ∑ x ∈ Bx n, u x * (Op n K v x + Op n L v x) = ∑ x ∈ Bx n, (u x * Op n K v x + u x * Op n L v x) -/ scr
lemma bl_mul (n) (K : Ker) (r : ℝ) (u v) : bl n (fun a b c d => r*K a b c d) u v = r*bl n K u v := by simp only [bl,dot,Op_mul]; dist; /-> ⊢ ∑ x ∈ Bx n, u x * (r * Op n K v x) = ∑ i ∈ Bx n, r * (u i * Op n K v i) -/ scr
lemma Op_sum (n) (s : Finset ℕ) (K : ℕ → Ker) (u x) : Op n (fun a b c d => ∑ k ∈ s, K k a b c d) u x = ∑ k ∈ s, Op n (K k) u x := by
  induction s using Finset.cons_induction with
  --> ⊢ Op n (fun a b c d => ∑ k ∈ ∅, K k a b c d) u x = ∑ k ∈ ∅, Op n (K k) u x
  | empty => simp [Op,o2]
  --> h✝ : a✝ ∉ s✝;  ih : Op n (fun a b c d => ∑ k ∈ s✝, K k a b c d) u x = ∑ k ∈ s✝, Op n (K k) u x
  --> ⊢ Op n (fun a b c d => ∑ k ∈ cons a✝ s✝ h✝, K k a b c d) u x = ∑ k ∈ cons a✝ s✝ h✝, Op n (K k) u x
  | cons _ _ _ ih => simp only [sum_cons,Op_add,ih]
lemma bl_sum (n) (s : Finset ℕ) (K : ℕ → Ker) (u v) : bl n (fun a b c d => ∑ k ∈ s, K k a b c d) u v = ∑ k ∈ s, bl n (K k) u v := by simp only [bl,dot,Op_sum,mul_sum]; /-> ⊢ ∑ x ∈ Bx n, ∑ i ∈ s, u x * Op n (K i) v x = ∑ k ∈ s, ∑ x ∈ Bx n, u x * Op n (K k) v x -/ exact sum_comm
lemma Op_congr {n} {K L : Ker} (h : ∀ a < n, ∀ b < n, ∀ c < n, ∀ d < n, K a b c d = L a b c d) (u) {x} (hx : x ∈ Bx n) : Op n K u x = Op n L u x := by
  unfold Op o2; congr 1; /-> ⊢ ∑ i, ∑ j ∈ univ.erase i, ∑ a ∈ range n, ∑ b ∈ range n, K (x i) (x j) a b * u (up x i j a b) = ∑ i, ∑ j ∈ univ.erase i, ∑ a ∈ range n, ∑ b ∈ range n, L (x i) (x j) a b * u (up x i j a b) -/ exact sc fun i _ => sc fun j _ => sc fun a ha => sc fun b hb => by rw [h _ (mB.1 hx _) _ (mB.1 hx _) _ (mem_range.1 ha) _ (mem_range.1 hb)]
lemma bl_congr {n} {K L : Ker} (h : ∀ a < n, ∀ b < n, ∀ c < n, ∀ d < n, K a b c d = L a b c d) (u v) : bl n K u v = bl n L u v := sc fun x hx => by rw [Op_congr h _ hx]
lemma bl_sym (n) (K : Ker) (u v) : bl n (fun a b c d => (K a b c d+K b a d c)/2) u v = bl n K u v := by
  simp only [div_eq_inv_mul,bl_mul,bl_add]; simp only [bl,dot,Op_sw n K]; /-> ⊢ 2⁻¹ * (∑ x ∈ Bx n, u x * Op n K v x + ∑ x ∈ Bx n, u x * Op n K v x) = ∑ x ∈ Bx n, u x * Op n K v x -/ ring
lemma bl_al (n K) (u v w : Ix → ℝ) : bl n K (u+v) w = bl n K u w+bl n K v w := by simp [bl,dot,add_mul,sum_add_distrib]
lemma bl_ar (n K) (u v w : Ix → ℝ) : bl n K w (u+v) = bl n K w u+bl n K w v := by simp only [bl_tr n K,bl_al]
lemma o2_pr (n) (A B : ℕ → ℕ → ℝ) {i j} (h : i ≠ j) (u x) : o2 n (fun a b c d => A a c*B b d) i j u x = o1 n A i (o1 n B j u) x := by
  simp [o2,o1,up,h.symm,mul_sum,mul_assoc]
def one (h : ℕ → ℕ → ℝ) : Ker := fun a b c d => h a c*dl b d+dl a c*h b d
def O1 (n h u x) := ∑ i, o1 n h i u x
lemma o1_dl {n x} (hx : x ∈ Bx n) (i u) : o1 n dl i u x = u x := by simp [o1,dl,mB.1 hx i]
lemma Op_one {n x} (hx : x ∈ Bx n) (h u) : Op n (one h) u x = O1 n h u x := by
  have := Op_sw n (fun a b c d => dl a c*h b d) u x
  --> this : Op n (fun a b c d => dl b d * h a c) u x = Op n (fun a b c d => dl a c * h b d) u x
  unfold one; simp only [Op_add,mul_comm (h _ _),this]
  --> ⊢ Op n (fun a b c d => dl a c * h b d) u x + Op n (fun a b c d => dl a c * h b d) u x = O1 n h u x
  rw [Op,sc fun i _ => sc fun j e => (o2_pr n dl h (nee e) u x).trans (o1_dl hx _ _)]; simp [O1]; /-> ⊢ (8 * ∑ x_1, o1 n h x_1 u x - ∑ x_1, o1 n h x_1 u x) / 14 + (8 * ∑ x_1, o1 n h x_1 u x - ∑ x_1, o1 n h x_1 u x) / 14 = ∑ x_1, o1 n h x_1 u x -/ ring
lemma Op_dg {n x} (hx : x ∈ Bx n) (J : ℕ → ℕ → ℝ) (u) : Op n (fun a b c d => dl a c*dl b d*J a b) u x = (∑ i, ∑ j ∈ univ.erase i, J (x i) (x j))/14*u x := by
  simp only [Op,div_mul_eq_mul_div,sum_mul]; congr! 3; /-> x✝¹ : Fin 8;  a✝¹ : x✝¹ ∈ univ;  x✝ : Fin 8;  a✝ : x✝ ∈ univ.erase x✝¹  ⊢ o2 n (fun a b c d => dl a c * dl b d * J a b) x✝¹ x✝ u x = J (x x✝¹) (x x✝) * u x -/ simp [o2,dl,mB.1 hx]
lemma Op_id {n x} (hx : x ∈ Bx n) (r : ℝ) (u) : Op n (fun a b c d => dl a c*dl b d*r) u x = 4*r*u x := by rw [Op_dg hx]; simp [-mul_eq_mul_right_iff]; /-> ⊢ 8 * (7 * r) / 14 * u x = 4 * r * u x -/ ring
lemma bl_one (n h u v) : bl n (one h) u v = dot n u (O1 n h v) := sc fun x hx => by rw [Op_one hx]
lemma dot_O1 (n h u v) : dot n u (O1 n h v) = ∑ i, dot n u (o1 n h i v) := by simp only [dot,O1,mul_sum]; /-> ⊢ ∑ x ∈ Bx n, ∑ i, u x * o1 n h i v x = ∑ i, ∑ x ∈ Bx n, u x * o1 n h i v x -/ exact sum_comm
lemma O1_adj (n h u v) : dot n u (O1 n h v) = dot n v (O1 n (fun a b => h b a) u) := by simp only [dot_O1,o1_adj n h]
lemma O1_O1 {n x} (hx : x ∈ Bx n) (A B u) : O1 n A (O1 n B u) x = Op n (fun a b c d => 14*(A a c*B b d)+one (fun a c => ∑ b ∈ range n, A a b*B b c) a b c d) u x := by
  rw [Op_add,Op_mul,Op_one hx,Op,mul_div_cancel₀ _ (by norm_num),O1,O1,← sum_add_distrib]
  --> ⊢ ∑ i, o1 n A i (O1 n B u) x = ∑ x_1, (∑ j ∈ univ.erase x_1, o2 n (fun a b c d => A a c * B b d) x_1 j u x + o1 n … x_1 u x)
  refine sc fun i _ => ?_
  --> i : Fin 8;  x✝ : i ∈ univ
  --> ⊢ o1 n A i (O1 n B u) x = ∑ j ∈ univ.erase i, o2 n (fun a b c d => A a c * B b d) i j u x + o1 n … i u x
  have : o1 n (fun a c => ∑ b ∈ range n, A a b*B b c) i u x = o1 n A i (o1 n B i u) x := by simp [o1]; dist; rw [sum_comm]; /-> ⊢ ∑ y ∈ range n, ∑ x_1 ∈ range n, A (x i) y * B y x_1 * u (update x i x_1) = ∑ x_1 ∈ range n, ∑ i_1 ∈ range n, A (x i) x_1 * (B x_1 i_1 * u (update x i i_1)) -/ scr
  rw [sc fun j e => o2_pr n A B (nee e) u x,this,sum_erase_add _ _ (mem_univ i)]
  --> ⊢ o1 n A i (O1 n B u) x = ∑ x_1, o1 n A i (o1 n B x_1 u) x
  simp only [o1,O1,mul_sum univ]; /-> ⊢ ∑ a ∈ range n, ∑ i_1, A (x i) a * ∑ a_1 ∈ range n, B (update x i a i_1) a_1 * u (update (update x i a) i_1 a_1) = ∑ x_1, ∑ a ∈ range n, A (x i) a * ∑ a_1 ∈ range n, B (update x i a x_1) a_1 * u (update (update x i a) x_1 a_1) -/ exact sum_comm
def In (u : Ix → ℝ) := ∀ x, x ∉ Bx 91 → u x = 0
lemma In.dot {u n} (h : In u) (hn : 91 ≤ n) (v) : dot n u v = Q.dot 91 u v := (sum_subset (Bx_mono hn) fun x _ e => by simp [h x e]).symm
lemma In.bl {u n} (h : In u) (hn : 91 ≤ n) {K : Ker} (z : ∀ a < 91, ∀ b < 91, ∀ c d, ¬(c < 91 ∧ d < 91) → K a b c d = 0) (v) : bl n K u v = Q.bl 91 K u v := by
  rw [Q.bl,h.dot hn]; refine sc fun x hx => ?_
  --> x : Ix;  hx : x ∈ Bx 91  ⊢ u x * Op n K v x = u x * Op 91 K v x
  unfold Op o2; congr 2; refine sc fun i _ => sc fun j _ => ?_
  --> i : Fin 8;  x✝¹ : i ∈ univ;  j : Fin 8;  x✝ : j ∈ univ.erase i
  --> ⊢ ∑ a ∈ range n, ∑ b ∈ range n, K (x i) (x j) a b * v (up x i j a b) = ∑ a ∈ range 91, ∑ b ∈ range 91, K (x i) (x j) a b * v (up x i j a b)
  have z := z _ (mB.1 hx i) _ (mB.1 hx j)
  --> z : ∀ (c d : ℕ), ¬(c < 91 ∧ d < 91) → K (x i) (x j) c d = 0
  rw [shrink hn fun a ha => by simp [z a,ha]]; /-> ⊢ ∑ a ∈ range 91, … = … -/ exact sc fun a _ => shrink hn fun b hb => by simp [z a b,hb]
def cu1 (h : ℕ → ℕ → ℝ) (a b : ℕ) := if a < 91 ∧ b < 91 then h a b else 0
def cu2 (K : Ker) : Ker := fun a b c d => if a < 91 ∧ b < 91 ∧ c < 91 ∧ d < 91 then K a b c d else 0
lemma sum_lt {m n} (h : m ≤ n) (f : ℕ → ℝ) : ∑ a ∈ range n, (if a < m then f a else 0) = ∑ a ∈ range m, f a := by
  rw [shrink h fun a ha => if_neg ha]; exact sc fun a ha => if_pos (mem_range.1 ha)
lemma qf_cu {n} (hn : 91 ≤ n) (h f g) : qf n (cu1 h) f g = qf 91 h f g := by simp [qf,cu1,ite_and,sum_lt hn]
lemma pq_cu {n} (hn : 91 ≤ n) (h f g) : pq n (cu2 h) f g = pq 91 h f g := by simp [pq,cu2,ite_and,sum_lt hn]
lemma pq_add (n) (K L : Ker) (f g) : pq n (fun a b c d => K a b c d+L a b c d) f g = pq n K f g+pq n L f g := by unfold pq; dist; /-> ⊢ ∑ x ∈ range n, ∑ x_1 ∈ range n, ∑ x_2 ∈ range n, ∑ x_3 ∈ range n, f x x_1 * (K x x_1 x_2 x_3 + L x x_1 x_2 x_3) * g x_2 x_3 = ∑ x ∈ range n, ∑ x_1 ∈ range n, ∑ x_2 ∈ range n, ∑ x_3 ∈ range n, (f x x_1 * K x x_1 x_2 x_3 * g x_2 x_3 + f x x_1 * L x x_1 x_2 x_3 * g x_2 x_3) -/ scr
lemma pq_dg (n) (J : ℕ → ℕ → ℝ) (f g) : pq n (fun a b c d => dl a c*dl b d*J a b) f g = ∑ a ∈ range n, ∑ b ∈ range n, f a b*J a b*g a b :=
  sc fun a ha => sc fun b hb => by simp [dl,ha,hb,-mem_range]
lemma pq_one (n h f g) : pq n (one h) f g = ∑ b ∈ range n, qf n h (f · b) (g · b)+∑ a ∈ range n, qf n h (f a) (g a) := by
  unfold one; rw [pq_add]; congr 1
  --> ⊢ pq n (fun a b c d => h a c * dl b d) f g = ∑ b ∈ range n, qf n h (fun x => f x b) fun x => g x b
  · rw [pq,sum_comm]; /-> ⊢ ∑ y ∈ range n, ∑ x ∈ range n, ∑ c ∈ range n, ∑ d ∈ range n, f x y * (h x c * dl y d) * g c d = … -/ exact sc fun b hb => by simp [qf,dl,hb,-mem_range]
  --> ⊢ pq n (fun a b c d => dl a c * h b d) f g = ∑ a ∈ range n, qf n h (f a) (g a)
  · exact sc fun b hb => by simp [qf,dl,hb,-mem_range]
lemma qf_add (n) (A B : ℕ → ℕ → ℝ) (f g) : qf n (fun a b => A a b+B a b) f g = qf n A f g+qf n B f g := by unfold qf; dist; scr
lemma qf_sub (n) (A B : ℕ → ℕ → ℝ) (f g) : qf n (fun a b => A a b-B a b) f g = qf n A f g-qf n B f g := by unfold qf; dist; scr
lemma qf_mul (n) (r : ℝ) (A : ℕ → ℕ → ℝ) (f g) : qf n (fun a b => r*A a b) f g = r*qf n A f g := by unfold qf; dist; scr
lemma qf_dg (n) (d f g : ℕ → ℝ) : qf n (fun a b => dl a b*d a) f g = ∑ a ∈ range n, f a*d a*g a := sc fun a ha => by simp [dl,ha,-mem_range]
lemma qf_dl (n) (f g : ℕ → ℝ) : qf n dl f g = ∑ a ∈ range n, f a*g a := by simpa using qf_dg n 1 f g
def mv (n) (A : ℕ → ℕ → ℝ) (f : ℕ → ℝ) (a : ℕ) := ∑ b ∈ range n, A a b*f b
lemma qf_mv (n A f g) : qf n A f g = ∑ a ∈ range n, f a*mv n A g a := by unfold qf mv; dist; /-> ⊢ ∑ a ∈ range n, ∑ b ∈ range n, f a * A a b * g b = ∑ x ∈ range n, ∑ i ∈ range n, f x * (A x i * g i) -/ scr
lemma qf_mm (n m) (A M B : ℕ → ℕ → ℝ) (f g) : qf m (fun i j => ∑ k ∈ range n, ∑ l ∈ range n, A k i*M k l*B l j) f g = qf n M (mv m A f) (mv m B g) := by
  unfold qf mv; simp only [sum_mul]; simp only [mul_sum,sum_mul]; rw [sum4]; /-> ⊢ ∑ c ∈ range n, ∑ d ∈ range n, ∑ a ∈ range m, ∑ b ∈ range m, f a * (A c a * M c d * B d b) * g b = ∑ x ∈ range n, ∑ x_1 ∈ range n, ∑ x_2 ∈ range m, ∑ i ∈ range m, A x x_2 * f x_2 * M x x_1 * (B x_1 i * g i) -/ scr
lemma qf_sum (n) (s : Finset ℕ) (A : ℕ → ℕ → ℕ → ℝ) (f g) : qf n (fun a b => ∑ k ∈ s, A k a b) f g = ∑ k ∈ s, qf n (A k) f g := by unfold qf; dist; rw [sum3 s]
lemma qf_sq (n) (p q f g : ℕ → ℝ) : qf n (fun a b => p a*q b) f g = (∑ a ∈ range n, p a*f a)*∑ a ∈ range n, q a*g a := by rw [qf,sum_mul_sum]; scr
lemma qf_congr {n A B f g f' g'} (h : ∀ a < n, ∀ b < n, A a b = B a b) (p : ∀ a < n, f a = f' a) (q : ∀ a < n, g a = g' a) : qf n A f g = qf n B f' g' :=
  sc fun a ha => sc fun b hb => by rw [mem_range] at ha hb; /-> ha : a < n;  hb : b < n  ⊢ f a * A a b * g b = f' a * B a b * g' b -/ rw [h a ha b hb,p a ha,q b hb]
lemma sq0 {α} {s : Finset α} {f : α → ℝ} (h : ∑ a ∈ s, f a*f a ≤ 0) : ∀ a ∈ s, f a = 0 := (sum_mul_self_eq_zero_iff _ _).1 (h.antisymm (sum_nonneg fun _ _ => mul_self_nonneg _))
-- antisymmetry
abbrev Pm := Equiv.Perm (Fin 8)
def spn (i : Fin 8) : Bool := i.val < 5
irreducible_def Gr : Finset Pm := univ.filter fun s => spn ∘ s = spn
lemma mG {s : Pm} : s ∈ Gr ↔ ∀ i, spn (s i) = spn i := by simp [Gr,funext_iff]
lemma Gr_card : Gr.card = 720 := by
  have := DomMulAct.stabilizer_card spn
  --> this : Fintype.card { g // spn ∘ ⇑g = spn } = ∏ i, (Fintype.card { a // spn a = i }).factorial
  rw [Fintype.card_subtype] at this; rw [Gr]; /-> this : #{x | spn ∘ ⇑x = spn} = ∏ i, (Fintype.card { a // spn a = i }).factorial  ⊢ #{s | spn ∘ ⇑s = spn} = 720 -/ exact Eq.trans (by convert this) (by decide : ∏ i, (Fintype.card {a // spn a = i}).factorial = 720)
lemma Gmul {s t} (a : s ∈ Gr) (b : t ∈ Gr) : s*t ∈ Gr := by simp_all [mG]
lemma Ginv {s} (a : s ∈ Gr) : s⁻¹ ∈ Gr := mG.2 fun i => by simpa using (mG.1 a (s⁻¹ i)).symm
lemma Gsw {i j} (h : spn i = spn j) : Equiv.swap i j ∈ Gr := mG.2 fun k => by grind
def sgn (s : Pm) : ℝ := (s.sign : ℤ)
@[simp] lemma sgn_sq (s) : sgn s*sgn s = 1 := by unfold sgn; norm_cast; simp
lemma sgn_mul (s t) : sgn (s*t) = sgn s*sgn t := by simp [sgn]
def Anti (u : Ix → ℝ) := ∀ s ∈ Gr, ∀ x : Ix, u (x ∘ s) = sgn s*u x
lemma Anti.sw {u} (h : Anti u) {i j} (ne : i ≠ j) (e : spn i = spn j) (x : Ix) : u (x ∘ Equiv.swap i j) = -u x := by simp [h _ (Gsw e),sgn,ne]
lemma anti_of {u : Ix → ℝ} (h : ∀ i j, i ≠ j → spn i = spn j → ∀ x : Ix, u (x ∘ Equiv.swap i j) = -u x) (s : Pm) (hs : s ∈ Gr) (x : Ix) : u (x ∘ s) = sgn s*u x := by
  by_cases e : s = 1
  --> e : s = 1
  · simp [e,sgn]
  --> e : ¬s = 1
  obtain ⟨i,hi⟩ : ∃ i, s i ≠ i := by simpa [Equiv.ext_iff] using e
  have := Equiv.Perm.card_support_swap_mul hi
  --> this : #(Equiv.swap i (s i) * s).support < #(Equiv.Perm.support s)
  have a := anti_of h (Equiv.swap i (s i)*s) (Gmul (Gsw (mG.1 hs i).symm) hs) (x ∘ Equiv.swap i (s i))
  --> a : u ((x ∘ ⇑(Equiv.swap i (s i))) ∘ ⇑(Equiv.swap i (s i) * s)) = sgn (Equiv.swap i (s i) * s) * u (x ∘ ⇑(Equiv.swap i (s i)))
  rw [h _ _ hi.symm (mG.1 hs i).symm] at a
  --> a : u ((x ∘ ⇑(Equiv.swap i (s i))) ∘ ⇑(Equiv.swap i (s i) * s)) = sgn (Equiv.swap i (s i) * s) * -u x
  simpa [sgn,hi.symm,comp_def] using a
termination_by s.support.card
lemma cB {n} {x : Ix} (s : Pm) : x ∘ s ∈ Bx n ↔ x ∈ Bx n := by simp only [mB]; /-> ⊢ (∀ (i : Fin 8), (x ∘ ⇑s) i < n) ↔ ∀ (i : Fin 8), x i < n -/ exact s.forall_congr_right (q := fun i => x i < n)
lemma sum_pm (n) (s : Pm) (f : Ix → ℝ) : ∑ x ∈ Bx n, f (x ∘ s) = ∑ x ∈ Bx n, f x :=
  sum_equiv (s.symm.arrowCongr (.refl ℕ)) (fun x => (cB s).symm) fun _ _ => rfl
lemma ppm (s : Pm) (f : Fin 8 → Fin 8 → ℝ) : ∑ i, ∑ j ∈ univ.erase i, f (s i) (s j) = ∑ i, ∑ j ∈ univ.erase i, f i j :=
  Fintype.sum_equiv s _ _ fun i => sum_equiv s (by simp) fun _ _ => rfl
lemma Anti.op {u} (h : Anti u) (n K) : Anti (Op n K u) := fun s hs x => by
  --> ⊢ Op n K u (x ∘ ⇑s) = sgn s * Op n K u x
  have H (i j a b) : up (x ∘ s) i j a b = up x (s i) (s j) a b ∘ s := by funext m; /-> m : Fin 8  ⊢ up (x ∘ ⇑s) i j a b m = (up x (s i) (s j) a b ∘ ⇑s) m -/ simp [up_ap]
  rw [Op,Op,← ppm s fun i j => o2 n K i j u x]; simp only [o2,H,h s hs,comp_apply]; dist; /-> ⊢ ∑ x_1, ∑ x_2 ∈ univ.erase x_1, ∑ x_3 ∈ range n, ∑ i ∈ range n, K (x (s x_1)) (x (s x_2)) x_3 i * (sgn s * u (up x (s x_1) (s x_2) x_3 i)) / 14 = ∑ x_1, ∑ x_2 ∈ univ.erase x_1, ∑ x_3 ∈ range n, ∑ i ∈ range n, sgn s * (K (x (s x_1)) (x (s x_2)) x_3 i * u (up x (s x_1) (s x_2) x_3 i) / 14) -/ scr
lemma Anti.wt {u} (h : Anti u) {w : Ix → ℝ} (e : ∀ (s : Pm) (x : Ix), w (x ∘ s) = w x) : Anti fun x => w x*u x := fun s hs x => by simp only [e,h s hs]; /-> ⊢ w x * (sgn s * u x) = sgn s * (w x * u x) -/ ring
lemma Anti.sum {s : Finset ℕ} {u : ℕ → Ix → ℝ} (h : ∀ k, Anti (u k)) (c : ℕ → ℝ) : Anti fun x => ∑ k ∈ s, c k*u k x := fun s hs x => by simp only [h _ s hs]; dist; /-> ⊢ ∑ x_1 ∈ s✝, c x_1 * (sgn s * u x_1 x) = ∑ i ∈ s✝, sgn s * (c i * u i x) -/ scr
def Inj (x : Ix) := ∀ i j, spn i = spn j → x i = x j → i = j
lemma Anti.zero {u} (h : Anti u) {x} (n : ¬Inj x) : u x = 0 := by
  simp only [Inj] at n; push Not at n; obtain ⟨i,j,a,b,c⟩ := n
  --> i j : Fin 8;  a : spn i = spn j;  b : x i = x j;  c : i ≠ j
  have := h.sw c a x
  --> this : u (x ∘ ⇑(Equiv.swap i j)) = -u x
  rw [show x ∘ Equiv.swap i j = x by funext m; grind] at this; /-> this : u x = -u x -/ linarith
def det (y x : Ix) : ℝ := ∑ s ∈ Gr, if x = y ∘ s then sgn s else 0
lemma det_anti (y) : Anti (det y) := fun s hs x => by
  --> ⊢ det y (x ∘ ⇑s) = sgn s * det y x
  rw [det,det,mul_sum]; symm
  --> ⊢ (∑ i ∈ Gr, sgn s * if x = y ∘ ⇑i then sgn i else 0) = ∑ s_1 ∈ Gr, if x ∘ ⇑s = y ∘ ⇑s_1 then sgn s_1 else 0
  refine sum_equiv (Equiv.mulRight s) (fun t => ⟨fun h => Gmul h hs,fun h => by simpa using Gmul h (Ginv hs)⟩) fun t _ => ?_
  --> t : Pm;  x✝ : t ∈ Gr
  --> ⊢ (sgn s * if x = y ∘ ⇑t then sgn t else 0) = if x ∘ ⇑s = y ∘ ⇑((Equiv.mulRight s) t) then sgn ((Equiv.mulRight s) t) else 0
  simp [← comp_assoc,s.surjective.right_cancellable,sgn_mul,mul_comm]
lemma det_ne {y x} (h : det y x ≠ 0) : ∃ s ∈ Gr, x = y ∘ s := by
  obtain ⟨s,a,b⟩ := exists_ne_zero_of_sum_ne_zero h; /-> s : Pm;  a : s ∈ Gr;  b : (if x = y ∘ ⇑s then sgn s else 0) ≠ 0 -/ exact ⟨s,a,by by_contra c; /-> c : ¬x = y ∘ ⇑s  ⊢ False -/ simp [c] at b⟩
lemma det_dot {n y u} (hy : y ∈ Bx n) (h : Anti u) : dot n (det y) u = 720*u y := by
  simp only [dot,det,sum_mul]; rw [sum_comm,sc (g := fun _ => u y) fun s hs => by simp [cB,hy,h s hs,← mul_assoc]]; /-> ⊢ ∑ x ∈ Gr, u y = 720 * u y -/ simp [Gr_card]
lemma det_self {x} (h : Inj x) : det x x = 1 := by
  rw [det,sum_eq_single_of_mem 1 (mG.2 (by simp))]; /-> ⊢ (if x = x ∘ ⇑1 then sgn 1 else 0) = 1 -/ simp [sgn]
  --> ⊢ ∀ b ∈ Gr, b ≠ 1 → (if x = x ∘ ⇑b then sgn b else 0) = 0
  exact fun s hs n => if_neg fun e => n (Equiv.ext fun i => h _ _ (mG.1 hs i) (congrFun e i).symm)
lemma det_pm {x s} (h : Inj x) (hs : s ∈ Gr) : det x (x ∘ s) = sgn s := by rw [det_anti x s hs,det_self h,mul_one]
lemma det_ni {x} (h : ¬Inj x) (y) : det x y = 0 := by
  by_contra c; obtain ⟨s,hs,rfl⟩ := det_ne c
  --> s : Pm;  hs : s ∈ Gr;  c : ¬det x (x ∘ ⇑s) = 0  ⊢ False
  simp [det_anti x s hs,(det_anti x).zero h] at c
lemma det_sub {x y} (c : det x y ≠ 0) (i) : ∃ j, spn i = spn j ∧ x i = y j := by
  obtain ⟨s,hs,rfl⟩ := det_ne c; /-> s : Pm;  hs : s ∈ Gr;  c : det x (x ∘ ⇑s) ≠ 0  ⊢ ∃ j, spn i = spn j ∧ x i = (x ∘ ⇑s) j -/ exact ⟨s⁻¹ i,(mG.1 (Ginv hs) i).symm,by simp⟩
def nv (x : Ix) : ℕ := ∑ i, ∑ j ∈ Iio i, if spn i = spn j ∧ x i < x j then 1 else 0
lemma Inj.pm {x s} (h : Inj x) (hs : s ∈ Gr) : Inj (x ∘ s) := fun i j a b => s.injective (h _ _ (by simpa [mG.1 hs]) b)
lemma det_val {x y : Ix} (h : Inj x) (c : ∀ i, ∃ j, spn i = spn j ∧ x i = y j) : det x y = (-1)^(nv x+nv y) := by
  choose p a b using c
  --> p : Fin 8 → Fin 8;  a : ∀ (i : Fin 8), spn i = spn (p i);  b : ∀ (i : Fin 8), x i = y (p i)
  obtain ⟨s,hs,rfl⟩ : ∃ s ∈ Gr, y = x ∘ s := by
    let s : Pm := .ofBijective p (Finite.injective_iff_bijective.1 fun i j e => h i j (by rw [a i,a j,e]) (by rw [b,b,e]))
    exact ⟨s⁻¹,Ginv (mG.2 fun i => (a i).symm),by rw [show x = y ∘ s from funext b]; ext; /-> x✝ : Fin 8  ⊢ y x✝ = ((y ∘ ⇑s) ∘ ⇑s⁻¹) x✝ -/ simp⟩
  --> ⊢ det x (x ∘ ⇑s) = (-1) ^ (nv x + nv (x ∘ ⇑s))
  clear a b
  let f (x : Ix) (j i : Fin 8) : ℝ := if spn i = spn j then (if x i < x j then -1 else if x j < x i then 1 else 0) else if spn j then 1 else -1
  have e {x} (h : Inj x) : ∏ i, ∏ j ∈ Iio i, f x j i = (-1)^nv x := by
    simp only [nv,← prod_pow_eq_pow_sum]; refine prod_congr rfl fun i _ => prod_congr rfl fun j hj => ?_
    --> h✝ : Inj x✝¹;  i : Fin 8;  x✝ : i ∈ univ;  j : Fin 8;  hj : j ∈ Iio i
    --> ⊢ f x j i = (-1) ^ if spn i = spn j ∧ x i < x j then 1 else 0
    have := h i j; simp only [f,mem_Iio,spn,decide_eq_decide,decide_eq_true_eq] at *; /-> hj : j < i;  this : (↑i < 5 ↔ ↑j < 5) → x i = x j → i = j  ⊢ (if ↑i < 5 ↔ ↑j < 5 then if x i < x j then -1 else if x j < x i then 1 else 0 else if ↑j < 5 then 1 else -1) = (-1) ^ if (↑i < 5 ↔ ↑j < 5) ∧ x i < x j then 1 else 0 -/ split_ifs <;> first | omega | simp
  have := s.prod_Iio_comp_eq_sign_mul_prod (f := f x) (by intro i j; simp only [f]; /-> i j : Fin 8  ⊢ (if spn j = spn i then if x j < x i then -1 else if x i < x j then 1 else 0 else if spn i = true then 1 else -1) = -if spn i = spn j then if x i < x j then -1 else if x j < x i then 1 else 0 else if spn j = true then 1 else -1 -/ cases spn i <;> cases spn j <;> simp <;> grind)
  --> this : ∏ j, ∏ i < j, f x (s i) (s j) = ↑↑(Equiv.Perm.sign s) * ∏ j, ∏ i < j, f x i j
  rw [det_pm h hs,pow_add,← e (h.pm hs)]
  --> ⊢ sgn s = (-1) ^ nv x * ∏ i, ∏ j < i, f (x ∘ ⇑s) j i
  simp only [show ∀ j i, f (x ∘ s) j i = f x (s j) (s i) by simp [f,mG.1 hs],this,e h]
  --> ⊢ sgn s = (-1) ^ nv x * (↑↑(Equiv.Perm.sign s) * (-1) ^ nv x)
  rw [mul_left_comm,← mul_pow]; /-> ⊢ sgn s = ↑↑(Equiv.Perm.sign s) * (-1 * -1) ^ nv x -/ simp [sgn]
lemma det_sum {n x} (hx : x ∈ Bx n) (h : Inj x) (i) (f : ℕ → ℝ) (z : ∀ a, f a ≠ 0 → ∃ y, det x y ≠ 0 ∧ y i = a) :
    ∑ a ∈ range n, f a = ∑ p, if spn p = spn i then f (x p) else 0 := by
  rw [← sum_filter]; symm
  --> ⊢ ∑ a with spn a = spn i, f (x a) = ∑ a ∈ range n, f a
  refine sum_of_injOn x (fun a ha b hb => h a b (by simp_all)) (fun a _ => by simpa using mB.1 hx a) (fun a _ e => ?_) fun _ _ => rfl
  --> a : ℕ;  x✝ : a ∈ range n;  e : a ∉ x '' ↑{a | spn a = spn i}  ⊢ f a = 0
  by_contra c'; obtain ⟨y,c,rfl⟩ := z a c'; obtain ⟨s,hs,rfl⟩ := det_ne c
  --> s : Pm;  hs : s ∈ Gr;  c : det x (x ∘ ⇑s) ≠ 0;  x✝ : (x ∘ ⇑s) i ∈ range n
  --> e : (x ∘ ⇑s) i ∉ x '' ↑{a | spn a = spn i};  c' : ¬f ((x ∘ ⇑s) i) = 0  ⊢ False
  exact e ⟨s i,by simpa using mG.1 hs i,rfl⟩
lemma sort_ex (x : Ix) : ∃ s ∈ Gr, ∀ i j, i ≤ j → spn i = spn j → x (s i) ≤ x (s j) := by
  let f (i : Fin 8) : Bool ×ₗ ℕ := toLex (!spn i,x i)
  have m := Tuple.monotone_sort f
  --> m : Monotone (f ∘ ⇑(Tuple.sort f))
  have : (fun i => !spn i) ∘ Tuple.sort f = (fun i => !spn i) ∘ (1:Pm) := Tuple.unique_monotone (fun a b h => Prod.Lex.monotone_fst _ _ (m h)) (by decide)
  have e (i) : spn (Tuple.sort f i) = spn i := by simpa using congrFun this i
  refine ⟨_,mG.2 e,fun i j l s => ?_⟩
  --> i j : Fin 8;  l : i ≤ j;  s : spn i = spn j  ⊢ x ((Tuple.sort f) i) ≤ x ((Tuple.sort f) j)
  have := m l; simp only [comp_apply] at this
  --> this : f ((Tuple.sort f) i) ≤ f ((Tuple.sort f) j)
  generalize Tuple.sort f = t at *
  --> t : Equiv.Perm (Fin 8);  m : Monotone (f ∘ ⇑t)
  --> this✝ : (fun i => !spn i) ∘ ⇑t = (fun i => !spn i) ∘ ⇑1;  e : ∀ (i : Fin 8), spn (t i) = spn i
  --> this : f (t i) ≤ f (t j)  ⊢ x (t i) ≤ x (t j)
  simpa [f,Prod.Lex.le_iff,e,s] using this

end PartT
section PartD
abbrev G8 := GS Cfg
def dh (i : Fin 8) (u v : Cfg → ℝ) (x : Cfg) := ∑ k, D (e8 i k) u x*D (e8 i k) v x/2+(28-35/‖x i‖)*(u x*v x)
lemma dh_int {u v} (h : Good u) (g : Good v) (i) : Integrable (dh i u v) :=
  (((hi ((Dec.sum (s := univ) fun k _ => ((h.dd (e8 i k)).mul (g.dd (e8 i k))).div 2).add ((h.d.mul g.d).cmul 28)).int).sub ((hi ((h.d.mul g.d).nuc i 1 (by simp))).cmul 35)).eq (fun x => by unfold dh; ring) rfl).1
def dV (i j : Fin 8) (u v : Cfg → ℝ) (x : Cfg) := kn 0 ‖x i-x j‖*(u x*v x)
def dn (u v : Cfg → ℝ) (x : Cfg) := ∑ i, ∑ k, D (e8 i k) u x*D (e8 i k) v x/2+(coulomb nuclei x+224)*(u x*v x)
lemma coul_eq (x : Cfg) : coulomb nuclei x = ∑ i, (∑ j ∈ Iio i, 1/‖x i-x j‖-35/‖x i‖) := by
  have : (!₂[0,0,0] : Space) = 0 := by ext i; /-> i : Fin 3  ⊢ !₂[0, 0, 0].ofLp i = WithLp.ofLp 0 i -/ fin_cases i <;> rfl
  simp [coulomb,nuclei,this]
lemma dn_hi {u v} (h : Good u) (g : Good v) : HI volume (dn u v) (∑ i, (∫ x, dh i u v x)+1/2*∑ i, ∑ j ∈ univ.erase i, ∫ x, dV i j u v x) := by
  refine ((HI.sum _ fun i _ => hi (dh_int h g i)).add ((HI.sum _ fun i _ => HI.sum _ fun j e => hi ((h.d.mul g.d).pair (nee e) 0)).cmul _)).eq (fun x => ?_) rfl
  --> x : Cfg
  --> ⊢ dn u v x = ∑ i, dh i u v x + 1 / 2 * ∑ i, ∑ i_1 ∈ univ.erase i, kn 0 ‖x i - x i_1‖ * (u x * v x)
  rw [phalf,dn,coul_eq]
  --> ⊢ ∑ i, ∑ k, D (e8 i k) u x * D (e8 i k) v x / 2 + (∑ i, (∑ j < i, 1 / ‖x i - x j‖ - 35 / ‖x i‖) + 224) * (u x * v x) = ∑ i, dh i u v x + 1 / 2 * ∑ i, ∑ j < i, (kn 0 ‖x i - x j‖ * (u x * v x) + kn 0 ‖x j - x i‖ * (u x * v x))
  have e (i j) : kn 0 ‖x i-x j‖*(u x*v x)+kn 0 ‖x j-x i‖*(u x*v x) = 1/‖x i-x j‖*(2*(u x*v x)) := by simp [kn,norm_sub_rev (x j)]; /-> ⊢ ‖x i - x j‖⁻¹ * (u x * v x) + ‖x i - x j‖⁻¹ * (u x * v x) = ‖x i - x j‖⁻¹ * (2 * (u x * v x)) -/ ring
  simp only [e,dh,sum_add_distrib,← sum_mul,sum_sub_distrib]; simp; /-> ⊢ … + (∑ x_1, ∑ x_2 < x_1, ‖x x_1 - x x_2‖⁻¹ - ∑ x_1, 35 / ‖x x_1‖ + 224) * (u x * v x) = ∑ i, ∑ k, D (e8 i k) u x * D (e8 i k) v x / 2 + (8 * 28 - ∑ x_1, 35 / ‖x x_1‖) * (u x * v x) + 2⁻¹ * ((∑ x_1, ∑ x_2 < x_1, ‖x x_1 - x x_2‖⁻¹) * (2 * (u x * v x))) -/ ring
def bF := mkB (fun u v : G8 => dn u.1 v.1) (fun u v => (dn_hi u.2 v.2).1) (by
  --> ⊢ ∀ (u v w : ↥(GS Cfg)) (c : ℝ), ∀ x ∈ U, dn (↑(u + v)) (↑w) x = dn (↑u) (↑w) x + dn (↑v) (↑w) x ∧ dn (↑(c • u)) (↑w) x = c * dn (↑u) (↑w) x ∧ dn (↑w) (↑(u + v)) x = dn (↑w) (↑u) x + dn (↑w) (↑v) x ∧ dn (↑w) (↑(c • u)) x = c * dn (↑w) (↑u) x
  intro u v w c x hx; simp only [dn,Submodule.coe_add,Submodule.coe_smul,Da _ _ hx,Ds _ hx,Pi.add_apply,Pi.smul_apply,smul_eq_mul,mul_add,add_mul,add_div,sum_add_distrib,mul_left_comm _ c,mul_assoc,mul_div_assoc,← mul_sum]; /-> u v w : ↥(GS Cfg);  c : ℝ;  x : Cfg;  hx : x ∈ U  ⊢ (long) -/ grind)
def Dz (u : Cfg → ℝ) := D (fun _ => e3 2) u
lemma Dz_eq (u x) : Dz u x = ∑ i, D (e8 i 2) u x := by simp only [Dz,D,← map_sum,e8,univ_sum_single]
def bP := mkB (fun (u v : G8) x => u.1 x*Dz v.1 x) (fun u v => ((gd u).d.ip ((gd v).dd _)).1) (by intro u v w c x hx; simp [Dz,Da _ _ hx,Ds _ hx]; grind)
lemma hiF (u v : G8) : HI volume (dn u.1 v.1) (bF u v) := hi (dn_hi u.2 v.2).1
lemma hiI (u v : G8) : HI volume (fun x => u.1 x*v.1 x) (bI u v) := (gd u).d.ip (gd v).d
lemma hiZ (u v : G8) : HI volume (fun x => u.1 x*Dz v.1 x) (bP u v) := (gd u).d.ip ((gd v).dd _)
lemma bI_s (u v : G8) : bI u v = bI v u := ip_comm _ _
lemma bP_a (u v : G8) : bP u v = -bP v u := by
  have := ((hiZ u v).add (hiZ v u)).2.symm.trans ((HI.sum univ fun i _ => ((gd u).mul (gd v)).ibp i 2).on (fun x hx => by simp only [Dz_eq,D_mul ((gd u).df hx) ((gd v).df hx)]; dist; scr) rfl).2
  --> this : (bP u) v + (bP v) u = ∑ i, 0
  simp at this; /-> this : (bP u) v + (bP v) u = 0 -/ linarith
def xc (i : Fin 8) (k : Fin 3) : Cfg →L[ℝ] ℝ := (EuclideanSpace.proj k).comp (ContinuousLinearMap.proj (φ := fun _ => Space) i)
@[simp] lemma xc_ap (i k x) : xc i k x = x i k := rfl
lemma xc_e8 (i k j l) : e8 j l i k = if i = j then (if k = l then 1 else 0) else 0 := by by_cases e : i = j <;> simp [e8,e]
lemma gauge {E : ℝ} (H : ∀ u : G8, Pauli 5 u.1 → E*bI u u ≤ bF u u) (u v : G8) (pu : Pauli 5 u.1) (pv : Pauli 5 v.1) (k : ℝ) :
    2*k*bP u v ≤ bF u u+bF v v+(4*k^2-E)*(bI u u+bI v v) := by
  obtain ⟨L,hL⟩ : ∃ L : Cfg →L[ℝ] ℝ, ∀ x, L x = k*∑ i, x i 2 := ⟨k•∑ i, xc i 2,by simp⟩
  have dc (w x) : D w (fun x => Real.cos (L x)) x = -L w*Real.sin (L x) := by simp [D,L.hasFDerivAt.cos.fderiv]; /-> ⊢ Real.sin (L x) * L w = L w * Real.sin (L x) -/ ring
  have ds (w x) : D w (fun x => Real.sin (L x)) x = L w*Real.cos (L x) := by simp [D,L.hasFDerivAt.sin.fderiv]; /-> ⊢ Real.cos (L x) * L w = L w * Real.cos (L x) -/ ring
  have tc : Tm fun x => Real.cos (L x) := .bdd (by fun_prop) 1 fun _ _ => Real.abs_cos_le_one _
  have ts : Tm fun x => Real.sin (L x) := .bdd (by fun_prop) 1 fun _ _ => Real.abs_sin_le_one _
  have le (i l) : L (e8 i l) = if 2 = l then k else 0 := by simp [hL,xc_e8]
  have K (u v : G8) (pu : Pauli 5 u.1) (pv : Pauli 5 v.1) (s : ℝ) : ∃ w : G8, Pauli 5 w.1 ∧ ∀ x ∈ U, w.1 x = Real.cos (L x)*u.1 x+s*(Real.sin (L x)*v.1 x) ∧ ∀ e, D e w.1 x = Real.cos (L x)*(D e u.1 x+s*L e*v.1 x)+Real.sin (L x)*(s*D e v.1 x-L e*u.1 x) := by
    have a := (gd u).tmul (by fun_prop) tc fun w => by rw [funext (dc w)]; /-> w : Cfg  ⊢ Tm fun x => -L w * Real.sin (L x) -/ exact (Tm.const _).mul ts
    --> a : Good fun x => Real.cos (L x) * ↑u x
    have b := (gd v).tmul (by fun_prop) ts fun w => by rw [funext (ds w)]; /-> w : Cfg  ⊢ Tm fun x => L w * Real.cos (L x) -/ exact (Tm.const _).mul tc
    --> b : Good fun x => Real.sin (L x) * ↑v x
    refine ⟨⟨_,a.add (b.cmul s)⟩,fun i j n e x => ?_,fun x hx => ⟨rfl,fun e => ?_⟩⟩
    --> i j : Fin 8;  n : i ≠ j;  e : ↑i < 5 ↔ ↑j < 5;  x : Fin 8 → Space
    --> ⊢ ↑⟨fun x => …, ⋯⟩ (x ∘ ⇑(Equiv.swap i j)) = -↑⟨fun x => Real.cos (L x) * ↑u x + s * (Real.sin (L x) * ↑v x), ⋯⟩ x
    · simp only [pu i j n e,pv i j n e,hL,comp_apply,Equiv.sum_comp _ fun i => x i 2]; /-> ⊢ Real.cos (k * ∑ x_1, (x x_1).ofLp 2) * -↑u x + s * (Real.sin (k * ∑ x_1, (x x_1).ofLp 2) * -↑v x) = -(Real.cos (k * ∑ x_1, (x x_1).ofLp 2) * ↑u x + s * (Real.sin (k * ∑ x_1, (x x_1).ofLp 2) * ↑v x)) -/ ring
    --> x : Cfg;  hx : x ∈ U;  e : Cfg  ⊢ D e (↑⟨fun x => …, ⋯⟩) x = …
    · rw [D_add a (b.cmul s) hx,D_cmul b hx,D_mul (by fun_prop) ((gd u).df hx),D_mul (by fun_prop) ((gd v).df hx),dc,ds]; /-> ⊢ -L e * Real.sin (L x) * ↑u x + Real.cos (L x) * D e (↑u) x + s * (L e * Real.cos (L x) * ↑v x + Real.sin (L x) * D e (↑v) x) = … -/ ring
  obtain ⟨a,pa,ha⟩ := K u v pu pv 1
  --> a : ↥G8;  pa : Pauli 5 ↑a
  --> ha : ∀ x ∈ U, ↑a x = Real.cos (L x) * ↑u x + 1 * (Real.sin (L x) * ↑v x) ∧ ∀ (e : Cfg), D e (↑a) x = Real.cos (L x) * (D e (↑u) x + 1 * L e * ↑v x) + Real.sin (L x) * (1 * D e (↑v) x - L e * ↑u x)
  obtain ⟨b,pb,hb⟩ := K v u pv pu (-1)
  --> b : ↥G8;  pb : Pauli 5 ↑b
  --> hb : ∀ x ∈ U, ↑b x = Real.cos (L x) * ↑v x + -1 * (Real.sin (L x) * ↑u x) ∧ ∀ (e : Cfg), D e (↑b) x = Real.cos (L x) * (D e (↑v) x + -1 * L e * ↑u x) + Real.sin (L x) * (-1 * D e (↑u) x - L e * ↑v x)
  have := (((((hiF u u).add (hiF v v)).add (((hiI u u).add (hiI v v)).cmul (4*k^2-E))).add (((hiZ v u).sub (hiZ u v)).cmul k)).sub (((hiF a a).add (hiF b b)).sub (((hiI a a).add (hiI b b)).cmul E))).nn (HasU.ae.mono fun x hx => by
    --> x : Cfg;  hx : x ∈ U
    --> ⊢ 0 ≤ dn (↑u) (↑u) x + dn (↑v) (↑v) x + (4 * k ^ 2 - E) * (↑u x * ↑u x + ↑v x * ↑v x) + k * (↑v x * Dz (↑u) x - ↑u x * Dz (↑v) x) - (dn (↑a) (↑a) x + dn (↑b) (↑b) x - E * (↑a x * ↑a x + ↑b x * ↑b x))
    simp only [dn,(ha x hx).1,(ha x hx).2,(hb x hx).1,(hb x hx).2,Dz_eq,le,Fin.sum_univ_three,Fin.sum_univ_eight,Fin.reduceEq,if_true,if_false]
    have := Real.sin_sq (L x); apply le_of_eq; generalize Real.sin (L x) = s at *; generalize Real.cos (L x) = c at *
    --> s c : ℝ;  this : s ^ 2 = 1 - c ^ 2  ⊢ (long)
    ring_nf; simp only [this]; ring)
  --> this : 0 ≤ (bF u) u + (bF v) v + (4 * k ^ 2 - E) * ((bI u) u + (bI v) v) + k * ((bP v) u - (bP u) v) - ((bF a) a + (bF b) b - E * ((bI a) a + (bI b) b))
  rw [bP_a v u] at this; /-> this : 0 ≤ … + k * (-(bP u) v - (bP u) v) - … -/ linarith [H a pa,H b pb]
-- rotations
def tv (a b : Fin 3) : Cfg →L[ℝ] Cfg := ∑ i, ((xc i a).smulRight (e8 i b)-(xc i b).smulRight (e8 i a))
lemma tv_ap (a b x i) : tv a b x i = x i a•e3 b-x i b•e3 a := by simp [tv,e8,Pi.single_apply]
lemma turn_eq (a b u) (x : Cfg) : turn a b u x = D (tv a b x) u x := by
  unfold turn D; congr 1; ext i k; /-> i : Fin 8;  k : Fin 3  ⊢ (EuclideanSpace.single b ((x i).ofLp a) - EuclideanSpace.single a ((x i).ofLp b)).ofLp k = ((tv a b) x i).ofLp k -/ simp [tv_ap]
lemma turn_ibp {u : Cfg → ℝ} (h : Good u) {a b} (n : a ≠ b) : HI volume (turn a b u) 0 := by
  have d (i k w) : D w (xc i k) = fun _ => w i k := by funext x; /-> x : Cfg  ⊢ D w (⇑(xc i k)) x = (w i).ofLp k -/ simp only [D,ContinuousLinearMap.fderiv,xc_ap]
  --> d : ∀ (i : Fin 8) (k : Fin 3) (w : Cfg), D w ⇑(xc i k) = fun x => (w i).ofLp k
  have g (i k) := h.tmul (xc i k).contDiff.contDiffOn (.clm _) fun w => by rw [d]; /-> i : Fin 8;  k : Fin 3;  w : Cfg  ⊢ Tm fun x => (w i).ofLp k -/ exact .const _
  --> g : ∀ (i : Fin 8) (k : Fin 3), Good fun x => (xc i k) x * u x
  refine (HI.sum univ fun i _ => ((g i a).ibp i b).sub ((g i b).ibp i a)).on (fun x hx => ?_) (by simp)
  --> x : Cfg;  hx : x ∈ U
  --> ⊢ turn a b u x = ∑ i, (D (e8 i b) (fun x => (xc i a) x * u x) x - D (e8 i a) (fun x => (xc i b) x * u x) x)
  simp only [D_mul (xc _ _).differentiableAt (h.df hx),d,xc_e8]; /-> ⊢ turn a b u x = ∑ x_1, ((if True then if a = b then 1 else 0 else 0) * u x + (xc x_1 a) x * D (e8 x_1 b) u x - ((if True then if b = a then 1 else 0 else 0) * u x + (xc x_1 b) x * D (e8 x_1 a) u x)) -/ simp [n,n.symm,turn_eq,D,tv]
abbrev Sm (u : Cfg → ℝ) := ContDiffOn ℝ (⊤:ℕ∞) u U
lemma Sm.df {u} (h : Sm u) {x} (hx : x ∈ U) : DifferentiableAt ℝ u x := (h.contDiffAt (HasU.op.mem_nhds hx)).differentiableAt (by simp)
lemma Sm.tu {u} (h : Sm u) (a b) : Sm (turn a b u) := by
  rw [funext (turn_eq a b u)]; /-> ⊢ Sm fun x => D ((tv a b) x) u x -/ exact (h.fderiv_of_isOpen HasU.op (by simp)).clm_apply (tv a b).contDiff.contDiffOn
lemma turn_congr {u v : Cfg → ℝ} (h : ∀ x ∈ U, u x = v x) {x} (hx : x ∈ U) (a b) : turn a b u x = turn a b v x := D_congr h hx _
lemma turn_mul {u v} (h : Sm u) (g : Sm v) {x} (hx : x ∈ U) (a b) : turn a b (fun x => u x*v x) x = turn a b u x*v x+u x*turn a b v x := D_mul (h.df hx) (g.df hx) _
lemma turn_add {u v} (h : Sm u) (g : Sm v) {x} (hx : x ∈ U) (a b) : turn a b (fun x => u x+v x) x = turn a b u x+turn a b v x := by simp [turn,fderiv_fun_add (h.df hx) (g.df hx)]
def T2 (u : Cfg → ℝ) (x : Cfg) := ∑ q : Fin 3, turn q (q+1) (turn q (q+1) u) x
lemma T2_eq (u x) : T2 u x = turn 0 1 (turn 0 1 u) x+turn 1 2 (turn 1 2 u) x+turn 2 0 (turn 2 0 u) x := by simp [T2,Fin.sum_univ_three]
lemma turn_cpt {u : Cfg → ℝ} (c : ContDiff ℝ (⊤:ℕ∞) u) (h : HasCompactSupport u) (a b) : ContDiff ℝ (⊤:ℕ∞) (turn a b u) ∧ HasCompactSupport (turn a b u) :=
  ⟨by rw [funext (turn_eq a b u)]; exact (c.fderiv_right (by simp)).clm_apply (tv a b).contDiff, (h.fderiv ℝ).mono fun x hx e => hx (by simp [turn,e])⟩
lemma turn_zero {u : Cfg → ℝ} {x} (h : u =ᶠ[𝓝 x] 0) (a b) : turn a b u =ᶠ[𝓝 x] 0 := (h.fderiv (𝕜 := ℝ)).mono fun y e => by simp [turn,e]
lemma T2_zero {u : Cfg → ℝ} {x} (h : u =ᶠ[𝓝 x] 0) : T2 u x = 0 := sum_eq_zero fun q _ => (turn_zero (turn_zero h _ _) _ _).eq_of_nhds
structure Al (s : ℕ) (u : Cfg → ℝ) : Prop where
  p : Pauli 5 u
  f : PureSpin 5 u
  l : ∀ x ∈ U, T2 u x = -((s:ℝ)*(s+1))*u x
  i : HasSign (fun r => -r) ((-1)^(1-s)) u
lemma Al.mul {s u c} (h : Al s u) (su : Sm u) (sm : Sm c) (p : ∀ (t : Pm) (x : Cfg), c (x ∘ t) = c x) (n : ∀ x : Cfg, c ((fun r => -r) ∘ x) = c x) (t : ∀ x ∈ U, ∀ a b, turn a b c x = 0) : Al s fun x => c x*u x := by
  have k {u} (su : Sm u) (a b) (x) (hx : x ∈ U) : turn a b (fun x => c x*u x) x = c x*turn a b u x := by simp [turn_mul sm su hx,t x hx]
  refine ⟨fun i j a b x => by simp [p,h.p i j a b],fun j a x => by simp only [p,← mul_sum,← h.f j a x],fun x hx => ?_,fun x => by simp only [n,h.i x]; /-> x : Fin 8 → Space  ⊢ c x * ((-1) ^ (1 - s) * u x) = (-1) ^ (1 - s) * (c x * u x) -/ ring⟩
  --> x : Cfg;  hx : x ∈ U  ⊢ T2 (fun x => c x * u x) x = -(↑s * (↑s + 1)) * (c x * u x)
  rw [mul_left_comm,← h.l x hx,T2,T2,mul_sum]; /-> ⊢ ∑ q, turn q (q + 1) (turn q (q + 1) fun x => c x * u x) x = ∑ i, c x * turn i (i + 1) (turn i (i + 1) u) x -/ exact sc fun q _ => by rw [turn_congr (k su _ _) hx,k (su.tu _ _) _ _ x hx]
def AS8 (s : ℕ) : Submodule ℝ G8 where
  carrier := {u | Al s u.1}
  zero_mem' := ⟨by simp [Pauli],by simp [PureSpin],fun x _ => by simpa using T2_zero .rfl,by simp [HasSign]⟩
  smul_mem' c u h := Al.mul (c := fun _ => c) h (gd u).s contDiffOn_const (by simp) (by simp) (by simp [turn])
  add_mem' {u v} (h : Al s u.1) (g : Al s v.1) := by
    --> ⊢ u + v ∈ {u | Al s ↑u}
    show Al s fun x => u.1 x+v.1 x
    refine ⟨fun i j a b x => by simp only [g.p i j a b,h.p i j a b]; ring,fun j a x => by simp only [sum_add_distrib,← h.f j a x,← g.f j a x],fun x hx => ?_,fun x => by simp only [g.i x,h.i x]; /-> x : Fin 8 → Space  ⊢ (-1) ^ (1 - s) * ↑u x + (-1) ^ (1 - s) * ↑v x = (-1) ^ (1 - s) * (↑u x + ↑v x) -/ ring⟩
    --> x : Cfg;  hx : x ∈ U  ⊢ T2 (fun x => ↑u x + ↑v x) x = -(↑s * (↑s + 1)) * (↑u x + ↑v x)
    rw [mul_add _ (u.1 x),← h.l x hx,← g.l x hx,T2,T2,T2,← sum_add_distrib]
    --> ⊢ ∑ q, turn q (q + 1) (turn q (q + 1) fun x => ↑u x + ↑v x) x = ∑ x_1, (turn x_1 (x_1 + 1) (turn x_1 (x_1 + 1) ↑u) x + turn x_1 (x_1 + 1) (turn x_1 (x_1 + 1) ↑v) x)
    exact sc fun q _ => by rw [turn_congr (fun x hx => turn_add (gd u).s (gd v).s hx _ _) hx,turn_add (Sm.tu (gd u).s _ _) (Sm.tu (gd v).s _ _) hx]
def Sys (s : ℕ) : Particles 8 := (molecule 8 5 nuclei).restrict fun ψ => PureSpin 5 ψ ∧ HasOrbitalMomentum s ψ ∧ HasSign (fun r => -r) ((-1)^(1-s)) ψ
def Cp (u : G8) := ContDiff ℝ (⊤:ℕ∞) u.1 ∧ HasCompactSupport u.1
lemma en_eq (s) (u : G8) : (Sys s).energy u.1 = bF u u-224*bI u u := (((hiF u u).sub ((hiI u u).cmul 224)).eq (fun x => by
  --> ⊢ kinetic (Sys s).mass (↑u) x + (Sys s).potential x * ↑u x ^ 2 = dn (↑u) (↑u) x - 224 * (↑u x * ↑u x)
  simp [Sys,Particles.restrict,molecule,kinetic,dn,D,e8,e3,sq,show nuclearRepulsion nuclei = 0 by simp [nuclei,nuclearRepulsion]]; ring) rfl).2
lemma st_of {s u} (c : Cp u) (h : Al s u.1) (n : bI u u = 1) : (Sys s).IsState u.1 := by
  refine ⟨c.1,c.2,⟨h.p,h.f,fun x => ?_,h.i⟩,by simp only [sq]; /-> ⊢ ∫ (x : Fin 8 → Space), ↑u x * ↑u x = 1 -/ exact n⟩
  --> x : Fin 8 → Space
  --> ⊢ turn 0 1 (turn 0 1 ↑u) x + turn 1 2 (turn 1 2 ↑u) x + turn 2 0 (turn 2 0 ↑u) x = -(↑s * (↑s + 1)) * ↑u x
  rw [← T2_eq]
  --> ⊢ T2 (↑u) x = -(↑s * (↑s + 1)) * ↑u x
  have k : Continuous (T2 u.1) := continuous_finset_sum _ fun q _ => (turn_cpt (turn_cpt c.1 c.2 _ _).1 (turn_cpt c.1 c.2 _ _).2 _ _).1.continuous
  exact congrFun (Measure.eq_of_ae_eq (HasU.ae.mono h.l) k (continuous_const.mul c.1.continuous)) x
lemma of_st {s f} (h : (Sys s).IsState f) : ∃ u : G8, u.1 = f ∧ Cp u ∧ Al s u.1 ∧ bI u u = 1 := by
  obtain ⟨a,b,⟨p,q,l,i⟩,n⟩ := h
  --> a : ContDiff ℝ (↑⊤) f;  b : HasCompactSupport f;  n : ∫ (x : Fin 8 → Space), f x ^ 2 = 1
  --> p : (molecule 8 5 nuclei).Allowed f;  q : PureSpin 5 f;  l : HasOrbitalMomentum s f
  --> i : HasSign (fun r => -r) ((-1) ^ (1 - s)) f
  exact ⟨⟨f,Good.cpt a b⟩,rfl,⟨a,b⟩,⟨p,q,fun x _ => (T2_eq _ _).trans (l x),i⟩,by simp only [sq] at n; /-> n : ∫ (x : Fin 8 → Space), f x * f x = 1  ⊢ (bI ⟨f, ⋯⟩) ⟨f, ⋯⟩ = 1 -/ exact n⟩
lemma Cp.smul {u} (h : Cp u) (c : ℝ) : Cp (c•u) := ⟨h.1.const_smul c,h.2.smul_left (f := fun _ => c)⟩
def ro (x : Cfg) := ∑ i, (‖x i‖^2+(‖x i‖^2)⁻¹)
lemma ro_le (x : Cfg) (i) : ‖x i‖^2+(‖x i‖^2)⁻¹ ≤ ro x := single_le_sum (f := fun i => ‖x i‖^2+(‖x i‖^2)⁻¹) (fun _ _ => by positivity) (mem_univ i)
lemma ro_sm : Sm ro := ContDiffOn.sum fun i _ =>
  have : Sm fun x => ‖x i‖^2 := ((contDiff_apply ℝ Space i).norm_sq ℝ).contDiffOn
  this.add (this.inv fun x hx => (pow_pos (npos (hx i)) 2).ne')
lemma D_ro {x : Cfg} (hx : x ∈ U) (w) : D w ro x = ∑ i, 2*inner ℝ (x i) (w i)*(1-(‖x i‖^4)⁻¹) := by
  have a (i) := (hasFDerivAt_apply (𝕜 := ℝ) i x).norm_sq
  --> a : ∀ (i : Fin 8), HasFDerivAt (fun x => ‖x i‖ ^ 2) (2 • (innerSL ℝ) (x i) ∘SL ContinuousLinearMap.proj i) x
  have := HasFDerivAt.fun_sum (u := univ) fun i _ => (a i).add ((hasDerivAt_inv (pow_pos (npos (hx i)) 2).ne').comp_hasFDerivAt x (a i))
  --> this : HasFDerivAt (fun y => ∑ i, ((fun x => ‖x i‖ ^ 2) + (fun y => y⁻¹) ∘ fun x => ‖x i‖ ^ 2) y) (∑ i, (2 • (innerSL ℝ) (x i) ∘SL ContinuousLinearMap.proj i + -((‖x i‖ ^ 2) ^ 2)⁻¹ • 2 • (innerSL ℝ) (x i) ∘SL ContinuousLinearMap.proj i)) x
  rw [D,show fderiv ℝ ro x = _ from this.fderiv,ContinuousLinearMap.sum_apply]; refine sc fun i _ => ?_; simp; /-> i : Fin 8;  x✝ : i ∈ univ  ⊢ 2 * inner ℝ (x i) (w i) + -(((‖x i‖ ^ 2) ^ 2)⁻¹ * (2 * inner ℝ (x i) (w i))) = … -/ ring
lemma cutoff : ∃ (C : ℝ) (c : ℝ → Cfg → ℝ), (∀ x ∈ U, ∀ᶠ n in atTop, c n =ᶠ[𝓝 x] 1) ∧ ∀ n, 0 < n → Sm (c n) ∧ HasCompactSupport (c n) ∧ (∀ x ∉ U, c n =ᶠ[𝓝 x] 0) ∧
    (∀ s u, Al s u → Sm u → Al s fun x => c n x*u x) ∧ ∀ x ∈ U, |c n x| ≤ 1 ∧ ∀ i k, |D (e8 i k) (c n) x| ≤ C/‖x i‖ := by
  let b : ContDiffBump (0:ℝ) := ⟨1,2,by norm_num,by norm_num⟩
  have bd : ContDiff ℝ (⊤:ℕ∞) b := b.contDiff
  obtain ⟨C,hC⟩ := (b.hasCompactSupport.deriv.mul_right (f' := id)).exists_bound_of_continuous ((bd.continuous_deriv (by simp)).mul continuous_id)
  --> C : ℝ;  hC : ∀ (x : ℝ), ‖(deriv ↑b * id) x‖ ≤ C
  let c (n : ℝ) (x : Cfg) := if ∀ i, x i ≠ 0 then b (ro x/n) else 0
  have e (n) (x) (hx : x ∈ U) : c n x = b (ro x/n) := if_pos hx
  have r0 (x) : 0 ≤ ro x := by unfold ro; /-> ⊢ 0 ≤ ∑ i, (‖x i‖ ^ 2 + (‖x i‖ ^ 2)⁻¹) -/ positivity
  refine ⟨C*2,c,fun x hx => ?_,fun n hn => ?_⟩
  --> x : Cfg;  hx : x ∈ U  ⊢ ∀ᶠ (n : ℝ) in atTop, c n =ᶠ[𝓝 x] 1
  · filter_upwards [eventually_gt_atTop (ro x)] with n hn
    --> n : ℝ;  hn : ro x < n
    filter_upwards [HasU.op.mem_nhds hx,(ro_sm.df hx).continuousAt.eventually (gt_mem_nhds hn)] with y hy l
    --> y : Cfg;  hy : y ∈ U;  l : ro y < n  ⊢ c n y = 1 y
    have := r0 y; have n0 := this.trans l.le
    --> this : 0 ≤ ro y;  n0 : 0 ≤ n
    rw [e n y hy]; /-> ⊢ ↑b (ro y / n) = 1 y -/ exact b.one_of_mem_closedBall (by simpa [b,abs_of_nonneg,this,n0] using div_le_one_of_le₀ l.le n0)
  --> n : ℝ;  hn : 0 < n
  --> ⊢ Sm (c n) ∧ HasCompactSupport (c n) ∧ (∀ x ∉ U, c n =ᶠ[𝓝 x] 0) ∧ … ∧ ∀ x ∈ U, |c n x| ≤ 1 ∧ ∀ (i : Fin 8) (k : Fin 3), |D (e8 i k) (c n) x| ≤ C * 2 / ‖x i‖
  have sm : Sm (c n) := (bd.comp_contDiffOn (ro_sm.div_const n)).congr (e n)
  have d (x) (hx : x ∈ U) (w) : D w (c n) x = deriv b (ro x/n)/n*D w ro x := by
    have := (((bd.differentiable (by simp)) _).hasDerivAt.comp (ro x) ((hasDerivAt_id' (ro x)).div_const n)).comp_hasFDerivAt x (ro_sm.df hx).hasFDerivAt
    --> this : HasFDerivAt ((↑b ∘ fun x => x / n) ∘ ro) ((deriv (↑b) (ro x / n) * (1 / n)) • fderiv ℝ ro x) x
    rw [D_congr (e n) hx,D,show fderiv ℝ (fun x => b (ro x/n)) x = _ from this.fderiv]; /-> ⊢ ((deriv (↑b) (ro x / n) * (1 / n)) • fderiv ℝ ro x) w = deriv (↑b) (ro x / n) / n * D w ro x -/ simp [D,div_eq_mul_inv]
  have sp (x) (h : c n x ≠ 0) (i) : ‖x i‖^2 < 2*n ∧ (2*n)⁻¹ < ‖x i‖^2 := by
    have hx : x ∈ U := by_contra fun k => h (if_neg k)
    have : ro x/n < 2 := by_contra fun k => h ((e n x hx).trans (b.zero_of_le_dist ((not_lt.1 k).trans (by rw [dist_zero_right]; /-> k : ¬ro x / n < 2  ⊢ ro x / n ≤ ‖ro x / n‖ -/ exact le_abs_self _))))
    rw [div_lt_iff₀ hn] at this; have p := pow_pos (npos (hx i)) 2
    --> this : ro x < 2 * n;  p : 0 < ‖x i‖ ^ 2
    rw [inv_lt_comm₀ (by positivity) p]; /-> ⊢ ‖x i‖ ^ 2 < 2 * n ∧ (‖x i‖ ^ 2)⁻¹ < 2 * n -/ constructor <;> linarith [ro_le x i,inv_pos.2 p]
  refine ⟨sm,.intro (isCompact_closedBall 0 √(2*n)) fun x hx => by_contra fun h => hx ?_,fun x hx => ?_,fun s u h su => h.mul su sm (fun t x => ?_) (by simp [c,ro]) fun x hx a b => ?_,fun x hx => ⟨by rw [e n x hx,abs_of_nonneg b.nonneg]; exact b.le_one,fun i k => ?_⟩⟩
  --> x : Cfg;  hx : x ∉ Metric.closedBall 0 √(2 * n);  h : ¬c n x = 0  ⊢ x ∈ Metric.closedBall 0 √(2 * n)
  · rw [mem_closedBall_zero_iff,pi_norm_le_iff_of_nonempty]; /-> ⊢ ∀ (b : Fin 8), ‖x b‖ ≤ √(2 * n) -/ exact fun i => Real.le_sqrt_of_sq_le (sp x h i).1.le
  --> x : Cfg;  hx : x ∉ U  ⊢ c n =ᶠ[𝓝 x] 0
  · obtain ⟨i,hi⟩ := not_forall_not.1 hx
    --> i : Fin 8;  hi : x i = 0
    filter_upwards [(show ContinuousAt (fun x : Cfg => ‖x i‖^2) x from ((continuous_apply i).norm.pow 2).continuousAt).eventually (gt_mem_nhds (show _ < (2*n)⁻¹ by simp [hi,hn]))] with y hy
    --> y : Cfg;  hy : ‖y i‖ ^ 2 < (2 * n)⁻¹  ⊢ c n y = 0 y
    exact by_contra fun h => (sp y h i).2.not_gt hy
  --> s : ℕ;  u : Cfg → ℝ;  h : Al s u;  su : Sm u;  t : Pm;  x : Cfg  ⊢ c n (x ∘ ⇑t) = c n x
  · simp only [c,ro,comp_apply,t.forall_congr_right (q := fun i => x i ≠ 0),Equiv.sum_comp t fun i => ‖x i‖^2+(‖x i‖^2)⁻¹]
  --> bd : ContDiff ℝ ↑⊤ ↑b✝;  hC : ∀ (x : ℝ), ‖(deriv ↑b✝ * id) x‖ ≤ C
  --> e : ∀ (n : ℝ), ∀ x ∈ U, c n x = ↑b✝ (ro x / n)
  --> d : ∀ x ∈ U, ∀ (w : Cfg), D w (c n) x = deriv (↑b✝) (ro x / n) / n * D w ro x;  s : ℕ;  u : Cfg → ℝ
  --> h : Al s u;  su : Sm u;  x : Fin 8 → Space;  hx : x ∈ U;  a b : Fin 3  ⊢ turn a b (c n) x = 0
  · have z (i) : inner ℝ (x i) (tv a b x i) = 0 := by simp [tv_ap,inner_sub_right,inner_smul_right,e3,EuclideanSpace.inner_single_right]; /-> ⊢ (x i).ofLp a * (x i).ofLp b - (x i).ofLp b * (x i).ofLp a = 0 -/ ring
    simp [turn_eq,d x hx,D_ro hx,z]
  --> x : Cfg;  hx : x ∈ U;  i : Fin 8;  k : Fin 3
  · have p := npos (hx i)
    --> p : 0 < ‖x i‖
    have : |D (e8 i k) ro x| ≤ 2*ro x/‖x i‖ := by
      rw [D_ro hx,sum_eq_single i (by simp +contextual [e8]) (by simp)]
      --> ⊢ |2 * inner ℝ (x i) (e8 i k i) * (1 - (‖x i‖ ^ 4)⁻¹)| ≤ 2 * ro x / ‖x i‖
      grw [← ro_le x i,abs_mul,abs_mul,abs_real_inner_le_norm,abs_sub]; simp [e8,e3]; apply le_of_eq; /-> ⊢ 2 * ‖x i‖ * (1 + (‖x i‖ ^ 4)⁻¹) = 2 * (‖x i‖ ^ 2 + (‖x i‖ ^ 2)⁻¹) / ‖x i‖ -/ field_simp
    grw [d x hx,abs_mul,this,← hC (ro x/n)]; simp [abs_div,abs_of_nonneg (r0 x)]; apply le_of_eq; /-> ⊢ |deriv (↑b) (ro x / n)| / |n| * (2 * ro x / ‖x i‖) = |deriv (↑b) (ro x / n)| * (ro x / |n|) * 2 / ‖x i‖ -/ ring
lemma dn_sq (u x) : dn u u x = ∑ i, ∑ k, D (e8 i k) u x^2/2+(coulomb nuclei x+224)*u x^2 := by simp only [dn,sq]
lemma var_ext {s} {E : ℝ} (H : ∀ u : G8, Cp u → Al s u.1 → E*bI u u ≤ bF u u) (u : G8) (h : Al s u.1) : E*bI u u ≤ bF u u := by
  obtain ⟨C,c,l,hc⟩ := cutoff
  --> C : ℝ;  c : ℝ → Cfg → ℝ;  l : ∀ x ∈ U, ∀ᶠ (n : ℝ) in atTop, c n =ᶠ[𝓝 x] 1
  --> hc : ∀ (n : ℝ), 0 < n → Sm (c n) ∧ HasCompactSupport (c n) ∧ (∀ x ∉ U, c n =ᶠ[𝓝 x] 0) ∧ (∀ (s : ℕ) (u : Cfg → ℝ), Al s u → Sm u → Al s fun x => c n x * u x) ∧ ∀ x ∈ U, |c n x| ≤ 1 ∧ ∀ (i : Fin 8) (k : Fin 3), |D (e8 i k) (c n) x| ≤ C / ‖x i‖
  have g := gd u
  --> g : Good ↑u
  let v (n : ℝ) (x) := c n x*u.1 x
  have k (n) (hn : 0 < n) : ∃ a, 0 ≤ a ∧ HI volume (fun x => dn (v n) (v n) x-E*(v n x*v n x)) a := by
    obtain ⟨a,b,z,al,-⟩ := hc n hn
    --> a : Sm (c n);  b : HasCompactSupport (c n);  z : ∀ x ∉ U, c n =ᶠ[𝓝 x] 0
    --> al : ∀ (s : ℕ) (u : Cfg → ℝ), Al s u → Sm u → Al s fun x => c n x * u x
    have : ContDiff ℝ (⊤:ℕ∞) (v n) := contDiff_iff_contDiffAt.2 fun x => by
      --> x : Cfg  ⊢ ContDiffAt ℝ (↑⊤) (v n) x
      by_cases hx : x ∈ U
      --> hx : x ∈ U
      · exact (a.mul g.s).contDiffAt (HasU.op.mem_nhds hx)
      --> hx : x ∉ U
      · exact (contDiffAt_const (c := 0)).congr_of_eventuallyEq ((z x hx).mono fun y e => by simp [v,e])
    let w : G8 := ⟨v n,Good.cpt this b.mul_right⟩
    exact ⟨_,sub_nonneg.2 (H w ⟨this,b.mul_right⟩ (al _ _ h g.s)),(hiF w w).sub ((hiI w w).cmul E)⟩
  have I := (hiF u u).sub ((hiI u u).cmul E)
  --> I : HI volume (fun x => dn (↑u) (↑u) x - E * (↑u x * ↑u x)) ((bF u) u - E * (bI u) u)
  have J := HI.sum univ fun i _ => HI.sum univ fun k _ => hi (((g.dd (e8 i k)).mul (g.dd (e8 i k))).int)
  --> J : HI volume (fun x => ∑ i, ∑ i_1, D (e8 i i_1) (↑u) x * D (e8 i i_1) (↑u) x) (∑ i, ∑ i_1, ∫ (x : Cfg), D (e8 i i_1) (↑u) x * D (e8 i i_1) (↑u) x)
  have V : Integrable fun x => (coulomb nuclei x+224-E)*u.1 x^2 := ((I.sub (J.cmul (1/2))).eq (fun x => by simp only [dn,← sum_div]; ring) rfl).1
  have K := (J.add (HI.sum univ fun i _ => HI.sum univ fun (k : Fin 3) _ => (hi ((g.d.mul g.d).nuc i 2 le_rfl)).cmul (C^2))).add (hi V.abs)
  --> K : HI volume (fun x => ∑ i, ∑ i_1, D (e8 i i_1) (↑u) x * D (e8 i i_1) (↑u) x + ∑ i, ∑ i_1, C ^ 2 * (1 / ‖x i‖ ^ 2 * (↑u x * ↑u x)) + |(coulomb nuclei x + 224 - E) * ↑u x ^ 2|) (((∑ i, ∑ i_1, ∫ (x : Cfg), D (e8 i i_1) (↑u) x * D (e8 i i_1) (↑u) x) + ∑ i, ∑ i_1, C ^ 2 * ∫ (x : Cfg), 1 / ‖x i‖ ^ 2 * (↑u x * ↑u x)) + ∫ (x : Cfg), |(coulomb nuclei x + 224 - E) * ↑u x ^ 2|)
  rw [← sub_nonneg,← I.2]
  --> ⊢ 0 ≤ ∫ (x : Cfg), (fun x => dn (↑u) (↑u) x - E * (↑u x * ↑u x)) x
  have p := eventually_gt_atTop (0:ℝ)
  --> p : ∀ᶠ (x : ℝ) in atTop, 0 < x
  refine ge_of_tendsto (tendsto_integral_filter_of_dominated_convergence _ (p.mono fun n hn => (k n hn).choose_spec.2.1.1) (p.mono fun n hn => HasU.ae.mono fun x hx => ?_) K.1 (HasU.ae.mono fun x hx => tendsto_const_nhds.congr' ((l x hx).mono fun n e => ?_))) (p.mono fun n hn => by obtain ⟨a,a0,b⟩ := k n hn; /-> n : ℝ;  hn : 0 < n;  a : ℝ;  a0 : 0 ≤ a;  b : HI volume (fun x => dn (v n) (v n) x - E * (v n x * v n x)) a  ⊢ 0 ≤ ∫ (a : Cfg), dn (v n) (v n) a - E * (v n a * v n a) -/ rwa [b.2])
  --> n : ℝ;  hn : 0 < n;  x : Cfg;  hx : x ∈ U
  --> ⊢ ‖dn (v n) (v n) x - E * (v n x * v n x)‖ ≤ ∑ i, ∑ i_1, D (e8 i i_1) (↑u) x * D (e8 i i_1) (↑u) x + ∑ i, ∑ i_1, C ^ 2 * (1 / ‖x i‖ ^ 2 * (↑u x * ↑u x)) + |(coulomb nuclei x + 224 - E) * ↑u x ^ 2|
  · obtain ⟨a,-,-,-,b⟩ := hc n hn
    --> a : Sm (c n);  b : ∀ x ∈ U, |c n x| ≤ 1 ∧ ∀ (i : Fin 8) (k : Fin 3), |D (e8 i k) (c n) x| ≤ C / ‖x i‖
    obtain ⟨b,d⟩ := b x hx
    --> b : |c n x| ≤ 1;  d : ∀ (i : Fin 8) (k : Fin 3), |D (e8 i k) (c n) x| ≤ C / ‖x i‖
    rw [dn_sq,add_sub_assoc]; refine (abs_add_le _ _).trans (add_le_add ?_ ?_)
    --> ⊢ |∑ i, ∑ k, D (e8 i k) (v n) x ^ 2 / 2| ≤ …
    · rw [abs_of_nonneg (by positivity)]; simp only [← sum_add_distrib]; gcongr with i _ k _
      --> i : Fin 8;  a✝¹ : i ∈ univ;  k : Fin 3;  a✝ : k ∈ univ
      --> ⊢ D (e8 i k) (v n) x ^ 2 / 2 ≤ D (e8 i k) (↑u) x * D (e8 i k) (↑u) x + C ^ 2 * (1 / ‖x i‖ ^ 2 * (↑u x * ↑u x))
      grw [D_mul (a.df hx) (g.df hx),add_sq_le,mul_pow,mul_pow,← sq_abs (c n x),b,← sq_abs (D _ (c n) x),d]; apply le_of_eq; /-> ⊢ 2 * ((C / ‖x i‖) ^ 2 * ↑u x ^ 2 + 1 ^ 2 * D (e8 i k) (↑u) x ^ 2) / 2 = … -/ ring
    --> ⊢ |(coulomb nuclei x + 224) * v n x ^ 2 - E * (v n x * v n x)| ≤ |(coulomb nuclei x + 224 - E) * ↑u x ^ 2|
    · calc _ = |c n x|^2*|(coulomb nuclei x+224-E)*u.1 x^2| := by rw [← abs_pow,← abs_mul]; congr 1; simp only [v]; /-> ⊢ (coulomb nuclei x + 224) * (c n x * ↑u x) ^ 2 - E * (c n x * ↑u x * (c n x * ↑u x)) = c n x ^ 2 * ((coulomb nuclei x + 224 - E) * ↑u x ^ 2) -/ ring
        _ ≤ _ := by grw [b]; /-> ⊢ 1 ^ 2 * |(coulomb nuclei x + 224 - E) * ↑u x ^ 2| ≤ |(coulomb nuclei x + 224 - E) * ↑u x ^ 2| -/ simp
  --> x : Cfg;  hx : x ∈ U;  n : ℝ;  e : c n =ᶠ[𝓝 x] 1
  --> ⊢ dn (↑u) (↑u) x - E * (↑u x * ↑u x) = (fun n => dn (v n) (v n) x - E * (v n x * v n x)) n
  · have : v n =ᶠ[𝓝 x] u.1 := e.mono fun y e => by simp [v,e]
    simp only [dn,D,this.fderiv_eq,this.eq_of_nhds]

end PartD
section PartN
class FF : Prop where
  al :   (∀ «A» : ℕ, «A» < (64 : ℕ) → (((Numerics.«al» «A») < (8 : ℕ)) ∧ ((0 : ℝ) < (Numerics.«nu» «A»))))
  orth :   (∀ «A» : ℕ, «A» < (64 : ℕ) → (∀ «C» : ℕ, «C» < (64 : ℕ) → ((«A» = «C») ∨ ((Numerics.«mm» (0 : ℕ) (0 : ℕ) «A» «C» (0 : ℕ) (0 : ℕ) (0 : ℕ)) = (0 : ℝ)))))
  harm … (the rest restates the numerics in Lean)
lemma mkFF (h : Facts) : FF := …  -- left out, as it's much like another proof

end PartN
section PartO
open MvPolynomial (X pderiv monomial coeff)
open Numerics hiding gd
lemma de_eq : de = dl := by funext a b; simp [de,dl]
lemma psdq {n m} (h : psd n m) (f) : 0 ≤ qf n m f f := h f
lemma Mo_mul (a b c i j k) : Mo a b c*Mo i j k = Mo (a+i) (b+j) (c+k) := by
  simp only [Mo,MvPolynomial.monomial_mul,mul_one]; congr 2; ext l; /-> l : Fin 3  ⊢ (ix a b c + ix i j k) l = (ix (a + i) (b + j) (c + k)) l -/ fin_cases l <;> rfl
lemma Mo_pd (a b c) : pderiv 0 (Mo a b c) = (a:ℝ)•Mo (a-1) b c ∧ pderiv 1 (Mo a b c) = (b:ℝ)•Mo a (b-1) c ∧ pderiv 2 (Mo a b c) = (c:ℝ)•Mo a b (c-1) := by
  refine ⟨?_,?_,?_⟩ <;> simp only [Mo,MvPolynomial.pderiv_monomial,MvPolynomial.smul_monomial] <;> (congr 1; congr 1; ext l; fin_cases l <;> simp) <;> simp
lemma SP_congr {P R} (h : ∀ x, ev x P = ev x R) : SP P = SP R := ((hiP R).eq (fun w => h w.1) rfl).2
lemma Hm.mo (a b c) : Hm (Mo a b c) (a+b+c:ℕ) := .mon _ _
lemma df_s (n : ℕ) : df (n+1) = n*df (n-1) := by rw [df]; cases n <;> simp
lemma dg_s (n : ℕ) : dg (n+2) = (n+3)*dg n := by rw [dg]; simp; left; /-> ⊢ ↑n + 2 + 1 = ↑n + 3 -/ ring
lemma dg_p : ∀ n, 0 < dg n
  | 0 | 1 => by simp [dg]
  | n+2 => by have := dg_p n; rw [dg_s]; positivity
lemma SP_Mo (a b c) : SP (Mo a b c) = df a*df b*df c/dg (a+b+c) := by
  induction h : a+b+c using Nat.strong_induction_on generalizing a b c with | _ n ih
  --> n : ℕ;  ih : ∀ m < n, ∀ (a b c : ℕ), a + b + c = m → SP (Mo a b c) = df a * df b * df c / dg m
  --> h : a + b + c = n  ⊢ SP (Mo a b c) = df a * df b * df c / dg n
  have k (a b c i) (P) (e : ∀ x, ev x P = ev x (X i*Mo a b c)) : SP P = SP (pderiv i (Mo a b c))/(a+b+c+2) := by
    rw [SP_X (.mo a b c),SP_congr e]; push_cast; /-> ⊢ SP (X i * Mo a b c) = (↑a + ↑b + ↑c + 2) * SP (X i * Mo a b c) / (↑a + ↑b + ↑c + 2) -/ field_simp
  have r (a b c) (m : n = a+b+c+2) := ih _ (by omega) a b c rfl
  --> r : ∀ (a b c : ℕ), n = a + b + c + 2 → SP (Mo a b c) = df a * df b * df c / dg (a + b + c)
  rcases a with _|a
  --> h : 0 + b + c = n  ⊢ SP (Mo 0 b c) = df 0 * df b * df c / dg n
  rcases b with _|b
  --> h : 0 + 0 + c = n  ⊢ SP (Mo 0 0 c) = df 0 * df 0 * df c / dg n
  rcases c with _|c
  --> h : 0 + 0 + 0 = n  ⊢ SP (Mo 0 0 0) = df 0 * df 0 * df 0 / dg n
  · simp [← h,SP,df,dg]
  --> h : 0 + 0 + (c + 1) = n  ⊢ SP (Mo 0 0 (c + 1)) = df 0 * df 0 * df (c + 1) / dg n
  · rw [k 0 0 c 2 _ (by intro; simp; ring),(Mo_pd ..).2.2,df_s]; rcases c with _|c; /-> h : 0 + 0 + (0 + 1) = n  ⊢ SP (↑0 • Mo 0 0 (0 - 1)) / (↑0 + ↑0 + ↑0 + 2) = df 0 * df 0 * (↑0 * df (0 - 1)) / dg n -/ simp
    --> h : 0 + 0 + (c + 1 + 1) = n
    --> ⊢ SP (↑(c + 1) • Mo 0 0 (c + 1 - 1)) / (↑0 + ↑0 + ↑(c + 1) + 2) = df 0 * df 0 * (↑(c + 1) * df (c + 1 - 1)) / dg n
    rw [map_smul,Nat.add_sub_cancel,r _ _ _ (by omega),show n = 0+0+c+2 by omega,dg_s]; simp; field_simp; /-> ⊢ df 0 ^ 2 * df c * (↑c + 3) / dg c = df 0 ^ 2 * df c * (↑c + 1 + 2) / dg c -/ ring
  --> h : 0 + (b + 1) + c = n  ⊢ SP (Mo 0 (b + 1) c) = df 0 * df (b + 1) * df c / dg n
  · rw [k 0 b c 1 _ (by intro; simp; ring),(Mo_pd ..).2.1,df_s]; rcases b with _|b; /-> h : 0 + (0 + 1) + c = n  ⊢ SP (↑0 • Mo 0 (0 - 1) c) / (↑0 + ↑0 + ↑c + 2) = df 0 * (↑0 * df (0 - 1)) * df c / dg n -/ simp
    --> h : 0 + (b + 1 + 1) + c = n
    --> ⊢ SP (↑(b + 1) • Mo 0 (b + 1 - 1) c) / (↑0 + ↑(b + 1) + ↑c + 2) = df 0 * (↑(b + 1) * df (b + 1 - 1)) * df c / dg n
    rw [map_smul,Nat.add_sub_cancel,r _ _ _ (by omega),show n = 0+b+c+2 by omega,dg_s]; simp; field_simp; /-> ⊢ df 0 * df b * df c * (↑b + ↑c + 3) / dg (b + c) = df 0 * df b * df c * (↑b + 1 + ↑c + 2) / dg (b + c) -/ ring
  --> h : a + 1 + b + c = n  ⊢ SP (Mo (a + 1) b c) = df (a + 1) * df b * df c / dg n
  · rw [k a b c 0 _ (by intro; simp; ring),(Mo_pd ..).1,df_s]; rcases a with _|a; /-> h : 0 + 1 + b + c = n  ⊢ SP (↑0 • Mo (0 - 1) b c) / (↑0 + ↑b + ↑c + 2) = ↑0 * df (0 - 1) * df b * df c / dg n -/ simp
    --> h : a + 1 + 1 + b + c = n
    --> ⊢ SP (↑(a + 1) • Mo (a + 1 - 1) b c) / (↑(a + 1) + ↑b + ↑c + 2) = ↑(a + 1) * df (a + 1 - 1) * df b * df c / dg n
    rw [map_smul,Nat.add_sub_cancel,r _ _ _ (by omega),show n = a+b+c+2 by omega,dg_s]; simp; field_simp; /-> ⊢ df a * df b * df c * (↑a + ↑b + ↑c + 3) / dg (a + b + c) = df a * df b * df c * (↑a + 1 + ↑b + ↑c + 2) / dg (a + b + c) -/ ring
def Yt (t A : ℕ) : Po := ∑ i ∈ range (al A+1), ∑ j ∈ range (al A-i+1), (yc A i j*(al A-i-j:ℕ)^t)•Mo i j (al A-i-j-t)
lemma Y_hm (A) : Hm (Yt 0 A) (al A) := .sum fun i hi => .sum fun j hj => ((Hm.mo ..).smul _).to _ (by rw [mem_range] at *; /-> hi : i < al A + 1;  hj : j < al A - i + 1  ⊢ ↑(i + j + (al A - i - j - 0)) = ↑(al A) -/ omega)
lemma Y_pd (A) : pderiv 2 (Yt 0 A) = Yt 1 A := by simp [Yt,(Mo_pd ..).2.2,mul_smul]
lemma mm_eq (t u A C a b c) : mm t u A C a b c = SP (Yt t A*(Mo a b c*Yt u C)) := by
  rw [mul_comm,mm,Yt]; simp only [mul_sum,sum_mul,map_sum,sum_div]; refine sc fun _ _ => sc fun _ _ => ?_
  --> x✝² : x✝³ ∈ range (al C + 1);  x✝ : x✝¹ ∈ range (al C - x✝³ + 1)
  --> ⊢ yc C x✝³ x✝¹ * ↑(al C - x✝³ - x✝¹) ^ u * pm t A (a + x✝³) (b + x✝¹) (c + (al C - x✝³ - x✝¹ - u)) / 6190283353629375 = SP (Mo a b c * (yc C x✝³ x✝¹ * ↑(al C - x✝³ - x✝¹) ^ u) • Mo x✝³ x✝¹ (al C - x✝³ - x✝¹ - u) * Yt t A)
  simp only [Yt,pm,mi,mul_sum,map_sum,sum_div,mul_smul_comm,smul_mul_assoc,Mo_mul,map_smul,SP_Mo,smul_eq_mul]; scr
def Yn (t A : ℕ) : Po := (nu A)⁻¹•Yt t A
lemma mm_n (t u A C a b c) : mm t u A C a b c/nu A/nu C = SP (Yn t A*Yn u C*Mo a b c) := by
  rw [mm_eq,mul_comm (Mo ..),← mul_assoc]; simp [Yn]; /-> ⊢ SP (Yt t A * Yt u C * Mo a b c) / nu A / nu C = (nu C)⁻¹ * ((nu A)⁻¹ * SP (Yt t A * Yt u C * Mo a b c)) -/ ring
lemma Yn_hm (A) : Hm (Yn 0 A) (al A) := (Y_hm A).smul _
lemma Y_co (A d) : coeff d (Yt 0 A) = co A (d 0) (d 1) (d 2) := by
  have this (a b c) : ix a b c = d ↔ a = d 0 ∧ b = d 1 ∧ c = d 2 := by simp [Finsupp.ext_iff,Fin.forall_fin_succ]
  simp [Yt,MvPolynomial.coeff_sum,Mo,this,ite_and,co]; /-> ⊢ (if d 0 ≤ al A then if d 1 ≤ al A - d 0 then if al A - d 0 - d 1 = d 2 then yc A (d 0) (d 1) else 0 else 0 else 0) = if d 0 + d 1 + d 2 = al A then yc A (d 0) (d 1) else 0 -/ split_ifs <;> first | rfl | omega
def kN : ℝ := (√c0)⁻¹
lemma kN_sq : kN*kN*c0 = 1 := by rw [kN,← mul_inv,Real.mul_self_sqrt c0_pos.le,inv_mul_cancel₀ c0_pos.ne']
def pol (J : ℕ) (c : ℕ → ℝ) (r : ℝ) := ∑ j ∈ range J, c j*r^j
def pf (J c) (s : ℕ) (P : Po) (x : Space) := kN*ev (‖x‖⁻¹•x) P*(‖x‖^s*pol J c ‖x‖*Real.exp (-26*‖x‖))/‖x‖
lemma pf_ip (I J c d s t P R) : HI volume (fun x => pf I c s P x*pf J d t R x) ((∑ i ∈ range I, ∑ j ∈ range J, c i*d j*rm (i+j+(s+t)))*SP (P*R)) := by
  have D (J c s P) : Dec fun x => ‖x‖*pf J c s P x := by
    obtain ⟨C,hC⟩ := (isCompact_sphere (0:Space) 1).exists_bound_of_continuousOn (ev_ct P).continuousOn
    --> C : ℝ;  hC : ∀ x ∈ Metric.sphere 0 1, ‖(ev x) P‖ ≤ C
    have a : Tm fun x : Space => ev (‖x‖⁻¹•x) P := .bdd ((ev_ct P).comp_continuousOn ((continuous_norm.continuousOn.inv₀ fun x hx => (npos hx).ne').smul continuousOn_id)) C fun x hx => hC _ (by simp [norm_smul,(npos hx).ne'])
    refine (a.dec (Dec.sum (s := range J) fun j _ => ((Tm.pow (u := fun x : Space => ‖x‖^(s+j)) (by fun_prop) 1 (s+j) (by simp)).dec (Dec.exp (a := 26) (by norm_num))).cmul (kN*c j))).congr fun x hx => ?_
    --> x : Space;  hx : x ∈ U
    --> ⊢ ‖x‖ * pf J c s P x = (ev (‖x‖⁻¹ • x)) P * ∑ i ∈ range J, kN * c i * (‖x‖ ^ (s + i) * Real.exp (-26 * ‖x‖))
    rw [pf,mul_div_cancel₀ _ (npos hx).ne',pol]; dist; /-> ⊢ ∑ i ∈ range J, kN * (ev (‖x‖⁻¹ • x)) P * (‖x‖ ^ s * (c i * ‖x‖ ^ i) * Real.exp (-26 * ‖x‖)) = ∑ i ∈ range J, (ev (‖x‖⁻¹ • x)) P * (kN * c i * …) -/ scr
  refine (polar' (Icongr (((D I c s P).mul (D J d t R)).sing 2 le_rfl) fun x hx => by have := npos hx; /-> x : Space;  hx : x ∈ U;  this : 0 < ‖x‖  ⊢ pf I c s P x * pf J d t R x = ‖x‖ * pf I c s P x * (‖x‖ * pf J d t R x) / ‖x‖ ^ 2 -/ field_simp)
    ((HI.sum (range I) fun i _ => HI.sum (range J) fun j _ => (hier (i+j+(s+t))).cmul (c i*d j)).cmul (kN*kN)) (P*R) fun r hr w => ?_).eq (fun _ => rfl) ?_
  --> r : ℝ;  hr : 0 < r;  w : ↑Sp
  --> ⊢ r ^ 2 * (pf I c s P (r • ↑w) * pf J d t R (r • ↑w)) = (kN * kN * ∑ i ∈ range I, ∑ i_1 ∈ range J, c i * d i_1 * er (i + i_1 + (s + t)) r) * (ev ↑w) (P * R)
  · have : ∑ i ∈ range I, ∑ j ∈ range J, c i*d j*er (i+j+(s+t)) r = pol I c r*pol J d r*(r^s*r^t*Real.exp (-26*r)^2) := by
      rw [pol,pol,sum_mul_sum,← Real.exp_nat_mul]; simp only [sum_mul,er]; /-> ⊢ ∑ i ∈ range I, ∑ j ∈ range J, c i * d j * (r ^ (i + j + (s + t)) * Real.exp (-52 * r)) = ∑ x ∈ range I, ∑ i ∈ range J, c x * r ^ x * (d i * r ^ i) * (r ^ s * r ^ t * Real.exp (↑2 * (-26 * r))) -/ scr
    simp only [this,pf,nsm hr,inv_smul_smul₀ hr.ne',map_mul]; /-> ⊢ r ^ 2 * (kN * (ev ↑w) P * (r ^ s * pol I c r * Real.exp (-26 * r)) / r * (kN * (ev ↑w) R * (r ^ t * pol J d r * Real.exp (-26 * r)) / r)) = kN * kN * (pol I c r * pol J d r * (r ^ s * r ^ t * Real.exp (-26 * r) ^ 2)) * ((ev ↑w) P * (ev ↑w) R) -/ field_simp
  --> ⊢ … * SP (P * R) = c0 * ((kN * kN * ∑ i ∈ range I, ∑ i_1 ∈ range J, c i * d i_1 * Rm (i + i_1 + (s + t))) * SP (P * R))
  · simp only [← mul_assoc]; rw [mul_assoc c0,mul_comm c0,kN_sq,one_mul]; /-> ⊢ … = (∑ i ∈ range I, …) * SP (P * R) -/ rfl
def atG (A j : ℕ) : G1 := ⟨At 26 j (Yn 0 A),At_good (by norm_num) (Yn_hm A) j⟩
def RF (A : ℕ) (c : ℕ → ℝ) : G1 := ∑ j ∈ range 36, (kN*c j)•atG A j
lemma RF_fn (A c) : (RF A c).1 = fun x => ∑ j ∈ range 36, kN*c j*At 26 j (Yn 0 A) x := by funext x; /-> x : Space  ⊢ ↑(RF A c) x = ∑ j ∈ range 36, kN * c j * At 26 (↑j) (Yn 0 A) x -/ simp [RF,atG]
lemma RF_ap (A c x) : (RF A c).1 x = kN*pol 36 c ‖x‖*Real.exp (-26*‖x‖)*ev x (Yn 0 A) := by simp only [RF_fn,pol,At,zpow_natCast]; dist; /-> ⊢ ∑ x_1 ∈ range 36, kN * c x_1 * (‖x‖ ^ x_1 * Real.exp (-26 * ‖x‖) * (ev x) (Yn 0 A)) = ∑ i ∈ range 36, kN * (c i * ‖x‖ ^ i) * Real.exp (-26 * ‖x‖) * (ev x) (Yn 0 A) -/ scr
lemma RF_pf (A c) {x} (hx : x ∈ U) : (RF A c).1 x = pf 36 c (al A+1) (Yn 0 A) x := by
  have := npos hx; rw [RF_ap,pf,(Yn_hm A).sc,inv_pow]; field_simp; /-> this : 0 < ‖x‖  ⊢ kN * pol 36 c ‖x‖ * ‖x‖ * (ev x) (Yn 0 A) * ‖x‖ ^ al A = kN * pol 36 c ‖x‖ * (ev x) (Yn 0 A) * ‖x‖ ^ (al A + 1) -/ ring
def dr (c : ℕ → ℝ) (j : ℕ) := j*c j-26*if j = 0 then 0 else c (j-1)
lemma RF_D (A) {c : ℕ → ℝ} (z : c 36 = 0) {x} (hx : x ∈ U) (i) : D (e3 i) (RF A c).1 x = kN*Real.exp (-26*‖x‖)*(pol 37 (dr c) ‖x‖/‖x‖^2*x i*ev x (Yn 0 A)+pol 36 c ‖x‖*ev x (pderiv i (Yn 0 A))) := by
  have := npos hx
  --> this : 0 < ‖x‖
  have e : pol 37 (dr c) ‖x‖ = ∑ j ∈ range 36, c j*‖x‖^j*(j-26*‖x‖) := by norm_num [pol,sum_range_succ,dr,z]; ring
  rw [RF_fn,D_sum (fun j _ => At_good (by norm_num) (Yn_hm A) j) _ hx,e,pol]; dist
  --> ⊢ ∑ i_1 ∈ range 36, kN * c i_1 * D (e3 i) (At 26 (↑i_1) (Yn 0 A)) x = ∑ i_1 ∈ range 36, kN * Real.exp (-26 * ‖x‖) * (c i_1 * ‖x‖ ^ i_1 * (↑i_1 - 26 * ‖x‖) / ‖x‖ ^ 2 * x.ofLp i * (ev x) (Yn 0 A) + c i_1 * ‖x‖ ^ i_1 * (ev x) ((pderiv i) (Yn 0 A)))
  refine sc fun j _ => ?_; rw [D_At _ _ _ _ hx]; simp; /-> j : ℕ;  x✝ : j ∈ range 36  ⊢ kN * c j * (‖x‖ ^ j * Real.exp (-(26 * ‖x‖)) * ((↑j / ‖x‖ - 26) * x.ofLp i / ‖x‖ * (ev x) (Yn 0 A) + (ev x) ((pderiv i) (Yn 0 A)))) = kN * Real.exp (-(26 * ‖x‖)) * (c j * ‖x‖ ^ j * (↑j - 26 * ‖x‖) / ‖x‖ ^ 2 * x.ofLp i * (ev x) (Yn 0 A) + c j * ‖x‖ ^ j * (ev x) ((pderiv i) (Yn 0 A))) -/ field_simp
def Bc (l : ℕ) (c : ℕ → ℝ) (j : ℕ) := (26*(j+l+1)-35)*c j-(j+1)*(j+2*l+2)/2*c (j+1)-310*if j = 0 then 0 else c (j-1)
variable [F : FF]
lemma Y_lap {A} (h : A < 64) : lap (Yn 0 A) = 0 := by
  have l := (F.al A h).1
  --> l : al A < 8
  have : lap (Yt 0 A) = 0 := by
    ext d; simp [lap,Fin.sum_univ_three,MvPolynomial.coeff_pderiv,Y_co]
    --> d : Fin 3 →₀ ℕ
    --> ⊢ co A (d 0 + 1 + 1) (d 1) (d 2) * (↑(d 0) + 1 + 1) * (↑(d 0) + 1) + co A (d 0) (d 1 + 1 + 1) (d 2) * (↑(d 1) + 1 + 1) * (↑(d 1) + 1) + co A (d 0) (d 1) (d 2 + 1 + 1) * (↑(d 2) + 1 + 1) * (↑(d 2) + 1) = 0
    by_cases b : d 0 < 8 ∧ d 1 < 8 ∧ d 2 < 8
    --> b : d 0 < 8 ∧ d 1 < 8 ∧ d 2 < 8
    · have := F.harm A h _ b.1 _ b.2.1 _ b.2.2; push_cast at this; /-> this : co A (d 0 + 2) (d 1) (d 2) * (↑(d 0) + 2) * (↑(d 0) + 1) + co A (d 0) (d 1 + 2) (d 2) * (↑(d 1) + 2) * (↑(d 1) + 1) + co A (d 0) (d 1) (d 2 + 2) * (↑(d 2) + 2) * (↑(d 2) + 1) = 0 -/ linear_combination this
    --> b : ¬(d 0 < 8 ∧ d 1 < 8 ∧ d 2 < 8)
    · simp (disch := omega) only [co,if_neg]; /-> ⊢ 0 * (↑(d 0) + 1 + 1) * (↑(d 0) + 1) + 0 * (↑(d 1) + 1 + 1) * (↑(d 1) + 1) + 0 * (↑(d 2) + 1 + 1) * (↑(d 2) + 1) = 0 -/ simp
  simpa [lap,Yn,← smul_sum] using Or.inr this
lemma RF_H {A} (h : A < 64) {c : ℕ → ℝ} (z : c 36 = 0) (z' : c 37 = 0) (u : G1) : HI volume (fun x => u.1 x*pf 37 (Bc (al A) c) (al A) (Yn 0 A) x) (bH u (RF A c)) := by
  refine (HI.sum (range 36) fun j _ => (((At_kin (gd u) (z := 26) (by norm_num) (Yn_hm A) (by omega) j).add (((gd u).d.ip (gd (atG A j)).d).cmul 28)).add ((hiw (gd u).d (gd (atG A j)).d).cmul (-35))).cmul (kN*c j)).on (fun x hx => ?_) (by simp only [RF,map_sum,map_smul]; /-> ⊢ ∑ x ∈ range 36, (kN * c x) • (bH u) (atG A x) = ∑ i ∈ range 36, kN * c i * (BB (↑u) (At 26 (↑i) (Yn 0 A)) + 28 * ip ↑u ↑(atG A i) + -35 * ww ↑u ↑(atG A i)) -/ rfl)
  --> x : Space;  hx : x ∈ U
  --> ⊢ … = ∑ i ∈ range 36, kN * c i * (↑u x * (‖x‖ ^ i * Real.exp (-26 * ‖x‖)) * ((26 * (↑i + ↑↑(al A) + 1) / ‖x‖ - ↑i * (↑i + 2 * ↑↑(al A) + 1) / 2 / ‖x‖ ^ 2 - 26 ^ 2 / 2) * (ev x) (Yn 0 A) - (ev x) (lap (Yn 0 A)) / 2) + 28 * (↑u x * ↑(atG A i) x) + -35 * (↑u x * ↑(atG A i) x / ‖x‖))
  have := npos hx
  --> this : 0 < ‖x‖
  have e : pol 37 (Bc (al A) c) ‖x‖ = ∑ j ∈ range 36, c j*‖x‖^j*(26*(j+al A+1)-35-j*(j+2*al A+1)/2/‖x‖-310*‖x‖) := by norm_num [pol,sum_range_succ,Bc,z,z']; field_simp; ring
  rw [pf,e,(Yn_hm A).sc,inv_pow]; dist; refine sc fun j _ => ?_
  --> j : ℕ;  x✝ : j ∈ range 36  ⊢ (long)
  simp [Y_lap h,atG,At]; field_simp; /-> ⊢ ↑u x * kN * (ev x) (Yn 0 A) * c j * ((26 * (↑j + ↑(al A) + 1) - 35) * 2 * ‖x‖ - ↑j * (↑j + ↑(al A) * 2 + 1) - 2 * ‖x‖ ^ 2 * 310) = ↑u x * kN * (ev x) (Yn 0 A) * c j * (26 * (↑j + ↑(al A) + 1) * 2 * ‖x‖ - ↑j * (↑j + ↑(al A) * 2 + 1) - 26 ^ 2 * ‖x‖ ^ 2 + 2 * ‖x‖ ^ 2 * 28 + -(35 * 2 * ‖x‖)) -/ ring
lemma Yn_on {A C} (a : A < 64) (c : C < 64) : SP (Yn 0 A*Yn 0 C) = dl A C := by
  rw [SP_congr (R := Yn 0 A*Yn 0 C*Mo 0 0 0) (by simp),← mm_n,dl]; split_ifs with e
  --> e : A = C  ⊢ mm 0 0 A C 0 0 0 / nu A / nu C = 1
  · subst e; /-> c : A < 64  ⊢ mm 0 0 A A 0 0 0 / nu A / nu A = 1 -/ rw [div_div,nu,Real.mul_self_sqrt (Real.sqrt_pos.1 (F.al A a).2).le,div_self (Real.sqrt_pos.1 (F.al A a).2).ne']
  --> e : ¬A = C  ⊢ mm 0 0 A C 0 0 0 / nu A / nu C = 0
  · simp [(F.orth A a C c).resolve_left e]
lemma RF_ip {A C} (a : A < 64) (b : C < 64) (c d) : bI (RF A c) (RF C d) = if A = C then ∑ i ∈ range 36, ∑ j ∈ range 36, c i*d j*rm (i+j+(al A+al C+2)) else 0 :=
  ((pf_ip 36 36 c d (al A+1) (al C+1) (Yn 0 A) (Yn 0 C)).on (fun x hx => by dsimp only; rw [RF_pf _ _ hx,RF_pf _ _ hx]) (by rw [Yn_on a b,dl,show al A+1+(al C+1) = al A+al C+2 by ring]; simp)).2
lemma RF_sum (A) (g : ℕ → ℝ) (p : ℕ → ℕ → ℝ) : RF A (fun j => ∑ m ∈ range 13, g m*p m j) = ∑ m ∈ range 13, g m•RF A (p m) := by
  simp only [RF,mul_sum,sum_smul,smul_sum,smul_smul,mul_left_comm kN]; /-> ⊢ ∑ x ∈ range 36, ∑ i ∈ range 13, (g i * (kN * p i x)) • atG A x = ∑ m ∈ range 13, ∑ x ∈ range 36, (g m * (kN * p m x)) • atG A x -/ exact sum_comm
def orb (a : ℕ) : G1 := RF (oa a) (pc (ol a) (orn a))
def ob (a : ℕ) := (orb a).1
def gb (a : ℕ) : G1 := RF (oa a) (gc (ol a) (orn a))
omit F in lemma pc_z (l n j) (h : 36 ≤ j := by omega) : pc l n j = 0 := by simp (disch := omega) only [pc,p0,gg,if_pos]; /-> ⊢ ∑ x ∈ range 13, gs l n x * ((26 * (↑j + ↑l + 2) - 35) * 0 - (↑j + 2) * (↑j + 2 * ↑l + 3) / 2 * 0 - 310 * 0) = 0 -/ simp
lemma GS_on {A} (h : A < 64) (n) : n < 13 → ∀ m ≤ n, bI (RF A (pc (al A) m)) (RF A (pc (al A) n)) = dl m n := by
  have S (u v : G1) : bI u v = bI v u := ip_comm _ _
  have O (n m) : ovr (al A) n m = bI (RF A (p0 (al A) n)) (RF A (p0 (al A) m)) := by simp [RF_ip h h,ovr]
  have E (n) : RF A (pc (al A) n) = _ := RF_sum A (gs (al A) n) (p0 (al A))
  --> E : ∀ (n : ℕ), RF A (pc (al A) n) = ∑ m ∈ range 13, gs (al A) n m • RF A (p0 (al A) m)
  have T (n b) : ∑ i ∈ range 13, ovr (al A) n i*gs (al A) b i = bI (RF A (pc (al A) b)) (RF A (p0 (al A) n)) := by rw [S,E]; /-> ⊢ … = (bI (RF A (p0 (al A) n))) (∑ m ∈ range 13, gs (al A) b m • RF A (p0 (al A) m)) -/ simp [O,mul_comm]
  induction n using Nat.strong_induction_on with | _ n ih
  --> ih : ∀ m < n, m < 13 → ∀ m_1 ≤ m, (bI (RF A (pc (al A) m_1))) (RF A (pc (al A) m)) = dl m_1 m
  intro hn
  --> hn : n < 13
  have p := F.gs _ (F.al A h).1 n hn
  --> p : 0 < ovr (al A) n n - ∑ b ∈ range n, (∑ i ∈ range 13, ovr (al A) n i * gs (al A) b i) ^ 2
  have R (u) : bI u (RF A (pc (al A) n)) = (bI u (RF A (p0 (al A) n))-∑ b ∈ range n, (∑ i ∈ range 13, ovr (al A) n i*gs (al A) b i)*bI u (RF A (pc (al A) b)))/√(ovr (al A) n n-∑ b ∈ range n, (∑ i ∈ range 13, ovr (al A) n i*gs (al A) b i)^2) := by
    simp only [E,map_sum,map_smul,smul_eq_mul,gs.eq_1 (al A) n,div_mul_eq_mul_div,← sum_div,sub_mul,sum_sub_distrib]; congr 2
    --> ⊢ ∑ x ∈ range 13, ↑(if n = x then 1 else 0) * (bI u) (RF A (p0 (al A) x)) = (bI u) (RF A (p0 (al A) n))
    · simp [hn]
    --> ⊢ ∑ x ∈ range 13, (∑ b ∈ range n, … * gs (al A) b x) * (bI u) (RF A (p0 (al A) x)) = ∑ x ∈ range n, (∑ i ∈ range 13, ovr (al A) n i * gs (al A) x i) * ∑ x_1 ∈ range 13, gs (al A) x x_1 * (bI u) (RF A (p0 (al A) x_1))
    · simp only [T]; dist; rw [sum_comm]; /-> ⊢ ∑ y ∈ range n, ∑ x ∈ range 13, (bI (RF A (pc (al A) y))) (RF A (p0 (al A) n)) * gs (al A) y x * (bI u) (RF A (p0 (al A) x)) = ∑ x ∈ range n, ∑ i ∈ range 13, (bI (RF A (pc (al A) x))) (RF A (p0 (al A) n)) * (gs (al A) x i * (bI u) (RF A (p0 (al A) i))) -/ scr
  simp only [T] at R p
  --> R : ∀ (u : ↥(GS Space)), (bI u) (RF A (pc (al A) n)) = ((bI u) (RF A (p0 (al A) n)) - ∑ x ∈ range n, (bI (RF A (pc (al A) x))) (RF A (p0 (al A) n)) * (bI u) (RF A (pc (al A) x))) / √(ovr (al A) n n - ∑ x ∈ range n, (bI (RF A (pc (al A) x))) (RF A (p0 (al A) n)) ^ 2)
  --> p : 0 < ovr (al A) n n - ∑ x ∈ range n, (bI (RF A (pc (al A) x))) (RF A (p0 (al A) n)) ^ 2
  have Z (m) (hm : m < n) : bI (RF A (pc (al A) m)) (RF A (pc (al A) n)) = 0 := by
    rw [R,sc (g := fun b => dl m b*bI (RF A (pc (al A) b)) (RF A (p0 (al A) n))),sdl (mem_range.2 hm)]; /-> ⊢ ((bI (RF A (pc (al A) m))) (RF A (p0 (al A) n)) - (bI (RF A (pc (al A) m))) (RF A (p0 (al A) n))) / √(ovr (al A) n n - ∑ x ∈ range n, (bI (RF A (pc (al A) x))) (RF A (p0 (al A) n)) ^ 2) = 0 -/ simp
    --> ⊢ ∀ x ∈ range n, (bI (RF A (pc (al A) x))) (RF A (p0 (al A) n)) * (bI (RF A (pc (al A) m))) (RF A (pc (al A) x)) = dl m x * (bI (RF A (pc (al A) x))) (RF A (p0 (al A) n))
    intro b hb; rw [mem_range] at hb; rw [mul_comm]; congr 1
    --> b : ℕ;  hb : b < n  ⊢ (bI (RF A (pc (al A) m))) (RF A (pc (al A) b)) = dl m b
    rcases le_total m b with l|l
    --> l : m ≤ b
    · exact ih b hb (by omega) m l
    --> l : b ≤ m
    · rw [S,dl_comm]; /-> ⊢ (bI (RF A (pc (al A) b))) (RF A (pc (al A) m)) = dl b m -/ exact ih m hm (by omega) b l
  intro m hm
  --> m : ℕ;  hm : m ≤ n
  rcases hm.lt_or_eq with l|e
  --> l : m < n
  · simp [Z m l,dl,l.ne]
  --> e : m = n
  · rw [e,R,sum_eq_zero fun b hb => by rw [S _ (RF A (pc _ b)),Z b (mem_range.1 hb),mul_zero],S,R,← O]
    --> ⊢ ((ovr (al A) n n - ∑ x ∈ range n, (bI (RF A (pc (al A) x))) (RF A (p0 (al A) n)) * (bI (RF A (p0 (al A) n))) (RF A (pc (al A) x))) / √(ovr (al A) n n - ∑ x ∈ range n, (bI (RF A (pc (al A) x))) (RF A (p0 (al A) n)) ^ 2) - 0) / √(ovr (al A) n n - ∑ x ∈ range n, (bI (RF A (pc (al A) x))) (RF A (p0 (al A) n)) ^ 2) = dl n n
    simp only [S (RF A (p0 _ n)),← sq,sub_zero]; rw [div_div,Real.mul_self_sqrt p.le,div_self p.ne']; /-> ⊢ 1 = dl n n -/ simp [dl]
lemma ob_on {a b} (ha : a < 832) (hb : b < 832) : ip (ob a) (ob b) = dl a b := by
  wlog l : orn a ≤ orn b generalizing a b
  --> this : ∀ {a b : ℕ}, a < 832 → b < 832 → orn a ≤ orn b → ip (ob a) (ob b) = dl a b;  l : ¬orn a ≤ orn b
  · rw [ip_comm,dl_comm]; /-> ⊢ ip (ob b) (ob a) = dl b a -/ exact this hb ha (by omega)
  --> l : orn a ≤ orn b
  have p := F.oa a ha; have q := F.oa b hb
  --> p : oa a < 64 ∧ orn a < 13 ∧ idx (oa a) (orn a) = a
  --> q : oa b < 64 ∧ orn b < 13 ∧ idx (oa b) (orn b) = b
  show bI (orb a) (orb b) = _
  --> ⊢ (bI (orb a)) (orb b) = dl a b
  by_cases e : oa a = oa b
  --> e : oa a = oa b
  · simp only [orb,ol,e,GS_on q.1 _ q.2.1 _ l,dl]; /-> ⊢ (if orn a = orn b then 1 else 0) = if a = b then 1 else 0 -/ grind
  --> e : ¬oa a = oa b
  · rw [orb,orb,RF_ip p.1 q.1,if_neg e,dl]; /-> ⊢ 0 = if a = b then 1 else 0 -/ grind
lemma gb_H {a} (ha : a < 832) (u) : bH u (gb a) = bI u (orb a) := by
  rw [show gb a = _ from RF_sum _ _ (gg _),show orb a = _ from RF_sum _ _ (p0 _),map_sum,map_sum]; refine sc fun m _ => ?_
  --> m : ℕ;  x✝ : m ∈ range 13
  --> ⊢ (bH u) (gs (ol a) (orn a) m • RF (oa a) (gg (ol a) m)) = (bI u) (gs (ol a) (orn a) m • RF (oa a) (p0 (ol a) m))
  rw [map_smul,map_smul]; congr 1
  --> ⊢ (bH u) (RF (oa a) (gg (ol a) m)) = (bI u) (RF (oa a) (p0 (ol a) m))
  refine ((RF_H (F.oa a ha).1 (by simp [gg]) (by simp [gg]) u).on (fun x hx => ?_) rfl).2.symm
  --> x : Space;  hx : x ∈ U
  --> ⊢ (fun u v x => ↑u x * ↑v x) u (RF (oa a) (p0 (ol a) m)) x = ↑u x * pf 37 (Bc (al (oa a)) (gg (ol a) m)) (al (oa a)) (Yn 0 (oa a)) x
  have this (l r) : pol 37 (Bc l (gg l m)) r = r*pol 36 (p0 l m) r := by
    rw [pol,sum_range_succ',show Bc l (gg l m) 0 = 0 by simp [Bc,gg]; field_simp; ring,zero_mul,add_zero,pol,mul_sum]
    --> ⊢ ∑ k ∈ range 36, Bc l (gg l m) (k + 1) * r ^ (k + 1) = ∑ i ∈ range 36, r * (p0 l m i * r ^ i)
    exact sc fun j _ => by simp [Bc,p0]; /-> j : ℕ;  x✝ : j ∈ range 36  ⊢ ((26 * (↑j + 1 + ↑l + 1) - 35) * gg l m (j + 1) - (↑j + 1 + 1) * (↑j + 1 + 2 * ↑l + 2) / 2 * gg l m (j + 1 + 1) - 310 * gg l m j) * r ^ (j + 1) = r * (((26 * (↑j + ↑l + 2) - 35) * gg l m (j + 1) - (↑j + 2) * (↑j + 2 * ↑l + 3) / 2 * gg l m (j + 2) - 310 * gg l m j) * r ^ j) -/ ring
  simp only [RF_pf _ _ hx,pf,ol,this]; /-> ⊢ ↑u x * (kN * (ev (‖x‖⁻¹ • x)) (Yn 0 (oa a)) * (‖x‖ ^ (al (oa a) + 1) * pol 36 (p0 (al (oa a)) m) ‖x‖ * Real.exp (-26 * ‖x‖)) / ‖x‖) = ↑u x * (kN * (ev (‖x‖⁻¹ • x)) (Yn 0 (oa a)) * (‖x‖ ^ al (oa a) * (‖x‖ * pol 36 (p0 (al (oa a)) m) ‖x‖) * Real.exp (-26 * ‖x‖)) / ‖x‖) -/ ring
lemma hu_eq {a b} (ha : a < 832) (hb : b < 832) : bH (orb a) (orb b) = hu a b :=
  (RF_H (F.oa b hb).1 (pc_z _ _ 36) (pc_z _ _ 37) _).2.symm.trans ((pf_ip ..).on (fun x hx => by rw [orb,RF_pf _ _ hx]) (by
    --> ⊢ hu a b = (∑ i ∈ range 36, ∑ j ∈ range 37, pc (ol a) (orn a) i * Bc (al (oa b)) (pc (ol b) (orn b)) j * rm (i + j + (al (oa a) + 1 + al (oa b)))) * SP (Yn 0 (oa a) * Yn 0 (oa b))
    rw [Yn_on (F.oa a ha).1 (F.oa b hb).1,dl,hu,Nat.add_right_comm _ 1]; simp only [mul_ite,mul_one,mul_zero]; rfl)).2
lemma bqf {V} [AddCommGroup V] [Module ℝ V] (B : LinearMap.BilinForm ℝ V) (n) (g : ℕ → V) (s t : ℕ → ℝ) : B (∑ a ∈ range n, s a•g a) (∑ a ∈ range n, t a•g a) = qf n (fun a b => B (g a) (g b)) s t := by
  simp only [map_sum,LinearMap.sum_apply,map_smul,LinearMap.smul_apply,smul_eq_mul,qf,mul_sum]; rw [sum_comm]; /-> ⊢ ∑ y ∈ range n, ∑ x ∈ range n, t x * (s y * (B (g y)) (g x)) = ∑ x ∈ range n, ∑ x_1 ∈ range n, s x * (B (g x)) (g x_1) * t x_1 -/ scr
omit F in lemma fin_ext {n} (z : Fin n → ℝ) : ∃ t : ℕ → ℝ, z = fun i => t i.val := ⟨fun a => if h : a < n then z ⟨a,h⟩ else 0,by simp⟩
omit F in lemma solve {n} (N : ℕ → ℕ → ℝ) (h : ∀ t, (∀ a < n, mv n N t a = 0) → ∀ a ∈ range n, t a = 0) (c : ℕ → ℝ) : ∃ t, ∀ a < n, mv n N t a = c a := by
  let T := Matrix.mulVecLin (Matrix.of fun a b : Fin n => N a b)
  have e (t : ℕ → ℝ) (a) : T (fun i => t i) a = mv n N t a := by rw [mv,sum_range]; /-> ⊢ T (fun i => t ↑i) a = ∑ i, N ↑a ↑i * t ↑i -/ rfl
  obtain ⟨z,hz⟩ := LinearMap.surjective_of_injective (f := T) ((injective_iff_map_eq_zero T).2 fun z hz => by
    --> z : Fin n → ℝ;  hz : T z = 0  ⊢ z = 0
    obtain ⟨t,rfl⟩ := fin_ext z
    --> t : ℕ → ℝ;  hz : (T fun i => t ↑i) = 0  ⊢ (fun i => t ↑i) = 0
    exact funext fun i => h t (fun a ha => (e t ⟨a,ha⟩).symm.trans (congrFun hz _)) i (by simp)) fun i => c i
  --> z : Fin n → ℝ;  hz : T z = fun i => c ↑i
  obtain ⟨t,rfl⟩ := fin_ext z
  --> t : ℕ → ℝ;  hz : (T fun i => t ↑i) = fun i => c ↑i
  exact ⟨t,fun a ha => (e t ⟨a,ha⟩).symm.trans (congrFun hz _)⟩
theorem one_low (u : G1) : qf 832 Am (fun a => ip u.1 (ob a)) (fun a => ip u.1 (ob a)) ≤ bH u u := by
  have N (a) (ha : a < 832) (b) (hb : b < 832) : bH (gb a) (gb b) = Nm a b := by rw [gb_H hb,gb,orb,RF_ip (F.oa a ha).1 (F.oa b hb).1]; /-> ⊢ (if oa a = oa b then ∑ i ∈ range 36, ∑ j ∈ range 36, gc (ol a) (orn a) i * pc (ol b) (orn b) j * rm (i + j + (al (oa a) + al (oa b) + 2)) else 0) = Nm a b -/ rfl
  have Q (n) (hn : n ≤ 832) (t) : bH (∑ a ∈ range n, t a•gb a) (∑ a ∈ range n, t a•gb a) = qf n Nm t t := by
    rw [bqf]; /-> ⊢ qf n (fun a b => (bH (gb a)) (gb b)) t t = qf n Nm t t -/ exact qf_congr (fun a ha b hb => N a (by omega) b (by omega)) (by simp) (by simp)
  have L (t) : qf 832 Am (mv 832 (fun a b => Nm b a) t) (mv 832 (fun a b => Nm b a) t)+0.00000000000001*∑ a ∈ range 832, t a*t a ≤ qf 832 Nm t t := by
    have := psdq F.leh t
    --> this : 0 ≤ qf 832 (fun a b => Nm a b - ∑ c ∈ range 832, NA a c * Nm b c - 1e-14 * de a b) t t
    have e (a b) : ∑ c ∈ range 832, NA a c*Nm b c = ∑ k ∈ range 832, ∑ l ∈ range 832, Nm a k*Am k l*Nm b l := by simp only [NA,sum_mul]; /-> ⊢ ∑ c ∈ range 832, ∑ i ∈ range 832, Nm a i * Am i c * Nm b c = … -/ exact sum_comm
    simp only [qf_sub,qf_mul,e,de_eq,qf_dl,qf_mm] at this; /-> this : 0 ≤ qf 832 Nm t t - qf 832 Am (mv 832 (fun k i => Nm i k) t) (mv 832 (fun k i => Nm i k) t) - 1e-14 * ∑ a ∈ range 832, t a * t a -/ linarith
  obtain ⟨t,ht⟩ := solve (n := 832) (fun a b => Nm b a) (fun t z => sq0 (by
    --> t : ℕ → ℝ;  z : ∀ a < 832, mv 832 (fun a b => Nm b a) t a = 0  ⊢ ∑ a ∈ range 832, t a * t a ≤ 0
    have := L t
    --> this : qf 832 Am (mv 832 (fun a b => Nm b a) t) (mv 832 (fun a b => Nm b a) t) + 1e-14 * ∑ a ∈ range 832, t a * t a ≤ qf 832 Nm t t
    rw [qf_tr _ Nm,qf_mv,qf_mv,sum_eq_zero fun a ha => by rw [z a (mem_range.1 ha),zero_mul],sum_eq_zero (f := fun a => t a*mv _ _ _ a) fun a ha => by rw [z a (mem_range.1 ha),mul_zero]] at this; linarith)) fun a => ip u.1 (ob a)
  --> t : ℕ → ℝ;  ht : ∀ a < 832, mv 832 (fun a b => Nm b a) t a = ip (↑u) (ob a)
  have o (a) (ha : a < 832) : bH (u-∑ a ∈ range 832, t a•gb a) (gb a) = 0 := by
    simp only [map_sub,map_sum,map_smul,LinearMap.sub_apply,LinearMap.sum_apply,LinearMap.smul_apply,smul_eq_mul]
    --> ⊢ (bH u) (gb a) - ∑ x ∈ range 832, t x * (bH (gb x)) (gb a) = 0
    rw [sub_eq_zero,gb_H ha]; /-> ⊢ (bI u) (orb a) = ∑ x ∈ range 832, t x * (bH (gb x)) (gb a) -/ exact (ht a ha).symm.trans (sc fun b hb => by rw [N b (mem_range.1 hb) a ha,mul_comm])
  have p := lehmann (fun i => gb i) (fun z hz => by
    --> z : Fin 30 → ℝ;  hz : 0 ≤ (bH (∑ i, z i • gb ↑i)) (∑ i, z i • gb ↑i)  ⊢ z = 0
    obtain ⟨s,rfl⟩ := fin_ext z
    --> s : ℕ → ℝ;  hz : 0 ≤ (bH (∑ i, (fun i => s ↑i) i • gb ↑i)) (∑ i, (fun i => s ↑i) i • gb ↑i)
    --> ⊢ (fun i => s ↑i) = 0
    rw [← sum_range fun i => s i•gb i,Q 30 (by norm_num)] at hz
    --> hz : 0 ≤ qf 30 Nm s s
    have := psdq F.neg s
    --> this : 0 ≤ qf 30 (fun a b => -Nm a b - 1e-14 * de a b) s s
    simp only [neg_eq_neg_one_mul (Nm _ _),qf_sub,qf_mul,de_eq,qf_dl] at this
    --> this : 0 ≤ -1 * qf 30 Nm s s - 1e-14 * ∑ a ∈ range 30, s a * s a
    exact funext fun i => sq0 (s := range 30) (f := s) (by linarith) i (mem_range.2 i.2)) _ fun i => o i (by omega)
  --> p : 0 ≤ (bH (u - ∑ a ∈ range 832, t a • gb a)) (u - ∑ a ∈ range 832, t a • gb a)
  have q : bH (u-∑ a ∈ range 832, t a•gb a) (∑ a ∈ range 832, t a•gb a) = 0 := by rw [map_sum]; /-> ⊢ ∑ x ∈ range 832, (bH (u - ∑ a ∈ range 832, t a • gb a)) (t x • gb x) = 0 -/ exact sum_eq_zero fun a ha => by rw [map_smul,o a (mem_range.1 ha),smul_zero]
  have l := L t; rw [qf_congr (fun _ _ _ _ => rfl) ht ht,← Q _ le_rfl] at l
  --> l : (qf 832 Am (fun a => ip (↑u) (ob a)) fun a => ip (↑u) (ob a)) + 1e-14 * ∑ a ∈ range 832, t a * t a ≤ (bH (∑ a ∈ range 832, t a • gb a)) (∑ a ∈ range 832, t a • gb a)
  generalize ∑ a ∈ range 832, t a•gb a = g at p q l
  --> g : ↥G1;  p : 0 ≤ (bH (u - g)) (u - g);  q : (bH (u - g)) g = 0
  --> l : (qf 832 Am (fun a => ip (↑u) (ob a)) fun a => ip (↑u) (ob a)) + 1e-14 * ∑ a ∈ range 832, t a * t a ≤ (bH g) g
  simp only [map_sub,LinearMap.sub_apply,bH_s g u] at p q
  --> p : 0 ≤ (bH u) u - (bH u) g - ((bH u) g - (bH g) g);  q : (bH u) g - (bH g) g = 0
  linarith [sum_nonneg (s := range 832) fun a _ => mul_self_nonneg (t a)]
lemma ob_dz (a) {x} (hx : x ∈ U) : D (e3 2) (ob a) x = ∑ t ∈ range 2, pf 37 (pz t a) (ol a) (Yn t (oa a)*Mo 0 0 (1-t)) x := by
  have := npos hx
  --> this : 0 < ‖x‖
  have e : pderiv 2 (Yn 0 (oa a)) = Yn 1 (oa a) := by simp [Yn,Y_pd]
  have p : pol 37 (pz 1 a) ‖x‖ = pol 36 (pc (ol a) (orn a)) ‖x‖ := by rw [pol,sum_range_succ]; /-> ⊢ ∑ x_1 ∈ range 36, pz 1 a x_1 * ‖x‖ ^ x_1 + pz 1 a 36 * ‖x‖ ^ 36 = pol 36 (pc (ol a) (orn a)) ‖x‖ -/ simp [pz,pc_z _ _ 36,pol]
  rw [ob,orb,RF_D _ (pc_z _ _ 36) hx,sum_range_succ,sum_range_one,show pz 0 a = dr (pc (ol a) (orn a)) from rfl]
  --> ⊢ kN * Real.exp (-26 * ‖x‖) * (pol 37 (dr (pc (ol a) (orn a))) ‖x‖ / ‖x‖ ^ 2 * x.ofLp 2 * (ev x) (Yn 0 (oa a)) + pol 36 (pc (ol a) (orn a)) ‖x‖ * (ev x) ((pderiv 2) (Yn 0 (oa a)))) = pf 37 (dr (pc (ol a) (orn a))) (ol a) (Yn 0 (oa a) * Mo 0 0 (1 - 0)) x + pf 37 (pz 1 a) (ol a) (Yn 1 (oa a) * Mo 0 0 (1 - 1)) x
  simp only [pf,p,map_mul,← e,(Yn_hm _).sc,((Yn_hm _).pd 2).sz,zpow_sub₀ (inv_pos.2 this).ne']; simp [ol]; field_simp
lemma Pz_eq (a b) : ip (ob a) (D (e3 2) (ob b)) = Pz a b :=
  ((HI.sum _ fun t _ => pf_ip ..).on (fun x hx => by rw [ob_dz _ hx,ob,orb,RF_pf _ _ hx,mul_sum]) (sc fun t _ => by
    --> ⊢ (∑ i ∈ range 36, ∑ j ∈ range 37, pc (ol a) (orn a) i * pz t b j * rm (i + j + (ol a + ol b + 1))) * mm 0 t (oa a) (oa b) 0 0 (1 - t) / nu (oa a) / nu (oa b) = (∑ i ∈ range 36, ∑ j ∈ range 37, pc (ol a) (orn a) i * pz t b j * rm (i + j + (al (oa a) + 1 + ol b))) * SP (Yn 0 (oa a) * (Yn t (oa b) * Mo 0 0 (1 - t)))
    rw [mul_div_assoc,mul_div_assoc,mm_n,mul_assoc,Nat.add_right_comm _ 1]; rfl)).2
lemma Gz_eq (a b) : ip (D (e3 2) (ob a)) (D (e3 2) (ob b)) = Gz a b :=
  ((HI.sum _ fun t _ => HI.sum _ fun u _ => pf_ip ..).on (fun x hx => by rw [ob_dz _ hx,ob_dz _ hx,sum_mul_sum]) (sc fun t _ => sc fun u _ => by
    --> ⊢ (∑ i ∈ range 37, ∑ j ∈ range 37, pz t a i * pz u b j * rm (i + j + (ol a + ol b))) * mm t u (oa a) (oa b) 0 0 (1 - t + (1 - u)) / nu (oa a) / nu (oa b) = (∑ i ∈ range 37, ∑ j ∈ range 37, pz t a i * pz u b j * rm (i + j + (ol a + ol b))) * SP (Yn t (oa a) * Mo 0 0 (1 - t) * (Yn u (oa b) * Mo 0 0 (1 - u)))
    rw [mul_div_assoc,mul_div_assoc,mm_n,mul_mul_mul_comm,Mo_mul])).2
lemma nu_p {a} (h : a < 91) : 0 < nu (oa a) := (F.al _ (F.oa a (by omega)).1).2
lemma ol_lt {a} (h : a < 832) : ol a < 8 := (F.al _ (F.oa a h).1).1
def Ln (q a c : ℕ) := Lu q a c*(nu (oa a)/nu (oa c))
lemma ob_turn (q : Fin 3) {c} (hc : c < 91) {x : Space} (hx : x ∈ U) : x q*D (e3 (q+1)) (ob c) x-x (q+1)*D (e3 q) (ob c) x = ∑ a ∈ range 91, Ln q a c*ob a x := by
  have Y : X q*pderiv (q+1) (Yt 0 (oa c))-X (q+1)*pderiv q (Yt 0 (oa c)) = ∑ a ∈ range 91, Lu q a c•Yt 0 (oa a) := by
    ext d; trans tu q (oa c) (d 0) (d 1) (d 2)
    --> d : Fin 3 →₀ ℕ  ⊢ coeff d (… - …) = tu (↑q) (oa c) (d 0) (d 1) (d 2)
    · fin_cases q <;> simp [MvPolynomial.coeff_X_mul',MvPolynomial.coeff_pderiv,Y_co,tu]
    --> d : Fin 3 →₀ ℕ
    --> ⊢ tu (↑q) (oa c) (d 0) (d 1) (d 2) = coeff d (∑ a ∈ range 91, Lu (↑q) a c • Yt 0 (oa a))
    simp only [MvPolynomial.coeff_sum,MvPolynomial.coeff_smul,Y_co,smul_eq_mul]
    --> ⊢ tu (↑q) (oa c) (d 0) (d 1) (d 2) = ∑ x ∈ range 91, Lu (↑q) x c * co (oa x) (d 0) (d 1) (d 2)
    by_cases b : d 0 < 8 ∧ d 1 < 8 ∧ d 2 < 8
    --> b : d 0 < 8 ∧ d 1 < 8 ∧ d 2 < 8
    · exact F.turn c hc q q.2 _ b.1 _ b.2.1 _ b.2.2
    --> b : ¬(d 0 < 8 ∧ d 1 < 8 ∧ d 2 < 8)
    have z (a) (ha : a < 91) (i j k) (h : 8 ≤ i+j+k) : co (oa a) i j k = 0 := if_neg (by have : al (oa a) < 8 := ol_lt (by omega); /-> a : ℕ;  ha : a < 91;  i j k : ℕ;  h : 8 ≤ i + j + k  ⊢ ¬i + j + k = al (oa a) -/ omega)
    rw [sum_eq_zero fun a ha => by rw [z a (mem_range.1 ha) _ _ _ (by omega),mul_zero]]
    --> ⊢ tu (↑q) (oa c) (d 0) (d 1) (d 2) = 0
    simp (disch := omega) only [tu,z]; /-> ⊢ (if ↑q = 0 then (if d 0 = 0 then 0 else 0 * ↑(d 1 + 1)) - if d 1 = 0 then 0 else 0 * ↑(d 0 + 1) else if ↑q = 1 then (if d 1 = 0 then 0 else 0 * ↑(d 2 + 1)) - if d 2 = 0 then 0 else 0 * ↑(d 1 + 1) else (if d 2 = 0 then 0 else 0 * ↑(d 0 + 1)) - if d 0 = 0 then 0 else 0 * ↑(d 2 + 1)) = 0 -/ simp
  have := congrArg (kN*pol 36 (pc (ol c) (orn c)) ‖x‖*Real.exp (-26*‖x‖)/nu (oa c)*ev x ·) Y
  --> this : kN * pol 36 (pc (ol c) (orn c)) ‖x‖ * Real.exp (-26 * ‖x‖) / nu (oa c) * (ev x) (X q * (pderiv (q + 1)) (Yt 0 (oa c)) - X (q + 1) * (pderiv q) (Yt 0 (oa c))) = kN * pol 36 (pc (ol c) (orn c)) ‖x‖ * Real.exp (-26 * ‖x‖) / nu (oa c) * (ev x) (∑ a ∈ range 91, Lu (↑q) a c • Yt 0 (oa a))
  simp only [map_sum,mul_sum] at this
  --> this : … = ∑ i ∈ range 91, … * (ev x) (Lu (↑q) i c • Yt 0 (oa i))
  refine Eq.trans ?_ (this.trans (sc fun a ha => ?_))
  --> ⊢ … = kN * pol 36 (pc (ol c) (orn c)) ‖x‖ * Real.exp (-26 * ‖x‖) / nu (oa c) * (ev x) (X q * (pderiv (q + 1)) (Yt 0 (oa c)) - X (q + 1) * (pderiv q) (Yt 0 (oa c)))
  · simp [ob,orb,RF_D _ (pc_z _ _ 36) hx,Yn]; ring
  --> a : ℕ;  ha : a ∈ range 91
  --> ⊢ kN * pol 36 (pc (ol c) (orn c)) ‖x‖ * Real.exp (-26 * ‖x‖) / nu (oa c) * (ev x) (Lu (↑q) a c • Yt 0 (oa a)) = Ln (↑q) a c * ob a x
  · have := nu_p (mem_range.1 ha)
    --> this : 0 < nu (oa a)
    simp only [Ln,Lu,ob,orb,RF_ap,Yn,ev_smul]; split_ifs with e; rw [e.1,e.2]; field_simp; /-> e : ¬(ol a = ol c ∧ orn a = orn c)  ⊢ … * (0 * (ev x) (Yt 0 (oa a))) = 0 * (nu (oa a) / nu (oa c)) * (kN * pol 36 (pc (ol a) (orn a)) ‖x‖ * Real.exp (-26 * ‖x‖) * ((nu (oa a))⁻¹ * (ev x) (Yt 0 (oa a)))) -/ simp
lemma ob_neg (a x) : ob a (-x) = (-1)^ol a*ob a x := by simp only [ob,orb,RF_ap,norm_neg]; rw [← neg_one_smul ℝ x,(Yn_hm _).sc,ol]; /-> ⊢ kN * pol 36 (pc (al (oa a)) (orn a)) ‖x‖ * Real.exp (-26 * ‖x‖) * ((-1) ^ al (oa a) * (ev x) (Yn 0 (oa a))) = (-1) ^ al (oa a) * (kN * pol 36 (pc (al (oa a)) (orn a)) ‖x‖ * Real.exp (-26 * ‖x‖) * (ev x) (Yn 0 (oa a))) -/ ring
lemma ob_rz {a} (h : a < 91) {x y : Space} (e : y 0 = -x 0 ∧ y 1 = -x 1 ∧ y 2 = x 2) : ob a y = (-1)^py a*ob a x := by
  have n : ‖y‖ = ‖x‖ := by simp [EuclideanSpace.norm_eq,Fin.sum_univ_three,e]
  have l : al (oa a) < 8 := ol_lt (by omega)
  have : ev y (Yt 0 (oa a)) = (-1)^py a*ev x (Yt 0 (oa a)) := by
    simp only [Yt,map_sum,mul_sum]; refine sc fun i hi => sc fun j hj => ?_; rw [mem_range] at hi hj
    --> i : ℕ;  hi : i < al (oa a) + 1;  j : ℕ;  hj : j < al (oa a) - i + 1
    --> ⊢ (ev y) ((yc (oa a) i j * ↑(al (oa a) - i - j) ^ 0) • Mo i j (al (oa a) - i - j - 0)) = (-1) ^ py a * (ev x) ((yc (oa a) i j * ↑(al (oa a) - i - j) ^ 0) • Mo i j (al (oa a) - i - j - 0))
    rcases F.py a h i (by omega) j (by omega) with z|z; /-> z : yc (oa a) i j = 0 -/ simp [z]
    --> z : (i + j) % 2 = py a % 2
    rw [neg_one_pow_eq_pow_mod_two,← z,← neg_one_pow_eq_pow_mod_two]; simp [e]; /-> ⊢ yc (oa a) i j * ((-x.ofLp 0) ^ i * (-x.ofLp 1) ^ j * x.ofLp 2 ^ (al (oa a) - i - j)) = (-1) ^ (i + j) * (yc (oa a) i j * (x.ofLp 0 ^ i * x.ofLp 1 ^ j * x.ofLp 2 ^ (al (oa a) - i - j))) -/ ring
  simp only [ob,orb,RF_ap,n,Yn,ev_smul,this]; /-> ⊢ kN * pol 36 (pc (ol a) (orn a)) ‖x‖ * Real.exp (-26 * ‖x‖) * ((nu (oa a))⁻¹ * ((-1) ^ py a * (ev x) (Yt 0 (oa a)))) = (-1) ^ py a * (kN * pol 36 (pc (ol a) (orn a)) ‖x‖ * Real.exp (-26 * ‖x‖) * ((nu (oa a))⁻¹ * (ev x) (Yt 0 (oa a)))) -/ ring
-- Coulomb integrals
lemma leg_eq (k) : ∀ d, leg k d = (Lg k).coeff d := by
  induction k using Lg.induct with
  --> ⊢ ∀ (d : ℕ), leg 0 d = (Lg 0).coeff d
  | case1 => intro d; /-> d : ℕ -/ simp [leg,Lg,Polynomial.coeff_one]
  --> a : ∀ (d : ℕ), leg k d = (Lg k).coeff d;  b : ∀ (d : ℕ), leg (k - 1) d = (Lg (k - 1)).coeff d
  --> ⊢ ∀ (d : ℕ), leg k.succ d = (Lg k.succ).coeff d
  | case2 k a b => intro d; rw [leg]; /-> d : ℕ  ⊢ (if k.succ = 0 then ↑(if d = 0 then 1 else 0) else (((2 * ↑k.succ - 1) * if d = 0 then 0 else leg (k.succ - 1) (d - 1)) - (↑k.succ - 1) * leg (k.succ - 2) d) / ↑k.succ) = (Lg k.succ).coeff d -/ cases d <;> simp [Lg,a,b] <;> ring
lemma kk_eq : kk = KK := by
  have this (m n) : ii m n = II m n := by induction m <;> rw [ii] <;> simp [II,rm,Rm, *]
  funext v k p q; /-> v k p q : ℕ  ⊢ kk v k p q = KK v k p q -/ simp only [kk,KK,k1,k1',this]
lemma ang_sum (k A C B D) : ang k A C B D = ∑ d ∈ range (k+1), leg k d*∑ i ∈ range (d+1), ∑ j ∈ range (d-i+1), Numerics.mt A C d i j*Numerics.mt B D d i j*mn d i j := sc fun d _ => by split_ifs with e <;> simp [e]
lemma ang_eq (k A C B D) : ang k A C B D = Ang k (Yn 0 A*Yn 0 C) (Yn 0 B*Yn 0 D) := by
  rw [ang_sum]; refine sc fun d _ => ?_; rw [leg_eq]; congr 1; refine sc fun i hi => sc fun j hj => ?_; rw [mem_range] at hi hj
  --> d : ℕ;  x✝ : d ∈ range (k + 1);  i : ℕ;  hi : i < d + 1;  j : ℕ;  hj : j < d - i + 1
  --> ⊢ Numerics.mt A C d i j * Numerics.mt B D d i j * mn d i j = SP (Yn 0 A * Yn 0 C * Mo i j (d - i - j)) * SP (Yn 0 B * Yn 0 D * Mo i j (d - i - j)) * (↑(d.choose i) * ↑((d - i).choose j))
  simp only [Numerics.mt,if_pos (show i+j ≤ d by omega),mm_n,mn]
lemma ang_z {k A C B D} (hk : k < 15) (a : A < 64) (c : C < 64) (b : B < 64) (d : D < 64) (n : ¬(Numerics.gd k (al A) (al C) = 1 ∧ Numerics.gd k (al B) (al D) = 1)) : ang k A C B D = 0 := by
  have {A C} (a : A < 64) (c : C < 64) (n : ¬Numerics.gd k (al A) (al C) = 1) (B D) : ang k A C B D = 0 := by
    rcases (F.gd A a C c k hk).resolve_left n with h|h
    --> h : al A + al C < k
    · rw [ang_eq]; /-> ⊢ Ang k (Yn 0 A * Yn 0 C) (Yn 0 B * Yn 0 D) = 0 -/ exact Ang_zero ((Yn_hm A).mul (Yn_hm C)) (by omega) _
    --> h : ∀ d < k + 1, ∀ i < d + 1, ∀ j < d - i + 1, leg k d * Numerics.mt A C d i j = 0
    · simp only [ang_sum,mul_sum,← mul_assoc]; /-> ⊢ ∑ x ∈ range (k + 1), ∑ x_1 ∈ range (x + 1), ∑ x_2 ∈ range (x - x_1 + 1), leg k x * Numerics.mt A C x x_1 x_2 * Numerics.mt B D x x_1 x_2 * mn x x_1 x_2 = 0 -/ exact sum_eq_zero fun d hd => sum_eq_zero fun i hi => sum_eq_zero fun j hj => by rw [mem_range] at *; /-> d : ℕ;  hd : d < k + 1;  i : ℕ;  hi : i < d + 1;  j : ℕ;  hj : j < d - i + 1  ⊢ leg k d * Numerics.mt A C d i j * Numerics.mt B D d i j * mn d i j = 0 -/ simp only [h d hd i hi j hj,zero_mul]
  rcases not_and_or.1 n with n|n
  --> n : ¬Numerics.gd k (al A) (al C) = 1
  · exact this a c n _ _
  --> n : ¬Numerics.gd k (al B) (al D) = 1
  · rw [ang_eq,Ang_comm,← ang_eq]; /-> ⊢ ang k B D A C = 0 -/ exact this b d n _ _
def Rr (v : ℕ) : Ker := fun a b c d => C2 v (fun x => ob a x*ob c x) fun x => ob b x*ob d x
def Rad (v k l m L M n o N O : ℕ) := ∑ i ∈ range 71, rho l m n o i*kr v k L M N O (i+(l+m+2))
lemma Rr_eq (v a b c d) (hb : b < 832) (hd : d < 832) : Rr v a b c d = ∑ k ∈ range 15, Rad v k (ol a) (ol c) (ol b) (ol d) (orn a) (orn c) (orn b) (orn d)*ang k (oa a) (oa c) (oa b) (oa d) := by
  have P (l m n o r) : pol 71 (rho l m n o) r = pol 36 (pc l n) r*pol 36 (pc m o) r := by
    rw [pol,pol,pol,sum_mul_sum]; simp only [rho,sum_mul]; rw [sum_comm]; refine sc fun a ha => ?_; symm; rw [mem_range] at ha
    --> ha : a < 36
    --> ⊢ ∑ j ∈ range 36, pc l n a * r ^ a * (pc m o j * r ^ j) = ∑ x ∈ range 71, (if a ≤ x ∧ x - a < 36 then pc l n a * pc m o (x - a) else 0) * r ^ x
    refine sum_of_injOn (a+·) (add_right_injective a).injOn (fun j => by simp; omega) (fun i _ h => ?_) fun j hj => by simp [mem_range.1 hj]; /-> j : ℕ;  hj : j ∈ range 36  ⊢ pc l n a * r ^ a * (pc m o j * r ^ j) = pc l n a * pc m o j * r ^ (a + j) -/ ring
    --> i : ℕ;  x✝ : i ∈ range 71;  h : i ∉ (fun x => a + x) '' ↑(range 36)
    --> ⊢ (if a ≤ i ∧ i - a < 36 then pc l n a * pc m o (i - a) else 0) * r ^ i = 0
    rw [if_neg fun e => h ⟨i-a,by simpa using e.2,by simp [e.1]⟩,zero_mul]
  have E (a c x) : ob a x*ob c x = ∑ i ∈ range 71, kN*kN*rho (ol a) (ol c) (orn a) (orn c) i*At 52 i (Yn 0 (oa a)*Yn 0 (oa c)) x := by
    trans kN*kN*pol 71 (rho (ol a) (ol c) (orn a) (orn c)) ‖x‖*Real.exp (-26*‖x‖+-26*‖x‖)*ev x (Yn 0 (oa a)*Yn 0 (oa c))
    --> ⊢ ob a x * ob c x = kN * kN * pol 71 (rho (ol a) (ol c) (orn a) (orn c)) ‖x‖ * Real.exp (-26 * ‖x‖ + -26 * ‖x‖) * (ev x) (Yn 0 (oa a) * Yn 0 (oa c))
    · simp only [P,ob,orb,RF_ap,Real.exp_add,map_mul]; /-> ⊢ kN * pol 36 (pc (ol a) (orn a)) ‖x‖ * Real.exp (-26 * ‖x‖) * (ev x) (Yn 0 (oa a)) * (kN * pol 36 (pc (ol c) (orn c)) ‖x‖ * Real.exp (-26 * ‖x‖) * (ev x) (Yn 0 (oa c))) = kN * kN * (pol 36 (pc (ol a) (orn a)) ‖x‖ * pol 36 (pc (ol c) (orn c)) ‖x‖) * (Real.exp (-26 * ‖x‖) * Real.exp (-26 * ‖x‖)) * ((ev x) (Yn 0 (oa a)) * (ev x) (Yn 0 (oa c))) -/ ring
    --> ⊢ kN * kN * pol 71 (rho (ol a) (ol c) (orn a) (orn c)) ‖x‖ * Real.exp (-26 * ‖x‖ + -26 * ‖x‖) * (ev x) (Yn 0 (oa a) * Yn 0 (oa c)) = …
    · simp only [pol,At,zpow_natCast]; dist; /-> ⊢ ∑ i ∈ range 71, kN * kN * (rho (ol a) (ol c) (orn a) (orn c) i * ‖x‖ ^ i) * Real.exp (-26 * ‖x‖ + -26 * ‖x‖) * (ev x) (Yn 0 (oa a) * Yn 0 (oa c)) = ∑ x_1 ∈ range 71, kN * kN * rho (ol a) (ol c) (orn a) (orn c) x_1 * (‖x‖ ^ x_1 * Real.exp (-52 * ‖x‖) * (ev x) (Yn 0 (oa a) * Yn 0 (oa c))) -/ scr
  have H (a c) : Hm (Yn 0 (oa a)*Yn 0 (oa c)) (ol a+ol c:ℕ) := (Yn_hm _).mul (Yn_hm _)
  have I (i j : ℕ) : HI _ _ _ := ⟨(At_dec (z := 52) (by norm_num) (H a c) i).k2 (At_dec (z := 52) (by norm_num) (H b d) j) v,C2_At (H a c) (H b d) (by have := ol_lt hb; have := ol_lt hd; omega) v i j⟩
  --> I : ∀ (i j : ℕ), HI (volume.prod volume) (fun p => At 52 (↑i) (Yn 0 (oa a) * Yn 0 (oa c)) p.1 * At 52 (↑j) (Yn 0 (oa b) * Yn 0 (oa d)) p.2 * kn v ‖p.1 - p.2‖) (c0 ^ 2 * ∑ k ∈ range 15, Ang k (Yn 0 (oa a) * Yn 0 (oa c)) (Yn 0 (oa b) * Yn 0 (oa d)) * KK v k (i + (ol a + ol c + 2)) (j + (ol b + ol d + 2)))
  refine ((HI.sum (range 71) fun i _ => HI.sum (range 71) fun j _ => (I i j).cmul (kN^4*rho (ol a) (ol c) (orn a) (orn c) i*rho (ol b) (ol d) (orn b) (orn d) j)).eq (fun p => ?_) ?_).2
  --> p : Space × Space
  --> ⊢ (fun x => ob a x * ob c x) p.1 * (fun x => ob b x * ob d x) p.2 * kn v ‖p.1 - p.2‖ = ∑ i ∈ range 71, ∑ i_1 ∈ range 71, kN ^ 4 * rho (ol a) (ol c) (orn a) (orn c) i * rho (ol b) (ol d) (orn b) (orn d) i_1 * (At 52 (↑i) (Yn 0 (oa a) * Yn 0 (oa c)) p.1 * At 52 (↑i_1) (Yn 0 (oa b) * Yn 0 (oa d)) p.2 * kn v ‖p.1 - p.2‖)
  · simp only [E]; rw [sum_mul_sum]; dist; /-> ⊢ ∑ x ∈ range 71, ∑ i ∈ range 71, kN * kN * rho (ol a) (ol c) (orn a) (orn c) x * At 52 (↑x) (Yn 0 (oa a) * Yn 0 (oa c)) p.1 * (kN * kN * rho (ol b) (ol d) (orn b) (orn d) i * At 52 (↑i) (Yn 0 (oa b) * Yn 0 (oa d)) p.2) * kn v ‖p.1 - p.2‖ = … -/ scr
  --> ⊢ … = ∑ i ∈ range 71, ∑ i_1 ∈ range 71, kN ^ 4 * rho (ol a) (ol c) (orn a) (orn c) i * rho (ol b) (ol d) (orn b) (orn d) i_1 * (c0 ^ 2 * ∑ k ∈ range 15, Ang k (Yn 0 (oa a) * Yn 0 (oa c)) (Yn 0 (oa b) * Yn 0 (oa d)) * KK v k (i + (ol a + ol c + 2)) (i_1 + (ol b + ol d + 2)))
  · rw [← one_mul (∑ k ∈ range 15, _),← one_pow 2,← kN_sq]; simp only [Rad,kr,kk_eq,ang_eq]; dist; rw [sum3]; scr
lemma R2_eq (v) : ∀ a < 91, ∀ b < 91, ∀ c < 91, ∀ d < 91, Rr v a b c d = R2 v a b c d := by
  intro a ha b hb c hc d hd
  --> a : ℕ;  ha : a < 91;  b : ℕ;  hb : b < 91;  c : ℕ;  hc : c < 91;  d : ℕ;  hd : d < 91
  have o {a} (h : a < 91) := (F.oa a (by omega)).1
  --> o : ∀ {a : ℕ}, a < 91 → oa a < 64
  have l := ol_lt (a := a) (by omega); have l' := ol_lt (a := c) (by omega)
  --> l : ol a < 8;  l' : ol c < 8
  rw [Rr_eq _ _ _ _ _ (by omega) (by omega),shrink (m := ol a+ol c+1) (by omega) fun k hk => by rw [ang_eq,Ang_zero ((Yn_hm _).mul (Yn_hm _)) (by unfold ol at hk; omega),mul_zero]]
  --> ⊢ ∑ a_1 ∈ range (ol a + ol c + 1), Rad v a_1 (ol a) (ol c) (ol b) (ol d) (orn a) (orn c) (orn b) (orn d) * ang a_1 (oa a) (oa c) (oa b) (oa d) = R2 v a b c d
  refine sc fun k hk => ?_; rw [mem_range] at hk
  --> k : ℕ;  hk : k < ol a + ol c + 1
  --> ⊢ Rad v k (ol a) (ol c) (ol b) (ol d) (orn a) (orn c) (orn b) (orn d) * ang k (oa a) (oa c) (oa b) (oa d) = rad v k (ol a) (ol c) (ol b) (ol d) (orn a) (orn c) (orn b) (orn d) * angi k (oa a) (oa c) (oa b) (oa d)
  rw [rad,angi]; split_ifs with e; rfl; /-> e : ¬(Numerics.gd k (ol a) (ol c) = 1 ∧ Numerics.gd k (ol b) (ol d) = 1)  ⊢ … = 0 * ang k (oa a) (oa c) (oa b) (oa d) -/ simp [ang_z (by omega) (o ha) (o hc) (o hb) (o hd) e]
lemma sum_orb (f : ℕ → ℕ → ℝ) : ∑ a ∈ range 832, f (oa a) (orn a) = ∑ A ∈ range 64, ∑ n ∈ range 13, f A n := by
  rw [← sum_product']; have p := F.oa; have q := F.idx
  --> p : ∀ a < 832, oa a < 64 ∧ orn a < 13 ∧ idx (oa a) (orn a) = a
  --> q : ∀ A < 64, ∀ n < 13, idx A n < 832 ∧ oa (idx A n) = A ∧ orn (idx A n) = n
  --> ⊢ ∑ a ∈ range 832, f (oa a) (orn a) = ∑ x ∈ range 64 ×ˢ range 13, f x.1 x.2
  refine sum_nbij' (fun a => (oa a,orn a)) (fun p => idx p.1 p.2) ?_ ?_ ?_ ?_ ?_ <;> simp +contextual [p,q]
lemma rt_eq {j a b} (hj : j < 34) (ha : a < 832) (hb : b < 832) : rt j a b = ∑ c ∈ range 832, ∑ d ∈ range 832, Rr 1 a b c d*ta j c d := by
  simp only [ta,mul_sum]; rw [← sum3]; refine sc fun e he => ?_
  --> e : ℕ;  he : e ∈ range (nc j)
  --> ⊢ ∑ k ∈ range 15, RT (tid j + e) k (ol a) (ol b) (orn a) (orn b) * AS (sid j + e) k (oa a) (oa b) = ∑ b_1 ∈ range 832, ∑ c ∈ range 832, Rr 1 a b b_1 c * (TT (tid j + e) (orn b_1) (orn c) * SA (sid j + e) (oa b_1) (oa c))
  obtain ⟨s0,s1,z⟩ := F.chan j hj e (mem_range.1 he)
  --> s0 : sl (sid j + e) 0 = tl (tid j + e) 0;  s1 : sl (sid j + e) 1 = tl (tid j + e) 1
  --> z : ∀ C < 64, ∀ D < 64, SA (sid j + e) C D = 0 ∨ al C = tl (tid j + e) 0 ∧ al D = tl (tid j + e) 1
  generalize sid j+e = s at *; generalize tid j+e = t at *
  --> s t : ℕ;  s0 : sl s 0 = tl t 0;  s1 : sl s 1 = tl t 1
  --> z : ∀ C < 64, ∀ D < 64, SA s C D = 0 ∨ al C = tl t 0 ∧ al D = tl t 1
  --> ⊢ ∑ k ∈ range 15, RT t k (ol a) (ol b) (orn a) (orn b) * AS s k (oa a) (oa b) = ∑ b_1 ∈ range 832, ∑ c ∈ range 832, Rr 1 a b b_1 c * (TT t (orn b_1) (orn c) * SA s (oa b_1) (oa c))
  rw [sc (s := range 832) fun c _ => sc fun d hd => by rw [Rr_eq _ _ _ _ _ hb (mem_range.1 hd),sum_mul],← sum3]
  --> ⊢ … = ∑ a_1 ∈ range 15, ∑ b_1 ∈ range 832, ∑ c ∈ range 832, Rad 1 a_1 (ol a) (ol b_1) (ol b) (ol c) (orn a) (orn b_1) (orn b) (orn c) * ang a_1 (oa a) (oa b_1) (oa b) (oa c) * …
  refine sc fun k hk => ?_
  --> k : ℕ;  hk : k ∈ range 15
  --> ⊢ … = ∑ b_1 ∈ range 832, ∑ c ∈ range 832, Rad 1 k (ol a) (ol b_1) (ol b) (ol c) (orn a) (orn b_1) (orn b) (orn c) * ang k (oa a) (oa b_1) (oa b) (oa c) * …
  let f (C o D O) := Rad 1 k (ol a) (al C) (ol b) (al D) (orn a) o (orn b) O*ang k (oa a) C (oa b) D*(TT t o O*SA s C D)
  refine Eq.trans ?_ ((sc fun c _ => sum_orb (f (oa c) (orn c))).trans (sum_orb fun C o => ∑ D ∈ range 64, ∑ O ∈ range 13, f C o D O)).symm
  --> ⊢ … = ∑ A ∈ range 64, ∑ n ∈ range 13, ∑ D ∈ range 64, ∑ O ∈ range 13, f A n D O
  trans ∑ C ∈ range 64, ∑ D ∈ range 64, RT t k (ol a) (ol b) (orn a) (orn b)*(SA s C D*ang k (oa a) C (oa b) D)
  --> ⊢ … = ∑ C ∈ range 64, ∑ D ∈ range 64, RT t k (ol a) (ol b) (orn a) (orn b) * (SA s C D * ang k (oa a) C (oa b) D)
  · rw [AS,s0,s1]; split_ifs with g
    --> g : Numerics.gd k (al (oa a)) (tl t 0) = 1 ∧ Numerics.gd k (al (oa b)) (tl t 1) = 1
    --> ⊢ (… * ∑ C ∈ range 64, if al C = tl t 0 then ∑ D ∈ range 64, if SA s C D = 0 then 0 else SA s C D * ang k (oa a) C (oa b) D else 0) = …
    · simp only [← mul_sum]; congr 1; refine sc fun C hC => ?_; split_ifs with l
      --> C : ℕ;  hC : C ∈ range 64;  l : al C = tl t 0
      --> ⊢ (∑ D ∈ range 64, …) = ∑ i ∈ range 64, SA s C i * ang k (oa a) C (oa b) i
      · exact sc fun D _ => by split_ifs with e <;> simp [e]
      --> C : ℕ;  hC : C ∈ range 64;  l : ¬al C = tl t 0
      --> ⊢ 0 = ∑ i ∈ range 64, SA s C i * ang k (oa a) C (oa b) i
      · exact (sum_eq_zero fun D hD => by simp [(z C (mem_range.1 hC) D (mem_range.1 hD)).resolve_right (l ·.1)]).symm
    --> g : ¬(Numerics.gd k (al (oa a)) (tl t 0) = 1 ∧ Numerics.gd k (al (oa b)) (tl t 1) = 1)
    --> ⊢ RT t k (ol a) (ol b) (orn a) (orn b) * 0 = ∑ C ∈ range 64, ∑ D ∈ range 64, RT t k (ol a) (ol b) (orn a) (orn b) * (SA s C D * ang k (oa a) C (oa b) D)
    · simp [show RT t k (ol a) (ol b) (orn a) (orn b) = 0 from if_neg g]
  --> ⊢ ∑ C ∈ range 64, ∑ D ∈ range 64, … * (SA s C D * ang k (oa a) C (oa b) D) = …
  refine sc fun C hC => ?_; rw [sum_comm]; refine sc fun D hD => ?_; rw [mem_range] at hC hD hk
  --> hk : k < 15;  C : ℕ;  hC : C < 64;  D : ℕ;  hD : D < 64
  --> ⊢ … = ∑ x ∈ range 13, ∑ O ∈ range 13, f C x D O
  rcases z C hC D hD with z|⟨p,q⟩; /-> z : SA s C D = 0 -/ simp [f,z]
  --> p : al C = tl t 0;  q : al D = tl t 1
  simp only [RT,tr,f,← p,← q]; split_ifs with g
  --> g : Numerics.gd k (ol a) (al C) = 1 ∧ Numerics.gd k (ol b) (al D) = 1
  --> ⊢ (∑ x ∈ range 13, ∑ x_1 ∈ range 71, (∑ x_2 ∈ range 13, TT t x_2 x * rho (ol a) (al C) (orn a) x_2 x_1) * krt k (ol b) (al D) (orn b) x (x_1 + (ol a + al C + 2))) * … = ∑ x ∈ range 13, ∑ x_1 ∈ range 13, Rad 1 k (ol a) (al C) (ol b) (al D) (orn a) x (orn b) x_1 * ang k (oa a) C (oa b) D * (TT t x x_1 * SA s C D)
  · simp only [krt,if_pos g.2,Rad]; dist; rw [← sum3]; /-> ⊢ ∑ a_1 ∈ range 13, ∑ b_1 ∈ range 13, ∑ c ∈ range 71, TT t a_1 b_1 * rho (ol a) (al C) (orn a) a_1 c * kr 1 k (ol b) (al D) (orn b) b_1 (c + (ol a + al C + 2)) * … = ∑ x ∈ range 13, ∑ x_1 ∈ range 13, ∑ i ∈ range 71, rho (ol a) (al C) (orn a) x i * kr 1 k (ol b) (al D) (orn b) x_1 (i + (ol a + al C + 2)) * ang k (oa a) C (oa b) D * (TT t x x_1 * SA s C D) -/ scr
  --> g : ¬(Numerics.gd k (ol a) (al C) = 1 ∧ Numerics.gd k (ol b) (al D) = 1)
  --> ⊢ 0 * … = ∑ x ∈ range 13, ∑ x_1 ∈ range 13, Rad 1 k (ol a) (al C) (ol b) (al D) (orn a) x (orn b) x_1 * ang k (oa a) C (oa b) D * (TT t x x_1 * SA s C D)
  · simp [ang_z hk (F.oa a ha).1 hC (F.oa b hb).1 hD g]

end PartO
section PartX
open Numerics hiding gd
def w8 {α : Type} (f : ℕ → ℕ → ℕ → ℕ → ℕ → ℕ → ℕ → ℕ → α) (x : Ix) := f (x 0) (x 1) (x 2) (x 3) (x 4) (x 5) (x 6) (x 7)
def tx (f : ℕ → ℕ) : Ix := fun i => f i
lemma all8 {p : Fin 8 → Prop} : (∀ i, p i) ↔ p 0 ∧ p 1 ∧ p 2 ∧ p 3 ∧ p 4 ∧ p 5 ∧ p 6 ∧ p 7 := by simp [Fin.forall_fin_succ]
lemma ex8 {p : Fin 8 → Prop} : (∃ i, p i) ↔ p 0 ∨ p 1 ∨ p 2 ∨ p 3 ∨ p 4 ∨ p 5 ∨ p 6 ∨ p 7 := by simp [Fin.exists_fin_succ]
lemma sel_eq (i : Fin 8) (x) : w8 (sel i) x = x i := by fin_cases i <;> rfl
lemma ite1 {p : Prop} [Decidable p] : (if p then 1 else 0) = 1 ↔ p := by simp
lemma inj_eq (x) : w8 inj x = 1 ↔ Inj x := by rw [w8,inj,ite1]; simp [Inj,all8,spn]; grind
lemma sub_eq (x y) : w8 (w8 sub x) y = 1 ↔ ∀ i, ∃ j, spn i = spn j ∧ x i = y j := by rw [w8,w8,sub,ite1]; simp [all8,ex8,spn]
lemma inv_eq (x) : w8 inv x = nv x := by simp only [nv,← filter_gt_eq_Iio,sum_filter,Fin.sum_univ_eight]; simp [w8,inv,lt,spn,add_assoc]
lemma sp_eq (i j : Fin 8) : sp i = sp j ↔ spn i = spn j := by revert i j; /-> ⊢ ∀ (i j : Fin 8), sp ↑i = sp ↑j ↔ spn i = spn j -/ decide
lemma dv_eq {x} (h : Inj x) (y z) : (if w8 (w8 sub x) y = 1 then w8 (w8 (dv z) x) y else 0) = z*det x y := by
  split_ifs with e <;> rw [sub_eq] at e
  --> e : ∀ (i : Fin 8), ∃ j, spn i = spn j ∧ x i = y j  ⊢ w8 (w8 (dv z) x) y = z * det x y
  · show (if (w8 inv x+w8 inv y)%2 = 0 then z else -z) = _
    --> ⊢ (if (w8 inv x + w8 inv y) % 2 = 0 then z else -z) = z * det x y
    simp [inv_eq,det_val h e,neg_one_pow_eq_ite,Nat.even_iff]
  --> e : ¬∀ (i : Fin 8), ∃ j, spn i = spn j ∧ x i = y j  ⊢ 0 = z * det x y
  · simp [of_not_not (mt det_sub e)]
lemma od_eq (x y) : w8 (w8 od x) y = det x y := by
  show (if w8 inj x = 1 ∧ w8 (w8 sub x) y = 1 then w8 (w8 (dv 1) x) y else 0) = _
  --> ⊢ (if w8 inj x = 1 ∧ w8 (w8 sub x) y = 1 then w8 (w8 (dv 1) x) y else 0) = det x y
  by_cases h : Inj x <;> simp [inj_eq,h,dv_eq,det_ni]
lemma sIio (f : ℕ → ℕ → ℝ) : ∑ i ∈ range 8, ∑ j ∈ range i, f i j = ∑ i : Fin 8, ∑ j ∈ Iio i, f i j := by
  rw [sum_range]; refine sc fun i _ => ?_; rw [← Nat.Iio_eq_range,← Fin.map_valEmbedding_Iio,sum_map]; /-> i : Fin 8;  x✝ : i ∈ univ  ⊢ ∑ x < i, f (↑i) (Fin.valEmbedding x) = ∑ j < i, f ↑i ↑j -/ rfl
def yy (k t) := tx (dt k t)
def XT (u k : ℕ) (x : Ix) := ∑ t ∈ range (nd k), cf u k t*det (yy k t) x
lemma XT_anti (u k) : Anti (XT u k) := .sum (fun _ => det_anti _) _
lemma XT_ne {u k x} (h : XT u k x ≠ 0) : ∃ t < nd k, ∃ s ∈ Gr, x = yy k t ∘ s := by
  obtain ⟨t,a,b⟩ := exists_ne_zero_of_sum_ne_zero h; /-> t : ℕ;  a : t ∈ range (nd k);  b : cf u k t * det (yy k t) x ≠ 0 -/ exact ⟨t,mem_range.1 a,det_ne (right_ne_zero_of_mul b)⟩
lemma du_eq (k t) (i j : Fin 8) (a b) : tx (du k t i j a b) = up (yy k t) i j a b := by funext m; /-> m : Fin 8  ⊢ tx (du k t (↑i) (↑j) a b) m = up (yy k t) i j a b m -/ simp [tx,du,up_ap,yy,Fin.ext_iff]
lemma lu_eq (r) (i j : Fin 8) (a b) : tx (lu r i j a b) = up (tx (lw 0 r)) i j a b := by funext m; /-> m : Fin 8  ⊢ tx (lu r (↑i) (↑j) a b) m = up (tx (lw 0 r)) i j a b m -/ simp [tx,lu,up_ap,Fin.ext_iff]
lemma sw_eq (i j m : Fin 8) : sw i j m = Equiv.swap i j m := by unfold sw; /-> ⊢ (if ↑m = ↑i then ↑j else if ↑m = ↑j then ↑i else ↑m) = ↑((Equiv.swap i j) m) -/ grind
lemma tx_sw (f : ℕ → ℕ) (i j : Fin 8) : tx (fun m => f (sw i j m)) = tx f ∘ Equiv.swap i j := by funext m; /-> m : Fin 8  ⊢ tx (fun m => f (sw (↑i) (↑j) m)) m = (tx f ∘ ⇑(Equiv.swap i j)) m -/ simp [tx,sw_eq]
lemma Wo_sw (o a b c d) : Wo o b a d c = Wo o a b c d := by
  simp only [Wo,Lk,H7,mul_comm (Lu _ b d)]; split_ifs <;> ring
lemma Op_tp (o g y) : Op 91 (tp (Wo o)) g y = (∑ i, ∑ j ∈ Iio i, ∑ a ∈ range 91, ∑ b ∈ range 91, Wo o a b (y i) (y j)*g (up y i j a b))/7 := by
  rw [Op,phalf,sc fun i _ => sc fun j h => by rw [o2_sw _ _ (mem_Iio.1 h).ne]]
  --> ⊢ (∑ x, ∑ x_1 < x, (o2 91 (tp (Wo o)) x x_1 g y + o2 91 (fun a b c d => tp (Wo o) b a d c) x x_1 g y)) / 14 = …
  simp only [o2,tp]; dist; refine sc fun _ _ => sc fun _ _ => sc fun a _ => sc fun b _ => ?_; rw [Wo_sw o a b]; /-> x✝⁵ : Fin 8;  x✝⁴ : x✝⁵ ∈ univ;  x✝³ : Fin 8;  x✝² : x✝³ ∈ Iio x✝⁵;  a : ℕ;  x✝¹ : a ∈ range 91;  b : ℕ;  x✝ : b ∈ range 91  ⊢ (Wo o a b (y x✝⁵) (y x✝³) * g (up y x✝⁵ x✝³ a b) + Wo o a b (y x✝⁵) (y x✝³) * g (up y x✝⁵ x✝³ a b)) / 14 = Wo o a b (y x✝⁵) (y x✝³) * g (up y x✝⁵ x✝³ a b) / 7 -/ ring
lemma Op_I {x} (hx : x ∈ Bx 91) (u) : Op 91 (Wo 1) u x = u x := by
  rw [Op_congr (L := fun a b c d => dl a c*dl b d*4⁻¹) (by simp [Wo,de_eq,div_eq_mul_inv]) _ hx,Op_id hx]; /-> ⊢ 4 * 4⁻¹ * u x = u x -/ simp
lemma hh_eq {x y : Ix} {p q i j : Fin 8} (ij : i ≠ j) (a : spn p = spn i) (b : spn q = spn j) (h : det x (up y i j (x p) (x q)) ≠ 0) : w8 (hh i j) y = w8 (hh p q) x := by
  have E (i j : Fin 8) (x) : w8 (hh i j) x = (∑ m : Fin 8, hv (sp m) (x m)-(hv (sp i) (x i)+hv (sp j) (x j)))%262144 := by
    rw [← sel_eq i x,← sel_eq j x,Fin.sum_univ_eight]; /-> ⊢ w8 (hh ↑i ↑j) x = (hv (sp ↑0) (x 0) + hv (sp ↑1) (x 1) + hv (sp ↑2) (x 2) + hv (sp ↑3) (x 3) + hv (sp ↑4) (x 4) + hv (sp ↑5) (x 5) + hv (sp ↑6) (x 6) + hv (sp ↑7) (x 7) - (hv (sp ↑i) (w8 (sel ↑i) x) + hv (sp ↑j) (w8 (sel ↑j) x))) % 262144 -/ rfl
  obtain ⟨s,hs,e⟩ := det_ne h
  --> s : Pm;  hs : s ∈ Gr;  e : up y i j (x p) (x q) = x ∘ ⇑s
  have S (f : Fin 8 → ℕ) : ∑ m, f m = f i+(f j+∑ m ∈ (univ.erase i).erase j, f m) := by rw [add_sum_erase _ _ (by simp [ij.symm]),add_sum_erase _ _ (mem_univ _)]
  have : ∑ m : Fin 8, hv (sp m) (up y i j (x p) (x q) m) = ∑ m : Fin 8, hv (sp m) (x m) := Fintype.sum_equiv s _ _ fun m => by rw [e,(sp_eq _ _).2 (mG.1 hs m)]; /-> m : Fin 8  ⊢ hv (sp ↑m) ((x ∘ ⇑s) m) = hv (sp ↑m) (x (s m)) -/ rfl
  rw [E,E,← this,S,S,up_i ij,up_j,(sp_eq _ _).2 a,(sp_eq _ _).2 b]; simp only [← add_assoc,Nat.add_sub_cancel_left]
  --> ⊢ (∑ m ∈ (univ.erase i).erase j, hv (sp ↑m) (y m)) % 262144 = (∑ m ∈ (univ.erase i).erase j, hv (sp ↑m) (up y i j (x p) (x q) m)) % 262144
  congr 1; /-> ⊢ ∑ m ∈ (univ.erase i).erase j, hv (sp ↑m) (y m) = ∑ m ∈ (univ.erase i).erase j, hv (sp ↑m) (up y i j (x p) (x q) m) -/ exact sum_congr rfl fun m hm => by simp at hm; /-> m : Fin 8;  hm : ¬m = j ∧ ¬m = i  ⊢ hv (sp ↑m) (y m) = hv (sp ↑m) (up y i j (x p) (x q) m) -/ simp [up_ap,hm]
variable [F : FF]
lemma yB {k t} (hk : k < 8) (ht : t < nd k) : yy k t ∈ Bx 91 := mB.2 fun i => F.dt k hk t ht i i.2
lemma XT_in {k} (hk : k < 8) (u) : In (XT u k) := fun x hx => by
  --> ⊢ XT u k x = 0
  by_contra h; obtain ⟨t,ht,s,_,rfl⟩ := XT_ne h; /-> t : ℕ;  ht : t < nd k;  s : Pm;  left✝ : s ∈ Gr;  hx : yy k t ∘ ⇑s ∉ Bx 91;  h : ¬XT u k (yy k t ∘ ⇑s) = 0  ⊢ False -/ exact hx ((cB s).2 (yB hk ht))
lemma XT_dot {k g} (hk : k < 8) (h : Anti g) (u) : dot 91 (XT u k) g = 720*∑ t ∈ range (nd k), cf u k t*g (yy k t) := by
  simp only [dot,XT,sum_mul]; rw [sum_comm,mul_sum]; refine sc fun t ht => ?_
  --> t : ℕ;  ht : t ∈ range (nd k)
  --> ⊢ ∑ x ∈ Bx 91, cf u k t * det (yy k t) x * g x = 720 * (cf u k t * g (yy k t))
  rw [mul_left_comm,← det_dot (yB hk (mem_range.1 ht)) h,dot]; dist; /-> ⊢ ∑ x ∈ Bx 91, cf u k t * det (yy k t) x * g x = ∑ i ∈ Bx 91, cf u k t * (det (yy k t) i * g i) -/ scr
lemma XT_op {k g} (hk : k < 8) (h : Anti g) (u K) : dot 91 g (Op 91 K (XT u k)) = 720*∑ t ∈ range (nd k), cf u k t*Op 91 (tp K) g (yy k t) :=
  (bl_tr ..).trans (XT_dot hk (h.op _ _) u)
lemma nz_eq {o a b c d} (ha : a < 91) (hb : b < 91) (hc : c < 91) (hd : d < 91) (h : nz o a b c d ≠ 1) : Wo o a b c d = 0 := by
  have L (s) (h : si a ≠ si c ∨ si b ≠ si d) : Lk s a b c d = 0 := by
    rcases h with h|h
    --> h : si a ≠ si c
    · have := (F.Lsi a ha c hc).resolve_left h; /-> this : LL a c = 0 ∧ ∀ q < 3, Lu q a c = 0 -/ simp [Lk,this,sum_range_succ,de,ne_of_apply_ne _ h]
    --> h : si b ≠ si d
    · have := (F.Lsi b hb d hd).resolve_left h; /-> this : LL b d = 0 ∧ ∀ q < 3, Lu q b d = 0 -/ simp [Lk,this,sum_range_succ,de,ne_of_apply_ne _ h]
  rw [nz] at h; split_ifs at h with e
  --> e : o = 1 ∧ (a ≠ c ∨ b ≠ d) ∨ o = 2 ∧ a ≠ c ∧ b ≠ d ∨ (o = 3 ∨ 5 ≤ o) ∧ (si a ≠ si c ∨ si b ≠ si d)
  --> h : 0 ≠ 1
  · rcases e with ⟨rfl,e|e⟩|⟨rfl,e⟩|⟨rfl|o,e⟩
    --> e : a ≠ c  ⊢ Wo 1 a b c d = 0
    iterate 3 simp [Wo,de,e]
    --> e : si a ≠ si c ∨ si b ≠ si d  ⊢ Wo 3 a b c d = 0
    · simp [Wo,L _ e]
    --> e : si a ≠ si c ∨ si b ≠ si d;  o : 5 ≤ o✝  ⊢ Wo o✝ a b c d = 0
    · simp (disch := omega) only [Wo,if_neg,L _ e]
  --> e : ¬(o = 1 ∧ (a ≠ c ∨ b ≠ d) ∨ o = 2 ∧ a ≠ c ∧ b ≠ d ∨ (o = 3 ∨ 5 ≤ o) ∧ (si a ≠ si c ∨ si b ≠ si d))
  --> h : 1 ≠ 1
  · simp at h
lemma bucket {k h} (hk : k < 8) (hh : h < 262144) (f : ℕ → ℕ → ℕ → ℝ) (z : ∀ t < nd k, ∀ i < 8, ∀ j < i, ha k t i j ≠ h → f t i j = 0) :
    ∑ m ∈ range (cnt k h), f (ent k h m/64) (ent k h m/8%8) (ent k h m%8) = ∑ t ∈ range (nd k), ∑ i ∈ range 8, ∑ j ∈ range i, f t i j := by
  trans ∑ m ∈ range (cnt k h), ∑ t ∈ range (nd k), ∑ i ∈ range 8, ∑ j ∈ range i, (if ent k h m = 64*t+8*i+j then 1 else 0)*f t i j
  --> ⊢ … = ∑ m ∈ range (cnt k h), ∑ t ∈ range (nd k), ∑ i ∈ range 8, ∑ j ∈ range i, (if ent k h m = 64 * t + 8 * i + j then 1 else 0) * f t i j
  · refine sc fun m hm => ?_
    --> m : ℕ;  hm : m ∈ range (cnt k h)
    --> ⊢ f (ent k h m / 64) (ent k h m / 8 % 8) (ent k h m % 8) = ∑ t ∈ range (nd k), ∑ i ∈ range 8, ∑ j ∈ range i, (if ent k h m = 64 * t + 8 * i + j then 1 else 0) * f t i j
    have := F.ent k hk h hh m (mem_range.1 hm); generalize ent k h m = e at *
    --> e : ℕ;  this : e / 64 < nd k ∧ e % 8 < e / 8 % 8
    --> ⊢ f (e / 64) (e / 8 % 8) (e % 8) = ∑ t ∈ range (nd k), ∑ i ∈ range 8, ∑ j ∈ range i, (if e = 64 * t + 8 * i + j then 1 else 0) * f t i j
    obtain ⟨a,b,c,hb,hc,rfl⟩ : ∃ a b c, b < 8 ∧ c < 8 ∧ e = 64*a+8*b+c := ⟨e/8/8,e/8%8,e%8,by omega⟩
    --> ⊢ f ((64 * a + 8 * b + c) / 64) ((64 * a + 8 * b + c) / 8 % 8) ((64 * a + 8 * b + c) % 8) = ∑ t ∈ range (nd k), ∑ i ∈ range 8, ∑ j ∈ range i, (if 64 * a + 8 * b + c = 64 * t + 8 * i + j then 1 else 0) * f t i j
    rw [show (64*a+8*b+c)/64 = a by omega,show (64*a+8*b+c)/8 = 8*a+b by omega,show (8*a+b)%8 = b by omega,show (64*a+8*b+c)%8 = c by omega] at this ⊢
    --> this : a < nd k ∧ c < b
    --> ⊢ f a b c = ∑ t ∈ range (nd k), ∑ i ∈ range 8, ∑ j ∈ range i, (if 64 * a + 8 * b + c = 64 * t + 8 * i + j then 1 else 0) * f t i j
    rw [sum_eq_single_of_mem a (mem_range.2 this.1),sum_eq_single_of_mem b (mem_range.2 (by omega)),sum_eq_single_of_mem c (mem_range.2 this.2),if_pos (by omega),one_mul]
    --> ⊢ ∀ b_1 ∈ range b, b_1 ≠ c → (if 64 * a + 8 * b + c = 64 * a + 8 * b + b_1 then 1 else 0) * f a b b_1 = 0
    all_goals intro _ _ _; (repeat' refine sum_eq_zero fun _ _ => ?_); rw [if_neg (by simp only [mem_range] at *; omega),zero_mul]
  --> ⊢ ∑ m ∈ range (cnt k h), ∑ t ∈ range (nd k), ∑ i ∈ range 8, ∑ j ∈ range i, (if ent k h m = 64 * t + 8 * i + j then 1 else 0) * f t i j = …
  rw [sum3]; refine sc fun t ht => sc fun i hi => ?_; rw [sum_comm]; refine sc fun j hj => ?_; rw [mem_range] at ht hi hj
  --> t : ℕ;  ht : t < nd k;  i : ℕ;  hi : i < 8;  j : ℕ;  hj : j < i
  --> ⊢ ∑ x ∈ range (cnt k h), (if ent k h x = 64 * t + 8 * i + j then 1 else 0) * f t i j = f t i j
  by_cases e : ha k t i j = h
  --> e : ha k t i j = h
  · have := congrArg (Nat.cast (R := ℝ)) (F.cnt k hk t ht i hi j hj)
    --> this : ↑(∑ m ∈ range (cnt k (ha k t i j)), if ent k (ha k t i j) m = 64 * t + 8 * i + j then 1 else 0) = ↑1
    push_cast [e] at this; /-> this : (∑ x ∈ range (cnt k h), if ent k h x = 64 * t + 8 * i + j then 1 else 0) = 1 -/ rw [← sum_mul,this,one_mul]
  --> e : ¬ha k t i j = h
  · simp [z t ht i hi j hj e]
theorem ap_eq {k x} (hk : k < 8) (hx : x ∈ Bx 91) (o u) : w8 (ap o u k) x = Op 91 (Wo o) (XT u k) x := by
  show (if w8 inj x = 1 then (∑ p ∈ range 8, ∑ q ∈ range p, w8 (bk o u k (w8 (hh p q) x) p q) x)/7 else 0) = _
  --> ⊢ (if w8 inj x = 1 then (∑ p ∈ range 8, ∑ q ∈ range p, w8 (bk o u k (w8 (hh p q) x) p q) x) / 7 else 0) = Op 91 (Wo o) (XT u k) x
  split_ifs with h <;> rw [inj_eq] at h
  swap; /-> h : ¬Inj x  ⊢ 0 = Op 91 (Wo o) (XT u k) x -/ exact (((XT_anti _ _).op _ _).zero h).symm
  --> h : Inj x
  --> ⊢ (∑ p ∈ range 8, ∑ q ∈ range p, w8 (bk o u k (w8 (hh p q) x) p q) x) / 7 = Op 91 (Wo o) (XT u k) x
  let T (t : ℕ) (i j p q : Fin 8) := if spn p = spn i then if spn q = spn j then cf u k t*(Wo o (x p) (x q) (yy k t i) (yy k t j)*det x (up (yy k t) i j (x p) (x q))) else 0 else 0
  have E (t) (ht : t < nd k) (i j p q : Fin 8) : w8 (tm o u k t i j p q) x = T t i j p q := by
    show (if sp p = sp i ∧ sp q = sp j ∧ nz o (w8 (sel p) x) (w8 (sel q) x) (yy k t i) (yy k t j) = 1 ∧ w8 (w8 sub x) (tx (du k t i j (w8 (sel p) x) (w8 (sel q) x))) = 1 then w8 (w8 (dv (cf u k t*Wo o (w8 (sel p) x) (w8 (sel q) x) (yy k t i) (yy k t j))) x) (tx (du k t i j (w8 (sel p) x) (w8 (sel q) x))) else 0) = _
    --> ⊢ (if sp ↑p = sp ↑i ∧ sp ↑q = sp ↑j ∧ nz o (w8 (sel ↑p) x) (w8 (sel ↑q) x) (yy k t i) (yy k t j) = 1 ∧ w8 (w8 sub x) (tx (du k t (↑i) (↑j) (w8 (sel ↑p) x) (w8 (sel ↑q) x))) = 1 then w8 (w8 (dv (cf u k t * Wo o (w8 (sel ↑p) x) (w8 (sel ↑q) x) (yy k t i) (yy k t j))) x) (tx (du k t (↑i) (↑j) (w8 (sel ↑p) x) (w8 (sel ↑q) x))) else 0) = T t i j p q
    simp only [sel_eq,du_eq,sp_eq,ite_and,dv_eq h,T,mul_assoc]
    --> ⊢ (if spn p = spn i then if spn q = spn j then if nz o (x p) (x q) (yy k t i) (yy k t j) = 1 then cf u k t * (Wo o (x p) (x q) (yy k t i) (yy k t j) * det x (up (yy k t) i j (x p) (x q))) else 0 else 0 else 0) = if spn p = spn i then if spn q = spn j then cf u k t * (Wo o (x p) (x q) (yy k t i) (yy k t j) * det x (up (yy k t) i j (x p) (x q))) else 0 else 0
    split_ifs with a b c <;> try rfl
    --> a : spn p = spn i;  b : spn q = spn j;  c : ¬nz o (x p) (x q) (yy k t i) (yy k t j) = 1
    --> ⊢ 0 = cf u k t * (Wo o (x p) (x q) (yy k t i) (yy k t j) * det x (up (yy k t) i j (x p) (x q)))
    simp [nz_eq (mB.1 hx _) (mB.1 hx _) (mB.1 (yB hk ht) _) (mB.1 (yB hk ht) _) c]
  have Z (t) (i j p q : Fin 8) (ij : i ≠ j) (n : w8 (hh i j) (yy k t) ≠ w8 (hh p q) x) : T t i j p q = 0 := by
    simp only [T]; split_ifs with a b <;> try rfl
    --> a : spn p = spn i;  b : spn q = spn j
    --> ⊢ cf u k t * (Wo o (x p) (x q) (yy k t i) (yy k t j) * det x (up (yy k t) i j (x p) (x q))) = 0
    simp [of_not_not (mt (hh_eq ij a b) n)]
  have B (p q : Fin 8) : w8 (bk o u k (w8 (hh p q) x) p q) x = ∑ t ∈ range (nd k), ∑ i, ∑ j ∈ Iio i, (T t i j p q+T t i j q p) := by
    refine (bucket (h := w8 (hh p q) x) hk (Nat.mod_lt _ (by norm_num)) (fun t i j => w8 (tm o u k t i j p q) x+w8 (tm o u k t i j q p) x) fun t ht i hi j hj n => ?_).trans (sc fun t ht => by simp only [sIio,E t (mem_range.1 ht)])
    --> t : ℕ;  ht : t < nd k;  i : ℕ;  hi : i < 8;  j : ℕ;  hj : j < i;  n : ha k t i j ≠ w8 (hh ↑p ↑q) x
    --> ⊢ w8 (tm o u k t i j ↑p ↑q) x + w8 (tm o u k t i j ↑q ↑p) x = 0
    lift i to Fin 8 using hi; lift j to Fin 8 using by omega
    --> i j : Fin 8;  hj : ↑j < ↑i;  n : ha k t ↑i ↑j ≠ w8 (hh ↑p ↑q) x
    --> ⊢ w8 (tm o u k t ↑i ↑j ↑p ↑q) x + w8 (tm o u k t ↑i ↑j ↑q ↑p) x = 0
    rw [E t ht,E t ht,Z t i j p q (by omega) n,Z t i j q p (by omega) fun e => n (e.trans (by simp only [w8,hh,add_comm])),add_zero]
  have := (det_dot hx ((XT_anti u k).op 91 (Wo o))).symm.trans (XT_op hk (det_anti x) u _)
  --> this : 720 * Op 91 (Wo o) (XT u k) x = 720 * ∑ t ∈ range (nd k), cf u k t * Op 91 (tp (Wo o)) (det x) (yy k t)
  rw [mul_left_cancel₀ (by norm_num) this,sIio]; simp only [B,Op_tp,← mul_div_assoc,← sum_div]; congr 1
  --> ⊢ ∑ x, ∑ x_1 < x, ∑ t ∈ range (nd k), ∑ i, ∑ j < i, (T t i j x x_1 + T t i j x_1 x) = ∑ i ∈ range (nd k), cf u k i * ∑ i_1, ∑ j < i_1, ∑ a ∈ range 91, ∑ b ∈ range 91, Wo o a b (yy k i i_1) (yy k i j) * det x (up (yy k i) i_1 j a b)
  rw [sc fun _ _ => sum_comm,sum_comm]; refine sc fun t _ => ?_; simp only [mul_sum]
  --> t : ℕ;  x✝ : t ∈ range (nd k)
  --> ⊢ ∑ x, ∑ x_1 < x, … = ∑ x_1, ∑ x_2 < x_1, ∑ x_3 ∈ range 91, ∑ i ∈ range 91, cf u k t * (Wo o x_3 i (yy k t x_1) (yy k t x_2) * det x (up (yy k t) x_1 x_2 x_3 i))
  rw [sc fun _ _ => sum_comm,sum_comm]; refine sc fun i _ => ?_
  --> i : Fin 8;  x✝ : i ∈ univ
  --> ⊢ ∑ x, ∑ x_1 < x, … = ∑ x_1 < i, ∑ x_2 ∈ range 91, ∑ i_1 ∈ range 91, cf u k t * (Wo o x_2 i_1 (yy k t i) (yy k t x_1) * det x (up (yy k t) i x_1 x_2 i_1))
  rw [sc fun _ _ => sum_comm,sum_comm]; refine sc fun j hj => ?_
  --> j : Fin 8;  hj : j ∈ Iio i
  --> ⊢ ∑ x, ∑ x_1 < x, (T t i j x x_1 + T t i j x_1 x) = ∑ x_1 ∈ range 91, ∑ i_1 ∈ range 91, cf u k t * (Wo o x_1 i_1 (yy k t i) (yy k t j) * det x (up (yy k t) i j x_1 i_1))
  have ij := (mem_Iio.1 hj).ne'
  --> ij : i ≠ j
  rw [← phalf,det_sum hx h i _ fun a e => by
    --> a : ℕ
    --> e : ∑ i_1 ∈ range 91, cf u k t * (Wo o a i_1 (yy k t i) (yy k t j) * det x (up (yy k t) i j a i_1)) ≠ 0
    --> ⊢ ∃ y, det x y ≠ 0 ∧ y i = a
    obtain ⟨b,_,e⟩ := exists_ne_zero_of_sum_ne_zero e; /-> b : ℕ;  left✝ : b ∈ range 91;  e : cf u k t * (Wo o a b (yy k t i) (yy k t j) * det x (up (yy k t) i j a b)) ≠ 0 -/ exact ⟨_,right_ne_zero_of_mul (right_ne_zero_of_mul e),up_i ij ..⟩]
  --> ⊢ ∑ i_1, ∑ j_1 ∈ univ.erase i_1, T t i j i_1 j_1 = ∑ p, if spn p = spn i then ∑ i_1 ∈ range 91, cf u k t * (Wo o (x p) i_1 (yy k t i) (yy k t j) * det x (up (yy k t) i j (x p) i_1)) else 0
  refine sc fun p _ => ?_
  --> p : Fin 8;  x✝ : p ∈ univ  ⊢ ∑ j_1 ∈ univ.erase p, T t i j p j_1 = …
  rw [det_sum hx h j _ fun a e => ⟨_,right_ne_zero_of_mul (right_ne_zero_of_mul e),up_j ..⟩,sum_erase]
  --> ⊢ ∑ x, T t i j p x = if spn p = spn i then ∑ p_1, if spn p_1 = spn j then cf u k t * (Wo o (x p) (x p_1) (yy k t i) (yy k t j) * det x (up (yy k t) i j (x p) (x p_1))) else 0 else 0
  · simp [T]
  --> ⊢ T t i j p p = 0
  · simp only [T]; split_ifs with a b <;> try rfl
    --> a : spn p = spn i;  b : spn p = spn j
    --> ⊢ cf u k t * (Wo o (x p) (x p) (yy k t i) (yy k t j) * det x (up (yy k t) i j (x p) (x p))) = 0
    simp [(det_anti x).zero (x := up (yy k t) i j (x p) (x p)) fun H => ij (H i j (a.symm.trans b) (by simp [up_i ij]))]
lemma ap_I {k x} (hk : k < 8) (hx : x ∈ Bx 91) (u) : w8 (ap 1 u k) x = XT u k x := by rw [ap_eq hk hx,Op_I hx]
def Df (x : Ix) : ℝ := (∑ i, ∑ j ∈ univ.erase i, (Jn (min (x i) 91) (min (x j) 91) : ℝ))/20000-11200
def Th (s : ℕ) : ℝ := thr s/10000-11200
def Wt (s : ℕ) (x : Ix) := if s = 2 then 1 else if Df x < Th s then 0 else 1/(Df x-Er s)
lemma Df_pm (s : Pm) (x : Ix) : Df (x ∘ s) = Df x := by rw [Df,Df,← ppm s fun i j => (Jn (min (x i) 91) (min (x j) 91) : ℝ)]; /-> ⊢ (∑ i, ∑ j ∈ univ.erase i, ↑(Jn (min ((x ∘ ⇑s) i) 91) (min ((x ∘ ⇑s) j) 91))) / 20000 - 11200 = (∑ i, ∑ j ∈ univ.erase i, ↑(Jn (min (x (s i)) 91) (min (x (s j)) 91))) / 20000 - 11200 -/ rfl
lemma Wt_pm (t) (s : Pm) (x : Ix) : Wt t (x ∘ s) = Wt t x := by simp only [Wt,Df_pm]
lemma Df_eq {x} (hx : x ∈ Bx 92) : Df x = w8 Dn x/10000-11200 := by
  have m (i) : min (x i) 91 = x i := by have := mB.1 hx i; /-> this : x i < 92 -/ omega
  have e (i j) := (F.Jn _ (mB.1 hx i) _ (mB.1 hx j)).1
  --> e : ∀ (i j : Fin 8), Jn (x i) (x j) = Jn (x j) (x i)
  simp only [Df,m]; rw [phalf,sc fun i _ => sc fun j _ => by rw [e j i]]
  --> ⊢ (∑ x_1, ∑ x_2 < x_1, (↑(Jn (x x_1) (x x_2)) + ↑(Jn (x x_1) (x x_2)))) / 20000 - 11200 = ↑(w8 Dn x) / 10000 - 11200
  simp [← filter_gt_eq_Iio,sum_filter,Fin.sum_univ_eight,w8,Dn]; ring
lemma B92 {x} (h : x ∈ Bx 91) : x ∈ Bx 92 := Bx_mono (by norm_num) h
lemma Df_lt {x} (hx : x ∈ Bx 92) (s) : Df x < Th s ↔ w8 Dn x < thr s := by simp [Df_eq hx,Th,div_lt_div_iff_of_pos_right]
lemma Wt_eq {x} (hx : x ∈ Bx 92) (s) : w8 (wt s) x = Wt s x := by
  show (if s = 2 then 1 else if w8 Dn x < thr s then 0 else 10000/(w8 Dn x-10000*(11200+Er s))) = _
  --> ⊢ (if s = 2 then 1 else if w8 Dn x < thr s then 0 else 10000 / (↑(w8 Dn x) - 10000 * (11200 + Er s))) = Wt s x
  simp only [Wt,Df_lt hx]; rw [Df_eq hx,← one_div_div _ (10000:ℝ)]; congr 3; /-> ⊢ (↑(w8 Dn x) - 10000 * (11200 + Er s)) / 10000 = ↑(w8 Dn x) / 10000 - 11200 - Er s -/ ring
lemma wa_eq {k x} (hk : k < 8) (hx : x ∈ Bx 91) (s o u) : w8 (wa s o u k) x = Wt s x*Op 91 (Wo o) (XT u k) x := by
  have A (m) : w8 (ac k m) x = Op 91 (Wo 0) (XT 1 k) x := by
    have b : tx (cq (sd k) m) ∈ Bx 91 := mB.2 fun i => Nat.mod_lt _ (by norm_num)
    show (if w8 inj x = 1 ∧ w8 (w8 sub x) (tx (cq (sd k) m)) = 1 then w8 (w8 (dv (w8 (ap 0 1 k) (tx (cq (sd k) m)))) x) (tx (cq (sd k) m)) else w8 (ap 0 1 k) x) = _
    --> ⊢ (if w8 inj x = 1 ∧ w8 (w8 sub x) (tx (cq (sd k) m)) = 1 then w8 (w8 (dv (w8 (ap 0 1 k) (tx (cq (sd k) m)))) x) (tx (cq (sd k) m)) else w8 (ap 0 1 k) x) = Op 91 (Wo 0) (XT 1 k) x
    generalize tx (cq (sd k) m) = y at *
    --> y : Ix;  b : y ∈ Bx 91
    --> ⊢ (if w8 inj x = 1 ∧ w8 (w8 sub x) y = 1 then w8 (w8 (dv (w8 (ap 0 1 k) y)) x) y else w8 (ap 0 1 k) x) = Op 91 (Wo 0) (XT 1 k) x
    split_ifs with h; swap; /-> h : ¬(w8 inj x = 1 ∧ w8 (w8 sub x) y = 1)  ⊢ w8 (ap 0 1 k) x = Op 91 (Wo 0) (XT 1 k) x -/ exact ap_eq hk hx _ _
    --> h : w8 inj x = 1 ∧ w8 (w8 sub x) y = 1
    --> ⊢ w8 (w8 (dv (w8 (ap 0 1 k) y)) x) y = Op 91 (Wo 0) (XT 1 k) x
    have i := (inj_eq x).1 h.1
    --> i : Inj x
    have e := dv_eq i y (w8 (ap 0 1 k) y); rw [if_pos h.2] at e
    --> e : w8 (w8 (dv (w8 (ap 0 1 k) y)) x) y = w8 (ap 0 1 k) y * det x y
    obtain ⟨t,ht,rfl⟩ := det_ne (y := x) (x := y) (by rw [det_val i ((sub_eq _ _).1 h.2)]; /-> ⊢ (-1) ^ (nv x + nv y) ≠ 0 -/ simp)
    --> t : Pm;  ht : t ∈ Gr;  b : x ∘ ⇑t ∈ Bx 91;  h : w8 inj x = 1 ∧ w8 (w8 sub x) (x ∘ ⇑t) = 1
    --> e : w8 (w8 (dv (w8 (ap 0 1 k) (x ∘ ⇑t))) x) (x ∘ ⇑t) = w8 (ap 0 1 k) (x ∘ ⇑t) * det x (x ∘ ⇑t)
    --> ⊢ w8 (w8 (dv (w8 (ap 0 1 k) (x ∘ ⇑t))) x) (x ∘ ⇑t) = Op 91 (Wo 0) (XT 1 k) x
    rw [e,ap_eq hk b,det_pm i ht,(XT_anti _ _).op _ _ t ht,mul_right_comm,sgn_sq,one_mul]
  show w8 (wt s) x*(if o = 0 ∧ u = 1 then w8 (ac k (find (sd k) (w8 hs x))) x else w8 (ap o u k) x) = _
  --> ⊢ (w8 (wt s) x * if o = 0 ∧ u = 1 then w8 (ac k (find (sd k) (w8 hs x))) x else w8 (ap o u k) x) = Wt s x * Op 91 (Wo o) (XT u k) x
  rw [A,ap_eq hk hx,Wt_eq (B92 hx)]; split_ifs with h; rw [h.1,h.2]; /-> h : ¬(o = 0 ∧ u = 1)  ⊢ Wt s x * Op 91 (Wo o) (XT u k) x = Wt s x * Op 91 (Wo o) (XT u k) x -/ rfl
lemma g1_eq {k l} (hk : k < 8) (hl : l < 8) (s u o p) : 720*∑ t ∈ range (nd k), g1 s u o k p l t = ∑ x ∈ Bx 91, Wt s x*Op 91 (Wo p) (XT u l) x*Op 91 (Wo o) (XT u k) x := by
  refine Eq.trans ?_ (XT_op hk (((XT_anti _ _).op _ _).wt (Wt_pm s)) u _).symm
  --> ⊢ … = 720 * ∑ t ∈ range (nd k), cf u k t * Op 91 (tp (Wo o)) (fun x => Wt s x * Op 91 (Wo p) (XT u l) x) (yy k t)
  congr 1; refine sc fun t ht => ?_; have y := yB hk (mem_range.1 ht)
  --> t : ℕ;  ht : t ∈ range (nd k);  y : yy k t ∈ Bx 91
  --> ⊢ g1 s u o k p l t = cf u k t * Op 91 (tp (Wo o)) (fun x => Wt s x * Op 91 (Wo p) (XT u l) x) (yy k t)
  rw [g1,Op_tp,mul_div_assoc,sIio]; congr 2; refine sc fun i _ => sc fun j _ => sc fun a ha => sc fun b hb => ?_
  --> i : Fin 8;  x✝¹ : i ∈ univ;  j : Fin 8;  x✝ : j ∈ Iio i;  a : ℕ;  ha : a ∈ range 91;  b : ℕ
  --> hb : b ∈ range 91  ⊢ (long)
  rw [← wa_eq hl (upB y _ _ ha hb),← du_eq]; split_ifs with e
  --> e : nz o a b (dt k t ↑i) (dt k t ↑j) = 0 ∨ Wo o a b (dt k t ↑i) (dt k t ↑j) = 0
  --> ⊢ 0 = Wo o a b (yy k t i) (yy k t j) * w8 (wa s p u l) (tx (du k t (↑i) (↑j) a b))
  · rw [show Wo o a b (yy k t i) (yy k t j) = 0 from e.elim (fun e => nz_eq (mem_range.1 ha) (mem_range.1 hb) (mB.1 y i) (mB.1 y j) (ne_of_eq_of_ne e (by simp))) id,zero_mul]
  --> e : ¬(nz o a b (dt k t ↑i) (dt k t ↑j) = 0 ∨ Wo o a b (dt k t ↑i) (dt k t ↑j) = 0)
  --> ⊢ Wo o a b (dt k t ↑i) (dt k t ↑j) * wa s p u l (du k t (↑i) (↑j) a b 0) (du k t (↑i) (↑j) a b 1) (du k t (↑i) (↑j) a b 2) (du k t (↑i) (↑j) a b 3) (du k t (↑i) (↑j) a b 4) (du k t (↑i) (↑j) a b 5) (du k t (↑i) (↑j) a b 6) (du k t (↑i) (↑j) a b 7) = Wo o a b (yy k t i) (yy k t j) * w8 (wa s p u l) (tx (du k t (↑i) (↑j) a b))
  · rfl
def RS (o k : ℕ) := Op 91 (Wo o) (XT 1 k)
lemma Gm_eq {s f g} (a : 0 < cost s f) (b : 0 < cost s g) : Gm s f g = ∑ x ∈ Bx 91, Wt s x*RS (g/8) (g%8) x*RS (f/8) (f%8) x := by
  have m (f : ℕ) : f%8 < 8 := by omega
  have {f g} (a : 0 < cost s f) (b : cost s f ≤ cost s g) : g3 s f g = ∑ x ∈ Bx 91, Wt s x*RS (g/8) (g%8) x*RS (f/8) (f%8) x := by
    rw [g3,sc fun t ht => by rw [g2,if_pos ⟨mem_range.1 ht,a,b⟩]]; split_ifs with e
    --> e : f / 8 = 1
    --> ⊢ 720 * ∑ x ∈ range (nd (f % 8)), cf 1 (f % 8) x * wa s (g / 8) 1 (g % 8) (dt (f % 8) x 0) (dt (f % 8) x 1) (dt (f % 8) x 2) (dt (f % 8) x 3) (dt (f % 8) x 4) (dt (f % 8) x 5) (dt (f % 8) x 6) (dt (f % 8) x 7) = …
    · refine Eq.trans ?_ ((XT_dot (m f) (((XT_anti 1 (g%8)).op 91 (Wo (g/8))).wt (Wt_pm s)) 1).symm.trans (sc fun x hx => by simp only [RS,e,Op_I hx]; /-> x : Ix;  hx : x ∈ Bx 91  ⊢ XT 1 (f % 8) x * (Wt s x * Op 91 (Wo (g / 8)) (XT 1 (g % 8)) x) = Wt s x * Op 91 (Wo (g / 8)) (XT 1 (g % 8)) x * XT 1 (f % 8) x -/ ring))
      --> ⊢ … = 720 * ∑ t ∈ range (nd (f % 8)), cf 1 (f % 8) t * (Wt s (yy (f % 8) t) * Op 91 (Wo (g / 8)) (XT 1 (g % 8)) (yy (f % 8) t))
      congr 1; /-> ⊢ ∑ x ∈ range (nd (f % 8)), cf 1 (f % 8) x * wa s (g / 8) 1 (g % 8) (dt (f % 8) x 0) (dt (f % 8) x 1) (dt (f % 8) x 2) (dt (f % 8) x 3) (dt (f % 8) x 4) (dt (f % 8) x 5) (dt (f % 8) x 6) (dt (f % 8) x 7) = ∑ t ∈ range (nd (f % 8)), cf 1 (f % 8) t * (Wt s (yy (f % 8) t) * Op 91 (Wo (g / 8)) (XT 1 (g % 8)) (yy (f % 8) t)) -/ exact sc fun t ht => by rw [← wa_eq (m g) (yB (m f) (mem_range.1 ht))]; /-> t : ℕ;  ht : t ∈ range (nd (f % 8))  ⊢ cf 1 (f % 8) t * wa s (g / 8) 1 (g % 8) (dt (f % 8) t 0) (dt (f % 8) t 1) (dt (f % 8) t 2) (dt (f % 8) t 3) (dt (f % 8) t 4) (dt (f % 8) t 5) (dt (f % 8) t 6) (dt (f % 8) t 7) = cf 1 (f % 8) t * w8 (wa s (g / 8) 1 (g % 8)) (yy (f % 8) t) -/ rfl
    --> e : ¬f / 8 = 1  ⊢ 720 * ∑ x ∈ range (nd (f % 8)), g1 s 1 (f / 8) (f % 8) (g / 8) (g % 8) x = …
    · exact g1_eq (m f) (m g) ..
  rw [Gm]; split_ifs with l; exact this a l; rw [this b (by omega)]; /-> l : ¬cost s f ≤ cost s g  ⊢ ∑ x ∈ Bx 91, Wt s x * RS (f / 8) (f % 8) x * RS (g / 8) (g % 8) x = … -/ scr
lemma ex_eq {o k l} (ho : o ≠ 3) (hk : k < 8) (hl : l < 8) : ex o k l = bl 91 (Wo o) (XT 1 k) (XT 1 l) := by
  rw [bl,XT_dot hk ((XT_anti _ _).op _ _),ex]; congr 1; refine sc fun t ht => ?_; rw [mem_range] at ht
  --> t : ℕ;  ht : t < nd k  ⊢ ex1 t o k l = cf 1 k t * Op 91 (Wo o) (XT 1 l) (yy k t)
  rw [ex1,if_pos ⟨ht,ho⟩,← ap_eq hl (yB hk ht)]; /-> ⊢ cf 1 k t * ap o 1 l (dt k t 0) (dt k t 1) (dt k t 2) (dt k t 3) (dt k t 4) (dt k t 5) (dt k t 6) (dt k t 7) = cf 1 k t * w8 (ap o 1 l) (yy k t) -/ rfl
def Om (s : ℕ) (x : Ix) := ∑ i, ga (x i)*Wt s (update x i 91)
lemma tw_eq {k l} (hk : k < 8) (hl : l < 8) (s) : tw s k l = ∑ x ∈ Bx 91, XT 1 k x*(Om s x*XT 1 l x) := by
  refine Eq.trans ?_ (XT_dot hk ((XT_anti 1 l).wt fun t x => ?_) 1).symm
  --> ⊢ tw s k l = 720 * ∑ t ∈ range (nd k), cf 1 k t * (Om s (yy k t) * XT 1 l (yy k t))
  · rw [tw]; congr 1; refine sc fun t ht => ?_; have y := yB hk (mem_range.1 ht)
    --> t : ℕ;  ht : t ∈ range (nd k);  y : yy k t ∈ Bx 91
    --> ⊢ cf 1 k t * ((∑ i ∈ range 8, ga (dt k t i) * wt s (du k t i i 91 91 0) (du k t i i 91 91 1) (du k t i i 91 91 2) (du k t i i 91 91 3) (du k t i i 91 91 4) (du k t i i 91 91 5) (du k t i i 91 91 6) (du k t i i 91 91 7)) * ap 1 1 l (dt k t 0) (dt k t 1) (dt k t 2) (dt k t 3) (dt k t 4) (dt k t 5) (dt k t 6) (dt k t 7)) = …
    rw [← ap_I hl y,sum_range]; congr 2; refine sc fun i _ => ?_
    --> i : Fin 8;  x✝ : i ∈ univ
    --> ⊢ ga (dt k t ↑i) * wt s (du k t (↑i) (↑i) 91 91 0) (du k t (↑i) (↑i) 91 91 1) (du k t (↑i) (↑i) 91 91 2) (du k t (↑i) (↑i) 91 91 3) (du k t (↑i) (↑i) 91 91 4) (du k t (↑i) (↑i) 91 91 5) (du k t (↑i) (↑i) 91 91 6) (du k t (↑i) (↑i) 91 91 7) = ga (yy k t i) * Wt s (update (yy k t) i 91)
    rw [← Wt_eq (uB (B92 y) i (by norm_num)),show update (yy k t) i 91 = up (yy k t) i i 91 91 by simp [up],← du_eq]; /-> ⊢ … = ga (yy k t i) * w8 (wt s) (tx (du k t (↑i) (↑i) 91 91)) -/ rfl
  --> t : Pm;  x : Ix  ⊢ Om s (x ∘ ⇑t) = Om s x
  · exact Fintype.sum_equiv t _ _ fun i => by rw [← update_comp_eq_of_injective _ t.injective,Wt_pm]; /-> i : Fin 8  ⊢ ga ((x ∘ ⇑t) i) * Wt s (update x (t i) 91) = ga (x (t i)) * Wt s (update x (t i) 91) -/ rfl
def Ch (s : ℕ) (x : Ix) := (∑ i, ol (x i))%2 = 1-s ∧ (∑ i, py (x i))%2 = 0
lemma ch_eq (s x) : w8 (ch s) x = 1 ↔ Ch s x := by rw [w8,ch,ite1]; /-> ⊢ (ol (x 0) + ol (x 1) + ol (x 2) + ol (x 3) + ol (x 4) + ol (x 5) + ol (x 6) + ol (x 7)) % 2 = 1 - s ∧ (py (x 0) + py (x 1) + py (x 2) + py (x 3) + py (x 4) + py (x 5) + py (x 6) + py (x 7)) % 2 = 0 ↔ Ch s x -/ simp only [Ch,Fin.sum_univ_eight]
lemma Ch_pm (s) (t : Pm) (x : Ix) : Ch s (x ∘ t) ↔ Ch s x := by simp only [Ch,comp_apply,Equiv.sum_comp t fun i => ol (x i),Equiv.sum_comp t fun i => py (x i)]
lemma XT_ch {k x} (hk : k < 7) (h : XT 1 k x ≠ 0) : Ch (sd k) x := by
  obtain ⟨t,ht,s,_,rfl⟩ := XT_ne h; rw [Ch_pm,← ch_eq]; /-> t : ℕ;  ht : t < nd k;  s : Pm;  left✝ : s ∈ Gr;  h : XT 1 k (yy k t ∘ ⇑s) ≠ 0  ⊢ w8 (ch (sd k)) (yy k t) = 1 -/ exact F.ch k hk t ht
def Nu (x : Ix) := ∏ i, nu (oa (x i))
lemma Nu_pm (s : Pm) (x : Ix) : Nu (x ∘ s) = Nu x := Equiv.prod_comp s fun i => nu (oa (x i))
lemma XT_nu (k x) : XT 1 k x = Nu x/27*XT 0 k x := by
  rw [XT,XT,mul_sum]; refine sc fun t ht => ?_
  --> t : ℕ;  ht : t ∈ range (nd k)  ⊢ cf 1 k t * det (yy k t) x = Nu x / 27 * (cf 0 k t * det (yy k t) x)
  by_cases e : det (yy k t) x = 0; /-> e : det (yy k t) x = 0 -/ simp [e]
  --> e : ¬det (yy k t) x = 0
  obtain ⟨s,_,rfl⟩ := det_ne e
  --> s : Pm;  left✝ : s ∈ Gr;  e : ¬det (yy k t) (yy k t ∘ ⇑s) = 0
  --> ⊢ cf 1 k t * det (yy k t) (yy k t ∘ ⇑s) = Nu (yy k t ∘ ⇑s) / 27 * (cf 0 k t * det (yy k t) (yy k t ∘ ⇑s))
  rw [Nu_pm,Nu]; simp [cf,mem_range.1 ht,prod_range,yy,tx]; /-> ⊢ cd (vo k + t) * ((∏ i, nu (oa (dt k t ↑i))) / 27) * det (tx (dt k t)) (tx (dt k t) ∘ ⇑s) = (∏ i, nu (oa (dt k t ↑i))) / 27 * (cd (vo k + t) * det (tx (dt k t)) (tx (dt k t) ∘ ⇑s)) -/ ring
def Fk (v : Ix → ℝ) := ∀ j : Fin 8, 5 ≤ j.val → ∀ x, v x = ∑ i : Fin 8 with i.val < 5, v (x ∘ Equiv.swap i j)
omit F in lemma s5 (f : ℕ → ℝ) : ∑ m ∈ range 5, f m = ∑ i : Fin 8 with i.val < 5, f i := by simp [sum_filter,Fin.sum_univ_eight,sum_range_succ]
lemma XT_fk {k} (hk : k < 7) : Fk (XT 1 k) := by
  intro j hj x; simp only [XT_nu,Nu_pm,← mul_sum]; congr 1
  --> j : Fin 8;  hj : 5 ≤ ↑j;  x : Ix  ⊢ XT 0 k x = ∑ i with ↑i < 5, XT 0 k (x ∘ ⇑(Equiv.swap i j))
  by_contra n
  --> n : ¬XT 0 k x = ∑ i with ↑i < 5, XT 0 k (x ∘ ⇑(Equiv.swap i j))  ⊢ False
  obtain ⟨i,hi,e⟩ : ∃ i : Fin 8, (i.val < 5 ∨ i = j) ∧ XT 0 k (x ∘ Equiv.swap i j) ≠ 0 := by
    by_contra! c; apply n; rw [sum_eq_zero fun i hi => c i (.inl (by simpa using hi))]; /-> c : ∀ (i : Fin 8), ↑i < 5 ∨ i = j → XT 0 k (x ∘ ⇑(Equiv.swap i j)) = 0  ⊢ XT 0 k x = 0 -/ simpa using c j (.inr rfl)
  obtain ⟨t,ht,s,hs,e⟩ := XT_ne e
  --> t : ℕ;  ht : t < nd k;  s : Pm;  hs : s ∈ Gr;  e : x ∘ ⇑(Equiv.swap i j) = yy k t ∘ ⇑s
  have S (i : Fin 8) : (s i).val < 5 ↔ i.val < 5 := by simpa [spn] using mG.1 hs i
  have C (y : Ix) (i j) : (y ∘ s) ∘ Equiv.swap i j = (y ∘ Equiv.swap (s i) (s j)) ∘ s := by funext m; /-> m : Fin 8  ⊢ ((y ∘ ⇑s) ∘ ⇑(Equiv.swap i j)) m = ((y ∘ ⇑(Equiv.swap (s i) (s j))) ∘ ⇑s) m -/ simp [s.injective.swap_apply]
  obtain rfl : x = (yy k t ∘ Equiv.swap (s i) (s j)) ∘ s := by rw [← C,← e]; ext; /-> ⊢ x x✝ = ((x ∘ ⇑(Equiv.swap i j)) ∘ ⇑(Equiv.swap i j)) x✝ -/ simp
  have k8 : k < 8 := by omega
  have y := (cB (Equiv.swap (s i) (s j))).2 (yB k8 ht)
  --> y : yy k t ∘ ⇑(Equiv.swap (s i) (s j)) ∈ Bx 91
  have : w8 (ap 1 0 k) (tx fun m => dt k t (sw (s i) (s j) m)) = ∑ l ∈ range 5, w8 (ap 1 0 k) (tx fun m => dt k t (sw (s i) (s j) (sw l (s j) m))) :=
    ((F.fock k hk t ht _ (s j).2 _ (s i).2).resolve_left (by rw [S]; omega)).resolve_left (by have := S i; /-> this : ↑(s i) < 5 ↔ ↑i < 5  ⊢ ¬(5 ≤ ↑(s i) ∧ ↑(s i) ≠ ↑(s j)) -/ rcases hi with h|rfl <;> omega)
  simp only [s5,tx_sw fun m => dt k t (sw (s i) (s j) m)] at this; rw [tx_sw,← yy] at this
  --> this : w8 (ap 1 0 k) (yy k t ∘ ⇑(Equiv.swap (s i) (s j))) = ∑ x with ↑x < 5, w8 (ap 1 0 k) ((yy k t ∘ ⇑(Equiv.swap (s i) (s j))) ∘ ⇑(Equiv.swap x (s j)))
  simp only [ap_I k8 y,ap_I k8 ((cB _).2 y)] at this
  --> this : XT 0 k … = ∑ x with ↑x < 5, XT 0 k …
  apply n; simp only [C,XT_anti _ _ s hs,← mul_sum]; rw [this]; congr 1
  --> ⊢ ∑ x with ↑x < 5, XT 0 k ((yy k t ∘ ⇑(Equiv.swap (s i) (s j))) ∘ ⇑(Equiv.swap x (s j))) = ∑ i_1 with ↑i_1 < 5, XT 0 k ((yy k t ∘ ⇑(Equiv.swap (s i) (s j))) ∘ ⇑(Equiv.swap (s i_1) (s j)))
  exact (sum_equiv s (by simp [S]) fun _ _ => rfl).symm
def LT2 (t : Ix → ℝ) (x : Ix) := ∑ q : Fin 3, O1 91 (Ln q) (O1 91 (Ln q) t) x
lemma LT2_eq {x} (hx : x ∈ Bx 91) (s : ℕ) (t) : Op 91 (fun a b c d => Lk s a b c d*(nu (oa a)*nu (oa b)/(nu (oa c)*nu (oa d)))) t x = LT2 t x+4*(s/2)*t x := by
  rw [LT2,← sum_range fun q => O1 91 (Ln q) (O1 91 (Ln q) t) x]; simp only [O1_O1 hx]; rw [← Op_sum,← Op_id hx,← Op_add]
  --> ⊢ … = Op 91 (fun a b c d => ∑ k ∈ range 3, (14 * (Ln k a c * Ln k b d) + one (fun a c => ∑ b ∈ range 91, Ln k a b * Ln k b c) a b c d) + dl a c * dl b d * (↑s / 2)) t x
  refine Op_congr (fun a ha b hb c hc d hd => ?_) _ hx
  --> a : ℕ;  ha : a < 91;  b : ℕ;  hb : b < 91;  c : ℕ;  hc : c < 91;  d : ℕ;  hd : d < 91
  --> ⊢ Lk s a b c d * (nu (oa a) * nu (oa b) / (nu (oa c) * nu (oa d))) = ∑ k ∈ range 3, (14 * (Ln k a c * Ln k b d) + one (fun a c => ∑ b ∈ range 91, Ln k a b * Ln k b c) a b c d) + dl a c * dl b d * (↑s / 2)
  have e (q a c) : ∑ b ∈ range 91, Ln q a b*Ln q b c = (∑ b ∈ range 91, Lu q a b*Lu q b c)*(nu (oa a)/nu (oa c)) := by
    rw [sum_mul]; /-> ⊢ ∑ b ∈ range 91, Ln q a b * Ln q b c = ∑ i ∈ range 91, Lu q a i * Lu q i c * (nu (oa a) / nu (oa c)) -/ exact sc fun b hb => by have := nu_p (mem_range.1 hb); unfold Ln; /-> hb✝ : b✝ < 91;  hb : b ∈ range 91;  this : 0 < nu (oa b)  ⊢ Lu q a b * (nu (oa a) / nu (oa b)) * (Lu q b c * (nu (oa b) / nu (oa c))) = Lu q a b * Lu q b c * (nu (oa a) / nu (oa c)) -/ field_simp
  have := nu_p hc; have := nu_p hd
  --> this✝ : 0 < nu (oa c);  this : 0 < nu (oa d)
  simp only [one,e]; simp only [Lk,LL,sum_range (n := 3),Fin.sum_univ_three,Ln,de,dl]; split_ifs <;> subst_vars <;> field_simp <;> ring
lemma XT_L {k x} (hk : k < 7) (hx : x ∈ Bx 91) : LT2 (XT 1 k) x = -((sd k:ℝ)*(sd k+1))*XT 1 k x := by
  have g := g1_eq (k := k) (l := k) (by omega) (by omega) 2 0 (5+sd k) (5+sd k)
  --> g : 720 * ∑ t ∈ range (nd k), g1 2 0 (5 + sd k) k (5 + sd k) k t = ∑ x ∈ Bx 91, Wt 2 x * Op 91 (Wo (5 + sd k)) (XT 0 k) x * Op 91 (Wo (5 + sd k)) (XT 0 k) x
  rw [F.L2 k hk] at g; simp only [Wt,if_true,one_mul,mul_zero] at g
  --> g : 0 = ∑ x ∈ Bx 91, Op 91 (Wo (5 + sd k)) (XT 0 k) x * Op 91 (Wo (5 + sd k)) (XT 0 k) x
  have z := sq0 g.ge x hx
  --> z : Op 91 (Wo (5 + sd k)) (XT 0 k) x = 0
  have : LT2 (XT 1 k) x+4*(sd k/2)*XT 1 k x = Nu x/27*Op 91 (Wo (5+sd k)) (XT 0 k) x := by
    rw [← LT2_eq hx]; simp only [Op,o2]; dist; refine sc fun i _ => sc fun j e => sc fun a ha => sc fun b hb => ?_
    --> i : Fin 8;  x✝ : i ∈ univ;  j : Fin 8;  e : j ∈ univ.erase i;  a : ℕ;  ha : a ∈ range 91;  b : ℕ
    --> hb : b ∈ range 91
    --> ⊢ Lk (sd k) (x i) (x j) a b * (nu (oa (x i)) * nu (oa (x j)) / (nu (oa a) * nu (oa b))) * XT 1 k (up x i j a b) / 14 = Nu x / 27 * (Wo (5 + sd k) (x i) (x j) a b * XT 0 k (up x i j a b) / 14)
    have := nu_p (mem_range.1 ha); have := nu_p (mem_range.1 hb)
    --> this✝ : 0 < nu (oa a);  this : 0 < nu (oa b)
    have S (y) : Nu y = nu (oa (y i))*(nu (oa (y j))*∏ m ∈ (univ.erase i).erase j, nu (oa (y m))) := by rw [Nu,← mul_prod_erase _ _ (mem_univ i),← mul_prod_erase _ _ e]
    rw [XT_nu,S,S,up_i (nee e),up_j,prod_congr rfl (g := fun m => nu (oa (x m))) fun m hm => by simp at hm; /-> m : Fin 8;  hm : ¬m = j ∧ ¬m = i  ⊢ nu (oa (up x i j a b m)) = nu (oa (x m)) -/ simp [up_ap,hm]]
    --> ⊢ … * (nu (oa a) * (nu (oa b) * ∏ m ∈ (univ.erase i).erase j, nu (oa (x m))) / 27 * XT 0 k (up x i j a b)) / 14 = nu (oa (x i)) * (nu (oa (x j)) * ∏ m ∈ (univ.erase i).erase j, nu (oa (x m))) / 27 * …
    simp (disch := omega) only [Wo,if_neg,Nat.add_sub_cancel_left]; /-> ⊢ … = … * (Lk (sd k) (x i) (x j) a b * XT 0 k (up x i j a b) / 14) -/ field_simp
  rw [z] at this; unfold sd at this ⊢; /-> this : LT2 (XT 1 k) x + 4 * (↑(if k = 4 ∨ k = 6 then 1 else 0) / 2) * XT 1 k x = Nu x / 27 * 0  ⊢ LT2 (XT 1 k) x = -(↑(if k = 4 ∨ k = 6 then 1 else 0) * (↑(if k = 4 ∨ k = 6 then 1 else 0) + 1)) * XT 1 k x -/ split_ifs at this ⊢ <;> push_cast at this ⊢ <;> linarith
lemma LT3 {x} (hx : x ∈ Bx 91) (t) : Op 91 (Wo 3) t x = LT2 t x := (LT2_eq hx 0 t).trans (by simp)
lemma low_x {x} (h : Inj x) : E0 ≤ Df x ∧ ∀ s < 2, Df x < Th s → x ∈ Bx 91 ∧ (Ch s x → ∑ m ∈ range (nl s), det x (tx (lw s m))^2 = 1) := by
  obtain ⟨t,ht,m⟩ := sort_ex x
  --> t : Pm;  ht : t ∈ Gr;  m : ∀ (i j : Fin 8), i ≤ j → spn i = spn j → x (t i) ≤ x (t j)
  have h' := h.pm ht
  --> h' : Inj (x ∘ ⇑t)
  have dd (y) : det x y^2 = det (x ∘ t) y^2 := by
    by_cases e : det x y = 0
    --> e : det x y = 0
    · by_cases e' : det (x ∘ t) y = 0; /-> e' : det (x ∘ ⇑t) y = 0 -/ rw [e,e']
      --> e' : ¬det (x ∘ ⇑t) y = 0
      obtain ⟨s,hs,rfl⟩ := det_ne e'; rw [det_pm h' hs,show det x ((x ∘ t) ∘ s) = _ from det_pm h (Gmul ht hs)]; /-> s : Pm;  hs : s ∈ Gr;  e : det x ((x ∘ ⇑t) ∘ ⇑s) = 0;  e' : ¬det (x ∘ ⇑t) ((x ∘ ⇑t) ∘ ⇑s) = 0  ⊢ sgn (t * s) ^ 2 = sgn s ^ 2 -/ simp [sq]
    --> e : ¬det x y = 0
    · obtain ⟨s,hs,rfl⟩ := det_ne e
      --> s : Pm;  hs : s ∈ Gr;  e : ¬det x (x ∘ ⇑s) = 0  ⊢ det x (x ∘ ⇑s) ^ 2 = det (x ∘ ⇑t) (x ∘ ⇑s) ^ 2
      rw [det_pm h hs,show x ∘ s = (x ∘ t) ∘ ⇑(t⁻¹*s) by ext; simp,det_pm h' (Gmul (Ginv ht) hs)]; /-> ⊢ sgn s ^ 2 = sgn (t⁻¹ * s) ^ 2 -/ simp [sq]
  simp only [← Df_pm t x,← cB (x := x) t,← Ch_pm _ t x,dd]
  --> ⊢ E0 ≤ Df (x ∘ ⇑t) ∧ ∀ s < 2, Df (x ∘ ⇑t) < Th s → x ∘ ⇑t ∈ Bx 91 ∧ (Ch s (x ∘ ⇑t) → ∑ x_1 ∈ range (nl s), det (x ∘ ⇑t) (tx (lw s x_1)) ^ 2 = 1)
  change ∀ i j, _ → _ → (x ∘ t) i ≤ (x ∘ t) j at m
  --> m : ∀ (i j : Fin 8), i ≤ j → spn i = spn j → (x ∘ ⇑t) i ≤ (x ∘ ⇑t) j
  generalize x ∘ t = y at *
  --> y : Fin 8 → ℕ;  h' : Inj y;  dd : ∀ (y_1 : Ix), det x y_1 ^ 2 = det y y_1 ^ 2
  --> m : ∀ (i j : Fin 8), i ≤ j → spn i = spn j → y i ≤ y j
  --> ⊢ E0 ≤ Df y ∧ ∀ s < 2, Df y < Th s → y ∈ Bx 91 ∧ (Ch s y → ∑ x ∈ range (nl s), det y (tx (lw s x)) ^ 2 = 1)
  have u (i j) (e : i < j ∧ spn i = spn j := by decide) : rep (y i) < ub (rep (y j)) := by
    have := m i j e.1.le e.2; have := h' i j e.2; have := e.1; unfold ub rep; /-> this✝¹ : y i ≤ y j;  this✝ : y i = y j → i = j;  this : i < j  ⊢ (if y i < 14 then y i else if y i < 91 then 14 else 15) < if (if y j < 14 then y j else if y j < 91 then 14 else 15) < 14 then if y j < 14 then y j else if y j < 91 then 14 else 15 else (if y j < 14 then y j else if y j < 91 then 14 else 15) + 1 -/ split_ifs <;> omega
  have r (a) : rep a < 16 := by unfold rep; /-> ⊢ (if a < 14 then a else if a < 91 then 14 else 15) < 16 -/ split_ifs <;> omega
  let z : Ix := fun i => unr (rep (y i))
  have zB : z ∈ Bx 92 := mB.2 fun i => by simp only [z,unr]; /-> i : Fin 8  ⊢ (if rep (y i) < 15 then rep (y i) else 91) < 92 -/ split_ifs <;> omega
  have l : Df z ≤ Df y := by
    unfold Df; gcongr with i _ j _
    --> i : Fin 8;  a✝¹ : i ∈ univ;  j : Fin 8;  a✝ : j ∈ univ.erase i
    --> ⊢ Jn (min (z i) 91) (min (z j) 91) ≤ Jn (min (y i) 91) (min (y j) 91)
    have e (a) : min (unr (rep a)) 91 = unr (rep (min a 91)) := by unfold unr rep; /-> ⊢ min (if (if a < 14 then a else if a < 91 then 14 else 15) < 15 then if a < 14 then a else if a < 91 then 14 else 15 else 91) 91 = if (if min a 91 < 14 then min a 91 else if min a 91 < 91 then 14 else 15) < 15 then if min a 91 < 14 then min a 91 else if min a 91 < 91 then 14 else 15 else 91 -/ grind
    simp only [z,e]; /-> ⊢ Jn (unr (rep (min (y i) 91))) (unr (rep (min (y j) 91))) ≤ Jn (min (y i) 91) (min (y j) 91) -/ exact (F.Jn _ (by omega) _ (by omega)).2
  obtain ⟨a,b⟩ := F.low _ (r (y 4)) _ (u 3 4) _ (u 2 3) _ (u 1 2) _ (u 0 1) _ (r (y 7)) _ (u 6 7) _ (u 5 6)
  --> a : E0 ≤ ↑(Dn (unr (rep (y 0))) (unr (rep (y 1))) (unr (rep (y 2))) (unr (rep (y 3))) (unr (rep (y 4))) (unr (rep (y 5))) (unr (rep (y 6))) (unr (rep (y 7)))) / 10000 - 11200
  refine ⟨le_trans (by rw [Df_eq zB]; exact a) l,fun s hs lt => ?_⟩
  --> s : ℕ;  hs : s < 2;  lt : Df y < Th s
  obtain ⟨p,q,c⟩ := (b s hs).resolve_left (not_le.2 ((Df_lt zB s).1 (l.trans_lt lt)))
  --> p : rep (y 4) < 14;  q : rep (y 7) < 14
  --> c : ch s (rep (y 0)) (rep (y 1)) (rep (y 2)) (rep (y 3)) (rep (y 4)) (rep (y 5)) (rep (y 6)) (rep (y 7)) = 0 ∨ ∑ m ∈ range (nl s), od (rep (y 0)) (rep (y 1)) (rep (y 2)) (rep (y 3)) (rep (y 4)) (rep (y 5)) (rep (y 6)) (rep (y 7)) (lw s m 0) (lw s m 1) (lw s m 2) (lw s m 3) (lw s m 4) (lw s m 5) (lw s m 6) (lw s m 7) ^ 2 = 1
  have y14 (i) : y i < 14 := by
    have a := m i 4; have b := m i 7; simp [spn] at a b; unfold rep at p q; /-> p : (if y 4 < 14 then y 4 else if y 4 < 91 then 14 else 15) < 14;  q : (if y 7 < 14 then y 7 else if y 7 < 91 then 14 else 15) < 14;  a : i ≤ 4 → ↑i < 5 → y i ≤ y 4;  b : i ≤ 7 → 5 ≤ ↑i → y i ≤ y 7 -/ split_ifs at p q <;> omega
  simp only [rep,y14,if_true] at c
  --> c : ch s (y 0) (y 1) (y 2) (y 3) (y 4) (y 5) (y 6) (y 7) = 0 ∨ ∑ x ∈ range (nl s), od (y 0) (y 1) (y 2) (y 3) (y 4) (y 5) (y 6) (y 7) (lw s x 0) (lw s x 1) (lw s x 2) (lw s x 3) (lw s x 4) (lw s x 5) (lw s x 6) (lw s x 7) ^ 2 = 1
  refine ⟨mB.2 fun i => (y14 i).trans (by norm_num),fun k => ?_⟩
  --> k : Ch s y  ⊢ ∑ x ∈ range (nl s), det y (tx (lw s x)) ^ 2 = 1
  simp only [← od_eq]; /-> ⊢ ∑ x ∈ range (nl s), w8 (w8 od y) (tx (lw s x)) ^ 2 = 1 -/ exact c.resolve_left (ne_of_eq_of_ne ((ch_eq s y).2 k) one_ne_zero)
lemma pvB {l} (h : l < 5) : tx (pv l) ∈ Bx 91 := mB.2 fun i => F.piv.1 l h i i.2
theorem low_zero {s v} (hs : s < 2) (A : Anti v) (C : ∀ x ∈ Bx 91, v x ≠ 0 → Ch s x) (P : ∀ l < 5, sd l = s → v (tx (pv l)) = 0) (K : Fk v)
    (L : s = 0 → ∀ x ∈ Bx 91, Op 91 (tp (Wo 3)) v x = 0) (x) (hx : Df x < Th s) : v x = 0 := by
  have E (x) (hx : Df x < Th s) : ∑ m ∈ range (nl s), w8 (w8 od x) (tx (lw s m))*v (tx (lw s m)) = v x := by
    have e (y) : det x y*v y = det x y^2*v x := by
      by_cases e : det x y = 0; /-> e : det x y = 0 -/ simp [e]
      --> e : ¬det x y = 0
      obtain ⟨t,ht,rfl⟩ := det_ne e; rw [A t ht,det_pm (by_contra fun n => e (det_ni n _)) ht]; /-> t : Pm;  ht : t ∈ Gr;  e : ¬det x (x ∘ ⇑t) = 0  ⊢ sgn t * (sgn t * v x) = sgn t ^ 2 * v x -/ ring
    simp only [od_eq,e,← sum_mul]
    --> ⊢ (∑ i ∈ range (nl s), det x (tx (lw s i)) ^ 2) * v x = v x
    by_cases z : v x = 0; /-> z : v x = 0 -/ simp [z]
    --> z : ¬v x = 0
    obtain ⟨a,b⟩ := (low_x (by_contra fun n => z (A.zero n))).2 s hs hx
    --> a : x ∈ Bx 91;  b : Ch s x → ∑ m ∈ range (nl s), det x (tx (lw s m)) ^ 2 = 1
    rw [b (C x a z),one_mul]
  have p := psdq (F.lowP s hs) fun m => v (tx (lw s m))
  --> p : 0 ≤ qf (nl s) (fun m n => (∑ l ∈ range 5, CP s l m * CP s l n + if s = 0 then ∑ r ∈ range 64, (CL r m * CL r n + ∑ j ∈ range 3, CF r j m * CF r j n) else 0) - 1e-8 * de m n) (fun m => v (tx (lw s m))) fun m => v (tx (lw s m))
  simp only [qf_sub,qf_add,qf_mul,de_eq,qf_dl,qf_sum,qf_sq] at p
  --> p : 0 ≤ (∑ x ∈ range 5, (∑ a ∈ range (nl s), CP s x a * v (tx (lw s a))) * ∑ a ∈ range (nl s), CP s x a * v (tx (lw s a)) + qf (nl s) (fun a b => if s = 0 then ∑ r ∈ range 64, (CL r a * CL r b + ∑ j ∈ range 3, CF r j a * CF r j b) else 0) (fun m => v (tx (lw s m))) fun m => v (tx (lw s m))) - 1e-8 * ∑ a ∈ range (nl s), v (tx (lw s a)) * v (tx (lw s a))
  rw [sum_eq_zero fun l hl => mul_self_eq_zero.2 (by
    --> l : ℕ;  hl : l ∈ range 5  ⊢ ∑ a ∈ range (nl s), CP s l a * v (tx (lw s a)) = 0
    rw [mem_range] at hl; by_cases e : sd l = s
    --> hl : l < 5;  e : sd l = s
    · simp only [CP,if_pos e]; /-> ⊢ ∑ x ∈ range (nl s), od (pv l 0) (pv l 1) (pv l 2) (pv l 3) (pv l 4) (pv l 5) (pv l 6) (pv l 7) (lw s x 0) (lw s x 1) (lw s x 2) (lw s x 3) (lw s x 4) (lw s x 5) (lw s x 6) (lw s x 7) * v (tx (lw s x)) = 0 -/ exact (E _ ((Df_lt (B92 (pvB hl)) s).2 (e ▸ F.lowF.2 l hl))).trans (P l hl e)
    --> hl : l < 5;  e : ¬sd l = s
    · simp [CP,e]),show qf _ _ _ _ = 0 from ?_] at p
  --> p : 0 ≤ 0 + 0 - 1e-8 * ∑ a ∈ range (nl s), v (tx (lw s a)) * v (tx (lw s a))
  · rw [← E x hx]; /-> ⊢ ∑ m ∈ range (nl s), w8 (w8 od x) (tx (lw s m)) * v (tx (lw s m)) = 0 -/ exact sum_eq_zero fun m hm => by rw [sq0 (f := fun m => v (tx (lw s m))) (by linarith) m hm,mul_zero]
  --> p : 0 ≤ (0 + qf (nl s) (fun a b => if s = 0 then ∑ r ∈ range 64, (CL r a * CL r b + ∑ j ∈ range 3, CF r j a * CF r j b) else 0) (fun m => v (tx (lw s m))) fun m => v (tx (lw s m))) - 1e-8 * ∑ a ∈ range (nl s), v (tx (lw s a)) * v (tx (lw s a))
  --> ⊢ (qf (nl s) (fun a b => if s = 0 then ∑ r ∈ range 64, (CL r a * CL r b + ∑ j ∈ range 3, CF r j a * CF r j b) else 0) (fun m => v (tx (lw s m))) fun m => v (tx (lw s m))) = 0
  split_ifs with e; swap; /-> e : ¬s = 0  ⊢ (qf (nl s) (fun a b => 0) (fun m => v (tx (lw s m))) fun m => v (tx (lw s m))) = 0 -/ simp [qf]
  --> e : s = 0  ⊢ (qf (nl s) (fun a b => …) (fun m => v (tx (lw s m))) fun m => v (tx (lw s m))) = 0
  subst e; simp only [qf_add,qf_sum,qf_sq]; refine sum_eq_zero fun r hr => ?_; rw [mem_range] at hr
  --> hs : 0 < 2;  C : ∀ x ∈ Bx 91, v x ≠ 0 → Ch 0 x;  P : ∀ l < 5, sd l = 0 → v (tx (pv l)) = 0
  --> L : 0 = 0 → ∀ x ∈ Bx 91, Op 91 (tp (Wo 3)) v x = 0;  hx : Df x < Th 0
  --> E : ∀ (x : Ix), Df x < Th 0 → ∑ m ∈ range (nl 0), w8 (w8 od x) (tx (lw 0 m)) * v (tx (lw 0 m)) = v x
  --> p : 0 ≤ (0 + qf (nl 0) (fun a b => if 0 = 0 then … else 0) (fun m => v (tx (lw 0 m))) fun m => v (tx (lw 0 m))) - 1e-8 * ∑ a ∈ range (nl 0), v (tx (lw 0 a)) * v (tx (lw 0 a))
  --> r : ℕ;  hr : r < 64
  --> ⊢ (∑ a ∈ range (nl 0), CL r a * v (tx (lw 0 a))) * ∑ a ∈ range (nl 0), CL r a * v (tx (lw 0 a)) + ∑ x ∈ range 3, (∑ a ∈ range (nl 0), CF r x a * v (tx (lw 0 a))) * ∑ a ∈ range (nl 0), CF r x a * v (tx (lw 0 a)) = 0
  have B : tx (lw 0 r) ∈ Bx 91 := mB.2 fun i => (F.lowF.1 r hr i i.2 i i.2).1
  rw [mul_self_eq_zero.2,zero_add]
  --> ⊢ ∑ x ∈ range 3, (∑ a ∈ range (nl 0), CF r x a * v (tx (lw 0 a))) * ∑ a ∈ range (nl 0), CF r x a * v (tx (lw 0 a)) = 0
  · refine sum_eq_zero fun j hj => mul_self_eq_zero.2 ?_; rw [mem_range] at hj
    --> j : ℕ;  hj : j < 3  ⊢ ∑ a ∈ range (nl 0), CF r j a * v (tx (lw 0 a)) = 0
    have S (i j : Fin 8) := (E (tx fun m => lw 0 r (sw i j m)) ((Df_lt (by rw [tx_sw,cB]; exact B92 B) 0).2 (F.lowF.1 r hr i i.2 j j.2).2)).trans (congrArg v (tx_sw _ i j))
    --> S : ∀ (i j : Fin 8), ∑ m ∈ range (nl 0), w8 (w8 od (tx fun m => lw 0 r (sw (↑i) (↑j) m))) (tx (lw 0 m)) * v (tx (lw 0 m)) = v (tx (lw 0 r) ∘ ⇑(Equiv.swap i j))
    simp only [CF,sub_mul,sum_sub_distrib,sum_mul]; rw [sub_eq_zero,sum_comm,s5]
    refine (S 0 0).trans ?_; rw [Equiv.swap_self]
    --> ⊢ v (tx (lw 0 r) ∘ ⇑(Equiv.refl (Fin 8))) = ∑ i with ↑i < 5, ∑ x ∈ range (nl 0), od (lw 0 r (sw (↑i) (j + 5) 0)) (lw 0 r (sw (↑i) (j + 5) 1)) (lw 0 r (sw (↑i) (j + 5) 2)) (lw 0 r (sw (↑i) (j + 5) 3)) (lw 0 r (sw (↑i) (j + 5) 4)) (lw 0 r (sw (↑i) (j + 5) 5)) (lw 0 r (sw (↑i) (j + 5) 6)) (lw 0 r (sw (↑i) (j + 5) 7)) (lw 0 x 0) (lw 0 x 1) (lw 0 x 2) (lw 0 x 3) (lw 0 x 4) (lw 0 x 5) (lw 0 x 6) (lw 0 x 7) * v (tx (lw 0 x))
    exact (K ⟨j+5,by omega⟩ (by simp) _).trans (sc fun i _ => (S i ⟨j+5,by omega⟩).symm)
  --> ⊢ ∑ a ∈ range (nl 0), CL r a * v (tx (lw 0 a)) = 0
  · have := L rfl _ B; rw [Op_tp,div_eq_zero_iff] at this
    --> this : ∑ i, ∑ j < i, ∑ a ∈ range 91, ∑ b ∈ range 91, Wo 3 a b (tx (lw 0 r) i) (tx (lw 0 r) j) * v (up (tx (lw 0 r)) i j a b) = 0 ∨ 7 = 0
    rw [← this.resolve_right (by norm_num)]; simp only [CL,sum_mul,sIio]
    rw [sum_comm]; refine sc fun i _ => ?_; rw [sum3]; refine sc fun j hj => sc fun a ha => ?_; rw [sum_comm]; refine sc fun b hb => ?_
    --> i : Fin 8;  x✝ : i ∈ univ;  j : Fin 8;  hj : j ∈ Iio i;  a : ℕ;  ha : a ∈ range 91;  b : ℕ
    --> hb : b ∈ range 91  ⊢ (long)
    have u := upB B i j ha hb; rw [← lu_eq] at u ⊢
    --> u : tx (lu r (↑i) (↑j) a b) ∈ Bx 91  ⊢ (long)
    rcases F.lowL r hr i i.2 j (Fin.lt_def.1 (mem_Iio.1 hj)) a (mem_range.1 ha) b (mem_range.1 hb) with z|z; /-> z : Wo 3 a b (lw 0 r ↑i) (lw 0 r ↑j) = 0  ⊢ (long) -/ simp [tx,z]
    --> z : Dn (lu r (↑i) (↑j) a b 0) (lu r (↑i) (↑j) a b 1) (lu r (↑i) (↑j) a b 2) (lu r (↑i) (↑j) a b 3) (lu r (↑i) (↑j) a b 4) (lu r (↑i) (↑j) a b 5) (lu r (↑i) (↑j) a b 6) (lu r (↑i) (↑j) a b 7) < thr 0
    --> ⊢ (long)
    rw [← E _ ((Df_lt (B92 u) 0).2 z),mul_sum]; refine sc fun m _ => ?_
    --> m : ℕ;  x✝ : m ∈ range (nl 0)  ⊢ (long)
    rw [← mul_assoc]; congr 1; exact ite_eq_right_iff.2 fun z => (mul_eq_zero_of_right _ z).symm

end PartX
section PartR
open Numerics hiding gd
def pd (n) (f g : ℕ → ℕ → ℝ) := ∑ a ∈ range n, ∑ b ∈ range n, f a b*g a b
lemma sum_ext (f : ℕ → ℝ) : ∑ p ∈ range 8315, f p = ∑ a ∈ range 91, ∑ b ∈ range 91, f (91*a+b)+∑ j ∈ range 34, f (8281+j) := by
  have this (n) : ∑ p ∈ range (91*n), f p = ∑ a ∈ range n, ∑ b ∈ range 91, f (91*a+b) := by
    induction n with
    --> ⊢ ∑ p ∈ range (91 * 0), f p = ∑ a ∈ range 0, ∑ b ∈ range 91, f (91 * a + b)
    | zero => simp
    --> ih : ∑ p ∈ range (91 * n), f p = ∑ a ∈ range n, ∑ b ∈ range 91, f (91 * a + b)
    --> ⊢ ∑ p ∈ range (91 * (n + 1)), f p = ∑ a ∈ range (n + 1), ∑ b ∈ range 91, f (91 * a + b)
    | succ n ih => rw [Nat.mul_succ,sum_range_add,ih,sum_range_succ _ n]
  rw [← this]; /-> ⊢ ∑ p ∈ range 8315, f p = ∑ p ∈ range (91 * 91), f p + ∑ j ∈ range 34, f (8281 + j) -/ exact sum_range_add f 8281 34
lemma sum_ext' (f : ℕ → ℕ → ℝ) (g h : ℕ → ℝ) (e : ∀ p, h p = if p < 8281 then f (p/91) (p%91) else g (p-8281)) : ∑ p ∈ range 8315, h p = ∑ a ∈ range 91, ∑ b ∈ range 91, f a b+∑ j ∈ range 34, g j := by
  rw [sum_ext]; congr 1
  --> ⊢ ∑ a ∈ range 91, ∑ b ∈ range 91, h (91 * a + b) = ∑ a ∈ range 91, ∑ b ∈ range 91, f a b
  · refine sc fun a ha => sc fun b hb => ?_; rw [mem_range] at *; rw [e,if_pos (by omega)]; /-> a : ℕ;  ha : a < 91;  b : ℕ;  hb : b < 91  ⊢ f ((91 * a + b) / 91) ((91 * a + b) % 91) = f a b -/ congr 1 <;> omega
  --> ⊢ ∑ j ∈ range 34, h (8281 + j) = ∑ j ∈ range 34, g j
  · simp [e]
def ev2 (f : ℕ → ℕ → ℝ) (s : ℕ → ℝ) (p : ℕ) := if p < 8281 then f (p/91) (p%91) else s (p-8281)
def km (n) (K : Ker) (f : ℕ → ℕ → ℝ) (a b) := pd n (K a b) f
lemma pq_km (n K f g) : pq n K f g = pd n f (km n K g) := by unfold pq km pd; dist; /-> ⊢ ∑ a ∈ range n, ∑ b ∈ range n, ∑ c ∈ range n, ∑ d ∈ range n, f a b * K a b c d * g c d = ∑ x ∈ range n, ∑ x_1 ∈ range n, ∑ x_2 ∈ range n, ∑ i ∈ range n, f x x_1 * (K x x_1 x_2 i * g x_2 i) -/ scr
lemma ev2_dot (f s g t) : ∑ p ∈ range 8315, ev2 f s p*ev2 g t p = pd 91 f g+∑ j ∈ range 34, s j*t j := sum_ext' _ _ _ fun p => by unfold ev2; /-> ⊢ ((if p < 8281 then f (p / 91) (p % 91) else s (p - 8281)) * if p < 8281 then g (p / 91) (p % 91) else t (p - 8281)) = if p < 8281 then f (p / 91) (p % 91) * g (p / 91) (p % 91) else s (p - 8281) * t (p - 8281) -/ split_ifs <;> rfl
lemma mv_ext (K : Ker) (M : ℕ → ℕ → ℝ) (e : ∀ p q, M p q = if p < 8281 ∧ q < 8281 then K (p/91) (p%91) (q/91) (q%91) else de p q) (f s) (p) (hp : p < 8315) : mv 8315 M (ev2 f s) p = ev2 (km 91 K f) s p := by
  by_cases h : p < 8281
  --> h : p < 8281
  · rw [mv,sum_ext' (fun c d => K (p/91) (p%91) c d*f c d) 0 _ fun q => by by_cases k : q < 8281 <;> simp [e,ev2,h,k,de]; omega]; /-> ⊢ ∑ a ∈ range 91, ∑ b ∈ range 91, K (p / 91) (p % 91) a b * f a b + ∑ j ∈ range 34, 0 j = ev2 (km 91 K f) s p -/ simp [ev2,h,km,pd]
  --> h : ¬p < 8281
  · simp only [mv,e,h,false_and,if_false,de_eq]; rw [sdl (mem_range.2 hp)]; /-> ⊢ ev2 f s p = ev2 (km 91 K f) s p -/ simp [ev2,h]
lemma qf_ext (K : Ker) (M : ℕ → ℕ → ℝ) (e : ∀ p q, M p q = if p < 8281 ∧ q < 8281 then K (p/91) (p%91) (q/91) (q%91) else de p q) (f s) : qf 8315 M (ev2 f s) (ev2 f s) = pq 91 K f f+∑ j ∈ range 34, s j*s j := by
  rw [qf_mv,pq_km,← ev2_dot]; /-> ⊢ ∑ a ∈ range 8315, ev2 f s a * mv 8315 M (ev2 f s) a = ∑ p ∈ range 8315, ev2 f s p * ev2 (km 91 K f) s p -/ exact sc fun p hp => by rw [mv_ext K M e _ _ _ (mem_range.1 hp)]
lemma pd_comm (n f g) : pd n f g = pd n g f := by unfold pd; scr
lemma pd_lin (n f) (g : ℕ → ℕ → ℝ) (s : ℕ → ℝ) (t : ℕ → ℕ → ℕ → ℝ) : pd n f (fun a b => g a b+∑ j ∈ range 34, t j a b*s j) = pd n f g+∑ j ∈ range 34, pd n f (t j)*s j := by
  simp only [pd,mul_add,sum_add_distrib]; congr 1; dist; rw [← sum3]; /-> ⊢ ∑ a ∈ range 34, ∑ b ∈ range n, ∑ c ∈ range n, f b c * (t a b c * s a) = ∑ x ∈ range 34, ∑ x_1 ∈ range n, ∑ i ∈ range n, f x_1 i * t x x_1 i * s x -/ scr
lemma pd_cu {n} (h : 91 ≤ n) (f g) : pd n f (cu1 g) = pd 91 f g := by simp [pd,cu1,ite_and,sum_lt h]
lemma pd_congr {n f g h} (e : ∀ a < n, ∀ b < n, g a b = h a b) : pd n f g = pd n f h := sc fun a ha => sc fun b hb => by rw [e a (mem_range.1 ha) b (mem_range.1 hb)]
lemma pd_sh {m n} (h : m ≤ n) (f g : ℕ → ℕ → ℝ) : pd n f (fun a b => if a < m ∧ b < m then g a b else 0) = pd m f g := by simp [pd,ite_and,sum_lt h]
variable [F : FF]
lemma sum_blk (f : ℕ → ℝ) : ∑ p ∈ range 8315, f p = ∑ b ∈ range 8, ∑ i ∈ range (bs b), f (el b i) := by
  rw [sum_sigma']; have p := F.el; have q := F.blk
  --> p : ∀ b < 8, ∀ i < bs b, el b i < 8315 ∧ blk (el b i) = b ∧ pos (el b i) = i
  --> q : ∀ p < 8315, blk p < 8 ∧ pos p < bs (blk p) ∧ el (blk p) (pos p) = p
  --> ⊢ ∑ p ∈ range 8315, f p = ∑ x ∈ (range 8).sigma fun b => range (bs b), f (el x.fst x.snd)
  refine sum_nbij' (fun p => ⟨blk p,pos p⟩) (fun p => el p.1 p.2) ?_ ?_ ?_ ?_ ?_ <;> simp +contextual [p,q]
def bq (M : ℕ → ℕ → ℝ) (b i j) := M (el b i) (el b j)
lemma mv_blk {M : ℕ → ℕ → ℝ} (z : ∀ p < 8315, ∀ q < 8315, blk p = blk q ∨ M p q = 0) (f) {b i} (hb : b ∈ range 8) (hi : i < bs b) : mv 8315 M f (el b i) = mv (bs b) (bq M b) (fun j => f (el b j)) i := by
  rw [mv,sum_blk,sum_eq_single_of_mem b hb]; /-> ⊢ ∑ i_1 ∈ range (bs b), M (el b i) (el b i_1) * f (el b i_1) = mv (bs b) (bq M b) (fun j => f (el b j)) i -/ rfl
  --> ⊢ ∀ b_1 ∈ range 8, b_1 ≠ b → ∑ i_1 ∈ range (bs b_1), M (el b i) (el b_1 i_1) * f (el b_1 i_1) = 0
  refine fun c hc n => sum_eq_zero fun j hj => ?_; rw [mem_range] at *
  --> hb : b < 8;  c : ℕ;  hc : c < 8;  n : c ≠ b;  j : ℕ;  hj : j < bs c
  --> ⊢ M (el b i) (el c j) * f (el c j) = 0
  have p := F.el b hb i hi; have q := F.el c hc j hj
  --> p : el b i < 8315 ∧ blk (el b i) = b ∧ pos (el b i) = i
  --> q : el c j < 8315 ∧ blk (el c j) = c ∧ pos (el c j) = j
  rw [(z _ p.1 _ q.1).resolve_left (by omega),zero_mul]
lemma qf_blk {M : ℕ → ℕ → ℝ} (z : ∀ p < 8315, ∀ q < 8315, blk p = blk q ∨ M p q = 0) (f) : qf 8315 M f f = ∑ b ∈ range 8, qf (bs b) (bq M b) (fun j => f (el b j)) fun j => f (el b j) := by
  simp only [qf_mv]; rw [sum_blk]; /-> ⊢ ∑ b ∈ range 8, ∑ i ∈ range (bs b), f (el b i) * mv 8315 M f (el b i) = ∑ x ∈ range 8, ∑ a ∈ range (bs x), f (el x a) * mv (bs x) (bq M x) (fun j => f (el x j)) a -/ exact sc fun b hb => sc fun i hi => by rw [mv_blk z _ hb (mem_range.1 hi)]
lemma baz0 (f) : qf 8315 Rg (mv 8315 Wg f) (mv 8315 Wg f) ≤ qf 8315 Wg f f := by
  have z (p hp q hq) := (F.off p hp q hq).imp_right And.right
  --> z : ∀ p < 8315, ∀ q < 8315, blk p = blk q ∨ Wg p q = 0
  rw [qf_blk z,qf_blk fun p hp q hq => (F.off p hp q hq).imp_right And.left]; refine sum_le_sum fun b hb => ?_
  --> b : ℕ;  hb : b ∈ range 8
  --> ⊢ (qf (bs b) (bq Rg b) (fun j => mv 8315 Wg f (el b j)) fun j => mv 8315 Wg f (el b j)) ≤ qf (bs b) (bq Wg b) (fun j => f (el b j)) fun j => f (el b j)
  rw [qf_congr (fun _ _ _ _ => rfl) (fun _ => mv_blk z f hb) fun _ => mv_blk z f hb]
  --> ⊢ qf (bs b) (bq Rg b) (mv (bs b) (bq Wg b) fun j => f (el b j)) (mv (bs b) (bq Wg b) fun j => f (el b j)) ≤ …
  generalize (fun j => f (el b j)) = g
  --> g : ℕ → ℝ
  --> ⊢ qf (bs b) (bq Rg b) (mv (bs b) (bq Wg b) g) (mv (bs b) (bq Wg b) g) ≤ qf (bs b) (bq Wg b) g g
  have p := psdq (F.baz b (mem_range.1 hb)) g
  --> p : 0 ≤ qf (bs b) (fun i j => Wb b j i - ∑ k ∈ range (bs b), Zb b i k * Wb b j k) g g
  rw [qf_sub,sub_nonneg] at p; refine le_of_eq_of_le ?_ p
  --> p : qf (bs b) (fun i j => ∑ k ∈ range (bs b), Zb b i k * Wb b j k) g g ≤ qf (bs b) (fun i j => Wb b j i) g g
  --> ⊢ … = qf (bs b) (fun i j => ∑ k ∈ range (bs b), Zb b i k * Wb b j k) g g
  rw [← qf_mm]; refine qf_congr (fun i hi j hj => ?_) (fun _ _ => rfl) fun _ _ => rfl
  --> i : ℕ;  hi : i < bs b;  j : ℕ;  hj : j < bs b
  --> ⊢ ∑ k ∈ range (bs b), ∑ l ∈ range (bs b), bq Wg b k i * bq Rg b k l * bq Wg b l j = …
  rw [sum_comm]; refine sc fun k hk => ?_
  --> k : ℕ;  hk : k ∈ range (bs b)
  --> ⊢ ∑ x ∈ range (bs b), bq Wg b x i * bq Rg b x k * bq Wg b k j = Zb b i k * Wb b j k
  rw [Zb,if_pos ⟨hi,mem_range.1 hk⟩]; /-> ⊢ … = (∑ k_1 ∈ range (bs b), Wb b i k_1 * Rb b k k_1 + big - big) * Wb b j k -/ simp only [bq,Wb,Rb,add_sub_cancel_right,sum_mul]
lemma bb_nn (a) : 0 ≤ bb a := by
  by_cases h : 91 ≤ a ∧ a < 832
  --> h : 91 ≤ a ∧ a < 832
  · exact ((F.bb a h.2).resolve_left (by omega)).le
  --> h : ¬(91 ≤ a ∧ a < 832)
  · simp [bb,h]
lemma ka_nn (a b) : 0 ≤ ka a b := by have := bb_nn a; have := bb_nn b; unfold ka; /-> this✝ : 0 ≤ bb a;  this : 0 ≤ bb b  ⊢ 0 ≤ (bb a + bb b) * if 91 ≤ a ∧ 91 ≤ b then 1 else 1 / 7 -/ positivity
lemma baz1 (f : ℕ → ℕ → ℝ) (w : ℝ) (hw : w = 0 ∨ w = 1) : ∃ y, pq 91 W0 f f+w*∑ j ∈ range 34, pd 91 (ta j) f^2 ≤ 2*pd 832 f y-pq 832 (Rr 1) y y+w*pd 832 ka fun a b => f a b^2 := by
  obtain ⟨s,hs⟩ : ∃ s : ℕ → ℝ, ∀ j, s j = w*pd 91 (ta j) f := ⟨_,fun _ => rfl⟩
  have B := baz0 (ev2 f s)
  --> B : qf 8315 Rg (mv 8315 Wg (ev2 f s)) (mv 8315 Wg (ev2 f s)) ≤ qf 8315 Wg (ev2 f s) (ev2 f s)
  have m := mv_ext W0 Wg (fun _ _ => rfl) f s
  --> m : ∀ p < 8315, mv 8315 Wg (ev2 f s) p = ev2 (km 91 W0 f) s p
  rw [qf_congr (fun _ _ _ _ => rfl) m m,qf_ext W0 Wg fun _ _ => rfl,qf_mv] at B
  --> B : ∑ a ∈ range 8315, ev2 (km 91 W0 f) s a * mv 8315 Rg (ev2 (km 91 W0 f) s) a ≤ pq 91 W0 f f + ∑ j ∈ range 34, s j * s j
  rw [pq_km] at B ⊢; generalize km 91 W0 f = z at B
  --> z : ℕ → ℕ → ℝ
  --> B : ∑ a ∈ range 8315, ev2 z s a * mv 8315 Rg (ev2 z s) a ≤ pd 91 f z + ∑ j ∈ range 34, s j * s j
  --> ⊢ ∃ y, pd 91 f z + … ≤ …
  have R (p) : mv 8315 Rg (ev2 z s) p = ev2 (fun a b => km 91 (R2 1) z a b+∑ j ∈ range 34, rt j a b*s j) (fun i => pd 91 (rt i) z+∑ j ∈ range 34, tt i j*s j) p := by
    rw [ev2]; /-> ⊢ mv 8315 Rg (ev2 z s) p = if p < 8281 then km 91 (R2 1) z (p / 91) (p % 91) + ∑ j ∈ range 34, rt j (p / 91) (p % 91) * s j else pd 91 (rt (p - 8281)) z + ∑ j ∈ range 34, tt (p - 8281) j * s j -/ split_ifs with h <;> simp only [mv,km,pd] <;> refine sum_ext' _ _ _ fun q => ?_ <;> unfold Rg ev2 <;> split_ifs <;> rfl
  simp only [R,ev2_dot] at B
  --> B : (pd 91 z fun a b => km 91 (R2 1) z a b + ∑ j ∈ range 34, rt j a b * s j) + ∑ j ∈ range 34, s j * (pd 91 (rt j) z + ∑ j_1 ∈ range 34, tt j j_1 * s j_1) ≤ …
  let T (a b) := ∑ j ∈ range 34, ta j a b*s j
  refine ⟨fun a b => cu1 z a b+∑ j ∈ range 34, ta j a b*s j,?_⟩
  --> ⊢ … ≤ ((2 * pd 832 f fun a b => cu1 z a b + ∑ j ∈ range 34, ta j a b * s j) - pq 832 (Rr 1) (fun a b => cu1 z a b + ∑ j ∈ range 34, ta j a b * s j) fun a b => cu1 z a b + ∑ j ∈ range 34, ta j a b * s j) + w * pd 832 ka fun a b => f a b ^ 2
  have n : 91 ≤ 832 := by norm_num
  have r (j) (hj : j ∈ range 34) (a) (ha : a < 832) (b) (hb : b < 832) : pd 832 (Rr 1 a b) (ta j) = rt j a b := (rt_eq (mem_range.1 hj) ha hb).symm
  have S : tp (Rr 1) = Rr 1 := by funext a b c d; /-> a b c d : ℕ  ⊢ tp (Rr 1) a b c d = Rr 1 a b c d -/ simp only [tp,Rr,mul_comm]
  have Q : pq 832 (Rr 1) (fun a b => cu1 z a b+∑ j ∈ range 34, ta j a b*s j) (fun a b => cu1 z a b+∑ j ∈ range 34, ta j a b*s j) = pd 91 z (fun a b => km 91 (R2 1) z a b+∑ j ∈ range 34, rt j a b*s j)+∑ i ∈ range 34, s i*(pd 91 (rt i) z+∑ j ∈ range 34, pd 832 (ta i) (rt j)*s j) := by
    rw [pq_km,pd_comm,pd_lin,pd_cu n,pd_comm]; congr 1
    --> ⊢ pd 91 z (km 832 (Rr 1) …) = pd 91 z …
    · refine pd_congr fun a ha b hb => ?_
      --> a : ℕ;  ha : a < 91;  b : ℕ;  hb : b < 91  ⊢ km 832 (Rr 1) (fun a b => …) a b = …
      rw [km,pd_lin,pd_cu n,km,pd_comm,pd_congr (R2_eq 1 a ha b hb),pd_comm]; congr 1; /-> ⊢ ∑ j ∈ range 34, pd 832 (Rr 1 a b) (ta j) * s j = ∑ j ∈ range 34, rt j a b * s j -/ exact sc fun j hj => by rw [r j hj a (by omega) b (by omega)]
    --> ⊢ ∑ j ∈ range 34, pd 832 (km 832 (Rr 1) …) (ta j) * s j = …
    · refine sc fun i hi => ?_
      --> i : ℕ;  hi : i ∈ range 34  ⊢ pd 832 … (ta i) * s i = …
      have k (y) : pd 832 (ta i) (km 832 (Rr 1) y) = pd 832 (rt i) y := by rw [← pq_km,pq_tr,S,pq_km,pd_comm _ (rt i)]; /-> ⊢ pd 832 y (km 832 (Rr 1) (ta i)) = pd 832 y (rt i) -/ exact pd_congr (r i hi)
      rw [mul_comm,pd_comm,k,pd_lin,pd_cu n]; congr 2; refine sc fun j hj => ?_; rw [← k]; congr 1; /-> j : ℕ;  hj : j ∈ range 34  ⊢ pd 832 (ta i) (km 832 (Rr 1) (ta j)) = pd 832 (ta i) (rt j) -/ exact pd_congr (r j hj)
  have tte (i) (hi : i ∈ range 34) (j) : tt i j = pd 832 (ta i) (rt j)+pd 832 (ta i) fun a b => ta j a b*if a < 91 ∧ b < 91 then 0 else (ka a b)⁻¹ := by
    unfold tt pd; dist; refine sc fun a ha => sc fun b hb => ?_; rw [mem_range] at *
    --> hi : i < 34;  a : ℕ;  ha : a < 832;  b : ℕ;  hb : b < 832
    --> ⊢ ta i a b * rk j a b = ta i a b * rt j a b + ta i a b * (ta j a b * if a < 91 ∧ b < 91 then 0 else (ka a b)⁻¹)
    rcases F.band a ha b hb with h|h
    --> h : supp (oa a) (oa b) = 1
    · rw [rk,if_pos h]; /-> ⊢ ta i a b * (rt j a b + if a < 91 ∧ b < 91 then 0 else ta j a b / ka a b) = … -/ split_ifs <;> ring
    --> h : ∀ j < 34, ta j a b = 0
    · simp [h i hi]
  have K : 2*pd 832 f (cu1 T) ≤ 2*pd 832 f T+pd 832 T (fun a b => T a b*if a < 91 ∧ b < 91 then 0 else (ka a b)⁻¹)+w*pd 832 ka fun a b => f a b^2 := by
    rcases hw with rfl|rfl; /-> hs : ∀ (j : ℕ), s j = 0 * pd 91 (ta j) f  ⊢ 2 * pd 832 f (cu1 T) ≤ … + 0 * pd 832 ka fun a b => f a b ^ 2 -/ simp [pd,T,hs,cu1]
    --> hs : ∀ (j : ℕ), s j = 1 * pd 91 (ta j) f
    --> ⊢ 2 * pd 832 f (cu1 T) ≤ … + 1 * pd 832 ka fun a b => f a b ^ 2
    unfold pd; dist; refine sum_le_sum fun a ha => sum_le_sum fun b hb => ?_; rw [mem_range] at *
    --> a : ℕ;  ha : a < 832;  b : ℕ;  hb : b < 832
    --> ⊢ 2 * (f a b * cu1 T a b) ≤ 2 * (f a b * T a b) + T a b * (T a b * …) + 1 * (ka a b * f a b ^ 2)
    rw [cu1]; split_ifs with h; /-> h : a < 91 ∧ b < 91  ⊢ 2 * (f a b * T a b) ≤ 2 * (f a b * T a b) + T a b * (T a b * 0) + 1 * (ka a b * f a b ^ 2) -/ nlinarith [ka_nn a b]
    --> h : ¬(a < 91 ∧ b < 91)
    --> ⊢ 2 * (f a b * 0) ≤ 2 * (f a b * T a b) + T a b * (T a b * (ka a b)⁻¹) + 1 * (ka a b * f a b ^ 2)
    have : 0 < ka a b := mul_pos (by have := bb_nn a; have := bb_nn b; have := F.bb a ha; have := F.bb b hb; grind) (by positivity)
    generalize T a b = t; field_simp; /-> t : ℝ  ⊢ 2 * f a b * 0 * ka a b ≤ t * (2 * f a b * ka a b + t) + f a b ^ 2 * ka a b ^ 2 -/ nlinarith [sq_nonneg (t+ka a b*f a b)]
  have L (n f) : pd n f T = ∑ j ∈ range 34, pd n f (ta j)*s j := by simp only [pd,T]; dist; rw [← sum3]; /-> ⊢ ∑ a ∈ range 34, ∑ b ∈ range n, ∑ c ∈ range n, f b c * (ta a b c * s a) = ∑ x ∈ range 34, ∑ x_1 ∈ range n, ∑ i ∈ range n, f x_1 i * ta x x_1 i * s x -/ scr
  have M (c : ℕ → ℕ → ℝ) : pd 832 T (fun a b => T a b*c a b) = ∑ i ∈ range 34, s i*∑ j ∈ range 34, pd 832 (ta i) (fun a b => ta j a b*c a b)*s j := by
    rw [pd_comm,L]; refine sc fun i _ => ?_; simp only [pd,T]; dist; rw [← sum3]; /-> i : ℕ;  x✝ : i ∈ range 34  ⊢ ∑ a ∈ range 34, ∑ b ∈ range 832, ∑ c_1 ∈ range 832, ta a b c_1 * s a * c b c_1 * ta i b c_1 * s i = ∑ x ∈ range 34, ∑ x_1 ∈ range 832, ∑ i_1 ∈ range 832, s i * (ta i x_1 i_1 * (ta x x_1 i_1 * c x_1 i_1) * s x) -/ scr
  rw [pd_cu n,M,L,L] at K
  --> K : 2 * ∑ j ∈ range 34, pd 91 f (ta j) * s j ≤ 2 * ∑ j ∈ range 34, pd 832 f (ta j) * s j + ∑ i ∈ range 34, s i * ∑ j ∈ range 34, (pd 832 (ta i) fun a b => ta j a b * …) * s j + w * pd 832 ka fun a b => f a b ^ 2
  rw [sc fun i hi => by rw [sc fun j _ => by rw [tte i hi j]]] at B
  --> B : … + ∑ x ∈ range 34, s x * (pd 91 (rt x) z + ∑ x_1 ∈ range 34, (pd 832 (ta x) (rt x_1) + pd 832 (ta x) fun a b => ta x_1 a b * if a < 91 ∧ b < 91 then 0 else (ka a b)⁻¹) * s x_1) ≤ …
  have e1 : ∑ j ∈ range 34, pd 91 f (ta j)*s j = w*∑ j ∈ range 34, pd 91 (ta j) f^2 := by simp only [hs,pd_comm 91 f]; dist; /-> ⊢ ∑ x ∈ range 34, pd 91 (ta x) f * (w * pd 91 (ta x) f) = ∑ i ∈ range 34, w * pd 91 (ta i) f ^ 2 -/ scr
  have e2 : ∑ j ∈ range 34, s j*s j = w*∑ j ∈ range 34, pd 91 (ta j) f^2 := by rcases hw with h|h <;> simp [hs,h,sq]
  rw [Q,pd_lin 832,pd_cu n]; simp only [add_mul,mul_add,sum_add_distrib] at B ⊢; linarith
def WT : Ker := fun a b c d => ∑ j ∈ range 34, ta j a b*ta j c d
omit F in lemma pq_WT (f) : pq 91 WT f f = ∑ j ∈ range 34, pd 91 (ta j) f^2 := by
  simp only [pq,WT,pd,sq,sum_mul]; dist; rw [sum3 (range 34)]; refine sc fun _ _ => sc fun _ _ => ?_; rw [sum3 (range 34)]; /-> x✝³ : ℕ;  x✝² : x✝³ ∈ range 91;  x✝¹ : ℕ;  x✝ : x✝¹ ∈ range 91  ⊢ ∑ x ∈ range 91, ∑ x_1 ∈ range 91, ∑ i ∈ range 34, f x✝³ x✝¹ * (ta i x✝³ x✝¹ * ta i x x_1) * f x x_1 = ∑ b ∈ range 91, ∑ c ∈ range 91, ∑ a ∈ range 34, ta a x✝³ x✝¹ * f x✝³ x✝¹ * (ta a b c * f b c) -/ scr
def fl (i j : Fin 8) (x : Ix) : ℝ := if ∀ m, m ≠ i → m ≠ j → x m < 91 then 1 else 0
lemma baz2 {n} (hn : 832 ≤ n) {R : Ker} (hR : ∀ a < 832, ∀ b < 832, ∀ c < 832, ∀ d < 832, R a b c d = Rr 1 a b c d) {i j} (ij : i ≠ j) (t) : ∃ y,
    dot n t (o2 n (cu2 W0) i j t)+dot 91 t (o2 91 WT i j t) ≤ 2*dot n y t-dot n y (o2 n R i j y)+∑ x ∈ Bx n, fl i j x*ka (x i) (x j)*t x^2 := by
  choose Y H using fun x => baz1 (fun a b => t (up x i j a b)) (fl i j x) (by unfold fl; /-> x : Ix  ⊢ (if ∀ (m : Fin 8), m ≠ i → m ≠ j → x m < 91 then 1 else 0) = 0 ∨ (if ∀ (m : Fin 8), m ≠ i → m ≠ j → x m < 91 then 1 else 0) = 1 -/ split_ifs <;> simp)
  --> Y : Ix → ℕ → ℕ → ℝ
  --> H : ∀ (x : Ix), (pq 91 W0 (fun a b => t (up x i j a b)) fun a b => t (up x i j a b)) + fl i j x * ∑ j_1 ∈ range 34, (pd 91 (ta j_1) fun a b => t (up x i j a b)) ^ 2 ≤ 2 * pd 832 (fun a b => t (up x i j a b)) (Y x) - pq 832 (Rr 1) (Y x) (Y x) + fl i j x * pd 832 ka fun a b => t (up x i j a b) ^ 2
  refine ⟨fun x => if x i < 832 ∧ x j < 832 then Y (up x i j 0 0) (x i) (x j) else 0,?_⟩
  --> ⊢ … ≤ 2 * dot n (fun x => if x i < 832 ∧ x j < 832 then Y (up x i j 0 0) (x i) (x j) else 0) t - dot n (fun x => if x i < 832 ∧ x j < 832 then Y (up x i j 0 0) (x i) (x j) else 0) (o2 n R i j fun x => if x i < 832 ∧ x j < 832 then Y (up x i j 0 0) (x i) (x j) else 0) + …
  have Z (f : Ix → ℝ) : ∑ x ∈ Z2 91 i j, f x = ∑ x ∈ Z2 n i j, fl i j x*f x := by
    simp only [fl,ite_mul,one_mul,zero_mul,← sum_filter]; congr 1; ext x; simp [Z2,mB]; /-> x : Ix  ⊢ (∀ (i : Fin 8), x i < 91) ∧ x i = 0 ∧ x j = 0 ↔ ((∀ (i : Fin 8), x i < n) ∧ x i = 0 ∧ x j = 0) ∧ ∀ (m : Fin 8), ¬m = i → ¬m = j → x m < 91 -/ grind
  simp only [o2_fib _ _ ij,Z]; simp only [dot,fib2 n ij,mul_sum (Z2 _ _ _),← sum_add_distrib,← sum_sub_distrib]; refine sum_le_sum fun x hx => ?_
  --> x : Ix;  hx : x ∈ Z2 n i j  ⊢ (long)
  have z : up x i j 0 0 = x := by have := (mem_filter.1 hx).2; funext m; /-> this : x i = 0 ∧ x j = 0;  m : Fin 8  ⊢ up x i j 0 0 m = x m -/ grind [up_ap]
  have f (a b) : fl i j (up x i j a b) = fl i j x := by simp +contextual [fl,up_ap]
  simp only [up_up,z,up_i ij,up_j,f,pq_cu (show 91 ≤ n by omega),pq_WT]
  refine (H x).trans (add_le_add (le_of_eq ?_) ?_)
  --> ⊢ 2 * pd 832 (fun a b => t (up x i j a b)) (Y x) - pq 832 (Rr 1) (Y x) (Y x) = 2 * ∑ x_1 ∈ range n, ∑ x_2 ∈ range n, (if x_1 < 832 ∧ x_2 < 832 then Y x x_1 x_2 else 0) * t (up x i j x_1 x_2) - pq n R (fun a b => if a < 832 ∧ b < 832 then Y x a b else 0) fun a b => if a < 832 ∧ b < 832 then Y x a b else 0
  · congr 1
    --> ⊢ 2 * pd 832 (fun a b => t (up x i j a b)) (Y x) = 2 * ∑ x_1 ∈ range n, ∑ x_2 ∈ range n, (if x_1 < 832 ∧ x_2 < 832 then Y x x_1 x_2 else 0) * t (up x i j x_1 x_2)
    · rw [← pd_sh hn,pd_comm]; /-> ⊢ (2 * pd n (fun a b => if a < 832 ∧ b < 832 then Y x a b else 0) fun a b => t (up x i j a b)) = … -/ rfl
    --> ⊢ pq 832 (Rr 1) (Y x) (Y x) = …
    · rw [pq_km,pq_km,pd_comm n,pd_sh hn,pd_comm _ _ (Y x)]; refine pd_congr fun a ha b hb => ?_
      --> a : ℕ;  ha : a < 832;  b : ℕ;  hb : b < 832
      --> ⊢ km 832 (Rr 1) (Y x) a b = km n R (fun a b => if a < 832 ∧ b < 832 then Y x a b else 0) a b
      rw [km,km,pd_sh hn,pd_comm,← pd_congr (hR a ha b hb),pd_comm]
  --> ⊢ (fl i j x * pd 832 ka fun a b => t (up x i j a b) ^ 2) ≤ ∑ x_1 ∈ range n, ∑ x_2 ∈ range n, fl i j x * ka x_1 x_2 * t (up x i j x_1 x_2) ^ 2
  · rw [← pd_sh hn,pd]; simp only [mul_sum,mul_assoc]; gcongr
    --> ij : i✝ ≠ j
    --> H : ∀ (x : Ix), (pq 91 W0 (fun a b => t (up x i✝ j a b)) fun a b => t (up x i✝ j a b)) + fl i✝ j x * ∑ j_1 ∈ range 34, (pd 91 (ta j_1) fun a b => t (up x i✝ j a b)) ^ 2 ≤ 2 * pd 832 (fun a b => t (up x i✝ j a b)) (Y x) - pq 832 (Rr 1) (Y x) (Y x) + fl i✝ j x * pd 832 ka fun a b => t (up x i✝ j a b) ^ 2
    --> Z : ∀ (f : Ix → ℝ), ∑ x ∈ Z2 91 i✝ j, f x = ∑ x ∈ Z2 n i✝ j, fl i✝ j x * f x;  hx : x✝ ∈ Z2 n i✝ j
    --> z : up x✝ i✝ j 0 0 = x✝;  f : ∀ (a b : ℕ), fl i✝ j (up x✝ i✝ j a b) = fl i✝ j x✝;  x : ℕ
    --> a✝¹ : x ∈ range n;  i : ℕ;  a✝ : i ∈ range n  ⊢ 0 ≤ fl i✝ j x✝
    · unfold fl; /-> ⊢ 0 ≤ if ∀ (m : Fin 8), m ≠ i✝ → m ≠ j → x✝ m < 91 then 1 else 0 -/ positivity
    --> ij : i✝ ≠ j
    --> H : ∀ (x : Ix), (pq 91 W0 (fun a b => t (up x i✝ j a b)) fun a b => t (up x i✝ j a b)) + fl i✝ j x * ∑ j_1 ∈ range 34, (pd 91 (ta j_1) fun a b => t (up x i✝ j a b)) ^ 2 ≤ 2 * pd 832 (fun a b => t (up x i✝ j a b)) (Y x) - pq 832 (Rr 1) (Y x) (Y x) + fl i✝ j x * pd 832 ka fun a b => t (up x i✝ j a b) ^ 2
    --> Z : ∀ (f : Ix → ℝ), ∑ x ∈ Z2 91 i✝ j, f x = ∑ x ∈ Z2 n i✝ j, fl i✝ j x * f x;  hx : x✝ ∈ Z2 n i✝ j
    --> z : up x✝ i✝ j 0 0 = x✝;  f : ∀ (a b : ℕ), fl i✝ j (up x✝ i✝ j a b) = fl i✝ j x✝;  x : ℕ
    --> a✝¹ : x ∈ range n;  i : ℕ;  a✝ : i ∈ range n  ⊢ 0 ≤ ka x i
    · exact ka_nn _ _
    --> ij : i✝ ≠ j
    --> H : ∀ (x : Ix), (pq 91 W0 (fun a b => t (up x i✝ j a b)) fun a b => t (up x i✝ j a b)) + fl i✝ j x * ∑ j_1 ∈ range 34, (pd 91 (ta j_1) fun a b => t (up x i✝ j a b)) ^ 2 ≤ 2 * pd 832 (fun a b => t (up x i✝ j a b)) (Y x) - pq 832 (Rr 1) (Y x) (Y x) + fl i✝ j x * pd 832 ka fun a b => t (up x i✝ j a b) ^ 2
    --> Z : ∀ (f : Ix → ℝ), ∑ x ∈ Z2 91 i✝ j, f x = ∑ x ∈ Z2 n i✝ j, fl i✝ j x * f x;  hx : x✝ ∈ Z2 n i✝ j
    --> z : up x✝ i✝ j 0 0 = x✝;  f : ∀ (a b : ℕ), fl i✝ j (up x✝ i✝ j a b) = fl i✝ j x✝;  x : ℕ
    --> a✝¹ : x ∈ range n;  i : ℕ;  a✝ : i ∈ range n
    --> ⊢ (if x < 832 ∧ i < 832 then t (up x✝ i✝ j x i) ^ 2 else 0) ≤ t (up x✝ i✝ j x i) ^ 2
    · split_ifs; rfl; /-> h✝ : ¬(x < 832 ∧ i < 832)  ⊢ 0 ≤ t (up x✝ i✝ j x i) ^ 2 -/ positivity
lemma share (x : Ix) : ∑ i, ∑ j ∈ univ.erase i, fl i j x*ka (x i) (x j) ≤ 2*∑ i, bb (x i) := by
  let s (i j) : ℝ := fl i j x*if 91 ≤ x i ∧ 91 ≤ x j then 1 else 1/7
  have e (i j) : fl i j x*ka (x i) (x j) = bb (x i)*s i j+bb (x j)*s j i := by
    have : fl j i x = fl i j x := by unfold fl; congr 1; /-> ⊢ (∀ (m : Fin 8), m ≠ j → m ≠ i → x m < 91) = ∀ (m : Fin 8), m ≠ i → m ≠ j → x m < 91 -/ grind
    simp only [s,this,ka,and_comm]; /-> ⊢ fl i j x * ((bb (x i) + bb (x j)) * if 91 ≤ x i ∧ 91 ≤ x j then 1 else 1 / 7) = bb (x i) * (fl i j x * if 91 ≤ x i ∧ 91 ≤ x j then 1 else 1 / 7) + bb (x j) * (fl i j x * if 91 ≤ x i ∧ 91 ≤ x j then 1 else 1 / 7) -/ ring
  simp only [e,sum_add_distrib]; rw [← pswap fun i j => bb (x i)*s i j,← two_mul]; gcongr with i
  --> i : Fin 8;  a✝ : i ∈ univ  ⊢ ∑ x_1 ∈ univ.erase i, bb (x i) * s i x_1 ≤ bb (x i)
  rw [← mul_sum]; refine mul_le_of_le_one_right (bb_nn _) ?_
  --> ⊢ ∑ i_1 ∈ univ.erase i, s i i_1 ≤ 1
  by_cases h : ∃ k, k ≠ i ∧ 91 ≤ x k
  --> h : ∃ k, k ≠ i ∧ 91 ≤ x k
  · obtain ⟨k,a,b⟩ := h
    --> k : Fin 8;  a : k ≠ i;  b : 91 ≤ x k
    rw [sum_eq_single_of_mem k (by simpa) fun j _ n => mul_eq_zero_of_left (if_neg fun h => (h k a n.symm).not_ge b) _]
    --> ⊢ s i k ≤ 1
    simp only [s,fl]; /-> ⊢ ((if ∀ (m : Fin 8), m ≠ i → m ≠ k → x m < 91 then 1 else 0) * if 91 ≤ x i ∧ 91 ≤ x k then 1 else 1 / 7) ≤ 1 -/ split_ifs <;> norm_num
  --> h : ¬∃ k, k ≠ i ∧ 91 ≤ x k
  · refine (sum_le_sum (g := fun _ => 1/7) fun j hj => ?_).trans (by simp)
    --> j : Fin 8;  hj : j ∈ univ.erase i  ⊢ s i j ≤ 1 / 7
    simp only [s,fl]; rw [if_neg (c := _ ∧ _) fun k => h ⟨j,(nee hj).symm,k.2⟩]; /-> ⊢ (if ∀ (m : Fin 8), m ≠ i → m ≠ j → x m < 91 then 1 else 0) * (1 / 7) ≤ 1 / 7 -/ split_ifs <;> norm_num
def K0 : Ker := fun a b c d => 7*cu2 W0 a b c d+one (cu1 hl) a b c d
lemma rough {n} (hn : 91 ≤ n) (v) : ∑ x ∈ Bx n, Df x*v x^2 ≤ bl n K0 v v := by
  let Kr : Ker := fun a b c d => 7*W0 a b c d-14*GG a b c d
  have P (f) : 0 ≤ pq n (fun a b c d => cu2 Kr a b c d+one (cu1 hp) a b c d+dl a c*dl b d*(-Jr (min a 91) (min b 91))) f f := by
    have a : 0 ≤ qf 8315 Kg (ev2 f 0) (ev2 f 0) := by rw [qf_blk F.koff]; /-> ⊢ 0 ≤ ∑ b ∈ range 8, qf (bs b) (bq Kg b) (fun j => ev2 f 0 (el b j)) fun j => ev2 f 0 (el b j) -/ exact sum_nonneg fun b hb => F.kpsd b (mem_range.1 hb) _
    rw [qf_ext K4 Kg (fun _ _ => rfl),show K4 = fun a b c d => Kr a b c d+one hp a b c d+dl a c*dl b d*(-Jr a b) by funext a b c d; simp only [K4,Kr,one,de_eq]; ring] at a
    --> a : 0 ≤ pq 91 (fun a b c d => Kr a b c d + one hp a b c d + dl a c * dl b d * -Jr a b) f f + ∑ j ∈ range 34, 0 j * 0 j
    obtain ⟨m,rfl⟩ := Nat.exists_eq_add_of_le hn
    --> m : ℕ;  hn : 91 ≤ 91 + m  ⊢ 0 ≤ pq (91 + m) … f f
    simp only [pq_add,pq_one,pq_dg,pq_cu hn,qf_cu hn] at a ⊢
    --> a : 0 ≤ pq 91 Kr f f + ((∑ b ∈ range 91, qf 91 hp (fun x => f x b) fun x => f x b) + ∑ a ∈ range 91, qf 91 hp (f a) (f a)) + ∑ a ∈ range 91, ∑ b ∈ range 91, f a b * -Jr a b * f a b + ∑ j ∈ range 34, 0 j * 0 j
    --> ⊢ 0 ≤ pq 91 Kr f f + ((∑ x ∈ range (91 + m), qf 91 hp (fun x_1 => f x_1 x) fun x_1 => f x_1 x) + ∑ x ∈ range (91 + m), qf 91 hp (f x) (f x)) + ∑ a ∈ range (91 + m), ∑ b ∈ range (91 + m), f a b * -Jr (min a 91) (min b 91) * f a b
    have o (g : ℕ → ℕ → ℝ) := sum_nonneg (s := range m) fun k _ => psdq F.kout.1 (g (91+k))
    --> o : ∀ (g : ℕ → ℕ → ℝ), 0 ≤ ∑ i ∈ range m, qf 91 (fun a b => hp a b - de a b * Jr a 91) (g (91 + i)) (g (91 + i))
    have o1 := o f; have o2 := o fun b a => f a b
    --> o1 : 0 ≤ ∑ i ∈ range m, qf 91 (fun a b => hp a b - de a b * Jr a 91) (f (91 + i)) (f (91 + i))
    --> o2 : 0 ≤ ∑ i ∈ range m, qf 91 (fun a b => hp a b - de a b * Jr a 91) (fun a => f a (91 + i)) fun a => f a (91 + i)
    have o3 : 0 ≤ ∑ a ∈ range m, ∑ b ∈ range m, f (91+a) (91+b)*(-Jr 91 91)*f (91+a) (91+b) := sum_nonneg fun _ _ => sum_nonneg fun _ _ => by have := F.kout.2; rw [mul_right_comm]; /-> x✝² : x✝³ ∈ range m;  x✝ : x✝¹ ∈ range m;  this : Jr 91 91 ≤ 0  ⊢ 0 ≤ f (91 + x✝³) (91 + x✝¹) * f (91 + x✝³) (91 + x✝¹) * -Jr 91 91 -/ exact mul_nonneg (mul_self_nonneg _) (by linarith)
    have e1 (a) (h : a ∈ range 91) : min a 91 = a := min_eq_left (mem_range.1 h).le
    have e2 (a) (h : a ∈ range 91) : Jr 91 a = Jr a 91 := by rw [Jr,Jr,(F.Jn 91 (by omega) a (by grind)).1]
    simp only [qf_sub,de_eq,qf_dg,sum_sub_distrib] at o1 o2; rw [sum_comm] at o2
    --> o1 : 0 ≤ ∑ x ∈ range m, qf 91 hp (f (91 + x)) (f (91 + x)) - ∑ x ∈ range m, ∑ a ∈ range 91, f (91 + x) a * Jr a 91 * f (91 + x) a
    --> o2 : 0 ≤ (∑ x ∈ range m, qf 91 hp (fun a => f a (91 + x)) fun a => f a (91 + x)) - ∑ y ∈ range 91, ∑ x ∈ range m, f y (91 + x) * Jr y 91 * f y (91 + x)
    simp only [sum_range_add,show ∀ k, min (91+k) 91 = 91 by simp,sum_add_distrib]
    simp +contextual only [e1,e2,mul_neg,neg_mul,sum_neg_distrib,Pi.zero_apply,mul_zero,sum_const_zero] at a o3 ⊢; /-> a : 0 ≤ … + -∑ x ∈ range 91, ∑ x_1 ∈ range 91, f x x_1 * Jr x x_1 * f x x_1 + 0;  o3 : 0 ≤ -∑ x ∈ range m, ∑ x_1 ∈ range m, f (91 + x) (91 + x_1) * Jr 91 91 * f (91 + x) (91 + x_1)  ⊢ (long) -/ linarith
  let G (k) : Ker := fun a b c d => (14*(cu1 (Og k) c a*cu1 (Og k) b d)+one (fun a c => ∑ b ∈ range n, cu1 (Og k) b a*cu1 (Og k) b c) a b c d)+2*oc k*one (cu1 (Og k)) a b c d+dl a c*dl b d*(oc k^2/4)
  have g (k) : 0 ≤ bl n (G k) v v := by
    have : bl n _ v v = dot n v (O1 n (fun a b => cu1 (Og k) b a) (O1 n (cu1 (Og k)) v)) := sc fun x hx => congrArg (v x*·) (O1_O1 hx _ _ _).symm
    --> this : bl n (fun a b c d => 14 * (cu1 (Og k) c a * cu1 (Og k) b d) + one (fun a c => ∑ b ∈ range n, cu1 (Og k) b a * cu1 (Og k) b c) a b c d) v v = dot n v (O1 n (fun a b => cu1 (Og k) b a) (O1 n (cu1 (Og k)) v))
    simp only [G]; rw [bl_add,bl_add,this,O1_adj,bl_mul,bl_one]; simp only [bl,dot]; dist
    --> ⊢ 0 ≤ ∑ x ∈ Bx n, (O1 n (cu1 (Og k)) v x * O1 n (fun a b => cu1 (Og k) a b) v x + 2 * oc k * (v x * O1 n (cu1 (Og k)) v x) + v x * Op n (fun a b c d => dl a c * dl b d * (oc k ^ 2 / 4)) v x)
    exact sum_nonneg fun x hx => by rw [Op_id hx]; /-> x : Ix;  hx : x ∈ Bx n  ⊢ 0 ≤ … + v x * (4 * (oc k ^ 2 / 4) * v x) -/ linarith [sq_nonneg (O1 n (cu1 (Og k)) v x+oc k*v x)]
  have E : K0 = fun a b c d => (cu2 Kr a b c d+one (cu1 hp) a b c d+dl a c*dl b d*(-Jr (min a 91) (min b 91)))+∑ k ∈ range 116, G k a b c d+dl a c*dl b d*(7*(Jn (min a 91) (min b 91)/10000-400)) := by
    funext a b c d
    --> a b c d : ℕ  ⊢ K0 a b c d = …
    have h (a c) : cu1 hp a c = cu1 hl a c-∑ k ∈ range 116, (∑ b ∈ range n, cu1 (Og k) b a*cu1 (Og k) b c+2*oc k*cu1 (Og k) a c) := by
      by_cases p : a < 91 <;> by_cases q : c < 91 <;> simp +contextual [cu1,p,q,hp,sum_lt hn]
    have k : cu2 Kr a b c d = 7*cu2 W0 a b c d-14*∑ k ∈ range 116, cu1 (Og k) c a*cu1 (Og k) b d := by
      have : GG a b c d = ∑ k ∈ range 116, Og k c a*Og k b d := by rw [GG]; split_ifs with e; rcases e with e|e <;> simp [Og,e]; /-> e : ¬(act c a = 0 ∨ act b d = 0)  ⊢ ∑ n ∈ range 116, Og n c a * Og n b d = ∑ n ∈ range 116, Og n c a * Og n b d -/ rfl
      by_cases p : a < 91 <;> by_cases q : c < 91 <;> by_cases r : b < 91 <;> by_cases s : d < 91 <;> simp [cu1,cu2,p,q,r,s,Kr,this]
    simp only [K0,G,one,h,k,Jr,cc,mul_add,← mul_assoc (2*oc _),mul_right_comm (2*oc _) (dl _ _),sum_add_distrib,← sum_mul,← mul_sum,← sum_div]; ring
  rw [E,bl_add,bl_add,bl_sum]
  --> ⊢ ∑ x ∈ Bx n, Df x * v x ^ 2 ≤ bl n (fun a b c d => cu2 Kr a b c d + one (cu1 hp) a b c d + dl a c * dl b d * -Jr (min a 91) (min b 91)) v v + ∑ k ∈ range 116, bl n (G k) v v + bl n (fun a b c d => dl a c * dl b d * (7 * (↑(Jn (min a 91) (min b 91)) / 10000 - 400))) v v
  refine le_add_of_nonneg_of_le (add_nonneg (bl_nn P v) (sum_nonneg fun k _ => g k)) (sum_le_sum fun x hx => le_of_eq ?_)
  --> x : Ix;  hx : x ∈ Bx n  ⊢ Df x * v x ^ 2 = v x * Op n … v x
  rw [Op_dg hx,Df]; simp only [← mul_sum,sum_sub_distrib,← sum_div]; norm_num; /-> ⊢ ((∑ x_1, ∑ j, ↑(Jn (min (x x_1) 91) (min (x j) 91)) - ∑ x_1, ↑(Jn (min (x x_1) 91) (min (x x_1) 91))) / 20000 - 11200) * v x ^ 2 = v x * (7 * ((∑ x_1, ∑ j, ↑(Jn (min (x x_1) 91) (min (x j) 91)) - ∑ x_1, ↑(Jn (min (x x_1) 91) (min (x x_1) 91))) / 10000 - 22400) / 14 * v x) -/ ring
theorem tlow {n} (hn : 832 ≤ n) {R : Ker} (hR : ∀ a < 832, ∀ b < 832, ∀ c < 832, ∀ d < 832, R a b c d = Rr 1 a b c d) {X} (hX : In X) (v : Ix → ℝ) (V : Fin 8 → Fin 8 → ℝ)
    (hV : ∀ i j, i ≠ j → ∀ y, 2*dot n y (X+v)-dot n y (o2 n R i j y) ≤ V i j) :
    bl 91 (Wo 0) X X+2*bl 91 (Wo 0) v X+∑ x ∈ Bx n, Df x*v x^2 ≤ ∑ i, dot n (X+v) (o1 n Am i (X+v))+1/2*∑ i, ∑ j ∈ univ.erase i, V i j := by
  have n9 : 91 ≤ n := by omega
  have a : bl n K0 (X+v) (X+v)+7*bl 91 WT (X+v) (X+v) ≤ ∑ i, dot n (X+v) (o1 n Am i (X+v))+1/2*∑ i, ∑ j ∈ univ.erase i, V i j := by
    generalize X+v = t at *
    --> t : Ix → ℝ
    --> hV : ∀ (i j : Fin 8), i ≠ j → ∀ (y : Ix → ℝ), 2 * dot n y t - dot n y (o2 n R i j y) ≤ V i j
    --> ⊢ bl n K0 t t + 7 * bl 91 WT t t ≤ ∑ i, dot n t (o1 n Am i t) + 1 / 2 * ∑ i, ∑ j ∈ univ.erase i, V i j
    have a := sum_le_sum (s := univ) fun i _ => sum_le_sum (s := univ.erase i) fun j h => (baz2 hn hR (nee h) t).choose_spec.trans (add_le_add_left (hV i j (nee h) _) _)
    --> a : ∑ i, ∑ i_1 ∈ univ.erase i, (dot n t (o2 n (cu2 W0) i i_1 t) + dot 91 t (o2 91 WT i i_1 t)) ≤ ∑ i, ∑ i_1 ∈ univ.erase i, (V i i_1 + ∑ x ∈ Bx n, fl i i_1 x * ka (x i) (x i_1) * t x ^ 2)
    have b := sum_le_sum (s := Bx n) fun x _ => mul_le_mul_of_nonneg_right (share x) (sq_nonneg (t x))
    --> b : ∑ i ∈ Bx n, (∑ i_1, ∑ j ∈ univ.erase i_1, fl i_1 j i * ka (i i_1) (i j)) * t i ^ 2 ≤ ∑ i ∈ Bx n, (2 * ∑ i_1, bb (i i_1)) * t i ^ 2
    have c (i) : dot n t (o1 n Am i t) = dot n t (o1 n (cu1 hl) i t)+∑ x ∈ Bx n, bb (x i)*t x^2 := by
      unfold dot; dist; refine sc fun x hx => ?_; simp only [o1,Am,cu1,add_mul,sum_add_distrib,de_eq,mul_assoc,sdl (mem_range.2 (mB.1 hx i)),update_eq_self]; /-> x : Ix;  hx : x ∈ Bx n  ⊢ t x * (∑ x_1 ∈ range n, (if x i < 91 ∧ x_1 < 91 then hl (x i) x_1 else 0) * t (update x i x_1) + bb (x i) * t x) = t x * ∑ x_1 ∈ range n, (if x i < 91 ∧ x_1 < 91 then hl (x i) x_1 else 0) * t (update x i x_1) + bb (x i) * t x ^ 2 -/ ring
    simp only [mul_assoc (2:ℝ),← mul_sum,sum_mul] at b; rw [sum_comm,sum_comm (s := Bx n),sc fun i _ => sum_comm] at b
    --> b : ∑ x, ∑ y ∈ univ.erase x, ∑ x_1 ∈ Bx n, fl x y x_1 * ka (x_1 x) (x_1 y) * t x_1 ^ 2 ≤ 2 * ∑ y, ∑ x ∈ Bx n, bb (x y) * t x ^ 2
    unfold K0; rw [bl_add,bl_mul,bl_one,dot_O1,bl_eq,bl_eq]; simp only [c,sum_add_distrib] at a ⊢; linarith
  have z (a) (ha : a < 91) (b) (hb : b < 91) (c d) (h : ¬(c < 91 ∧ d < 91)) : K0 a b c d = 0 ∧ K0 c d a b = 0 := by simp only [K0,cu2,one,cu1,dl]; /-> ⊢ (7 * if a < 91 ∧ b < 91 ∧ c < 91 ∧ d < 91 then W0 a b c d else 0) + (((if a < 91 ∧ c < 91 then hl a c else 0) * if b = d then 1 else 0) + (if a = c then 1 else 0) * if b < 91 ∧ d < 91 then hl b d else 0) = 0 ∧ (7 * if c < 91 ∧ d < 91 ∧ a < 91 ∧ b < 91 then W0 c d a b else 0) + (((if c < 91 ∧ a < 91 then hl c a else 0) * if d = b then 1 else 0) + (if c = a then 1 else 0) * if d < 91 ∧ b < 91 then hl d b else 0) = 0 -/ grind
  have H (u w) : bl 91 (Wo 0) u w = bl 91 K0 u w+7*bl 91 WT u w := by
    rw [← bl_mul,← bl_add]; refine (bl_sym 91 H0 u w).trans (bl_congr (fun a ha b hb c hc d hd => ?_) _ _)
    --> a : ℕ;  ha : a < 91;  b : ℕ;  hb : b < 91;  c : ℕ;  hc : c < 91;  d : ℕ;  hd : d < 91
    --> ⊢ H0 a b c d = K0 a b c d + 7 * WT a b c d
    simp only [H0,K0,cu2,one,cu1,ha,hb,hc,hd,and_self,if_true,de_eq]; congr 2; split_ifs with e; swap; /-> e : ¬blk (91 * a + b) ≠ blk (91 * c + d)  ⊢ ∑ j ∈ range 34, ta j a b * ta j c d = WT a b c d -/ rfl
    --> e : blk (91 * a + b) ≠ blk (91 * c + d)  ⊢ 0 = WT a b c d
    refine (sum_eq_zero fun j hj => ?_).symm; have := F.tblk j (mem_range.1 hj) a ha b hb; have := F.tblk j (mem_range.1 hj) c hc d hd; /-> j : ℕ;  hj : j ∈ range 34;  this✝ : ta j a b = 0 ∨ blk (91 * a + b) = blk (8281 + j);  this : ta j c d = 0 ∨ blk (91 * c + d) = blk (8281 + j)  ⊢ ta j a b * ta j c d = 0 -/ grind
  have S : bl 91 (Wo 0) X v = bl 91 (Wo 0) v X := (bl_tr ..).trans (bl_congr F.Hsym _ _)
  simp only [bl_al,bl_ar,hX.bl n9 fun a ha b hb c d h => (z a ha b hb c d h).1] at a
  --> a : bl 91 K0 X X + bl n K0 v X + (bl 91 K0 X v + bl n K0 v v) + 7 * (bl 91 WT X X + bl 91 WT v X + (bl 91 WT X v + bl 91 WT v v)) ≤ …
  rw [bl_tr n K0 v X,hX.bl n9 (K := tp K0) fun a ha b hb c d h => (z a ha b hb c d h).2,← bl_tr] at a
  --> a : bl 91 K0 X X + bl 91 K0 v X + (bl 91 K0 X v + bl n K0 v v) + … ≤ …
  simp only [H] at S ⊢
  --> S : bl 91 K0 X v + 7 * bl 91 WT X v = bl 91 K0 v X + 7 * bl 91 WT v X
  --> ⊢ bl 91 K0 X X + 7 * bl 91 WT X X + 2 * (bl 91 K0 v X + 7 * bl 91 WT v X) + ∑ x ∈ Bx n, Df x * v x ^ 2 ≤ …
  linarith [rough n9 v,bl_nn (n := 91) (K := WT) (fun f => by rw [pq_WT]; positivity) v]
lemma Wt_nn {s} (h : Er s < Th s) (x) : 0 ≤ Wt s x := by unfold Wt; split_ifs <;> simp; /-> h✝¹ : ¬s = 2;  h✝ : ¬Df x < Th s  ⊢ Er s ≤ Df x -/ linarith
lemma ptail {n s} (hn : 91 ≤ n) (h : Er s < Th s) {P : ℕ → ℕ → ℝ} (h1 : ∀ a < 91, ∀ b, P a b = Pz a b) (h2 : ∀ b < 91, ∀ c < 91, ∑ a ∈ range n, P a b*P a c = Gz b c) {X} (hX : In X) :
    ∑ x ∈ Bx n \ Bx 91, Wt s x*O1 n P X x^2 ≤ ∑ x ∈ Bx 91, X x*(Om s x*X x) := by
  have X0 (x : Ix) (i) (h : ¬x i < 91) : X x = 0 := hX x fun k => h (mB.1 k i)
  trans ∑ x ∈ Bx n, ∑ i, if x i < 91 then 0 else Wt s x*o1 n P i X x^2
  --> ⊢ … ≤ ∑ x ∈ Bx n, ∑ i, if x i < 91 then 0 else Wt s x * o1 n P i X x ^ 2
  · have nn (x : Ix) (i) : 0 ≤ if x i < 91 then 0 else Wt s x*o1 n P i X x^2 := by have := Wt_nn h x; /-> this : 0 ≤ Wt s x -/ positivity
    refine (sum_le_sum fun x hx => ?_).trans (sum_le_sum_of_subset_of_nonneg sdiff_subset fun x _ _ => sum_nonneg fun i _ => nn x i)
    --> x : Ix;  hx : x ∈ Bx n \ Bx 91
    --> ⊢ Wt s x * O1 n P X x ^ 2 ≤ ∑ i, if x i < 91 then 0 else Wt s x * o1 n P i X x ^ 2
    obtain ⟨i,hi⟩ := not_forall.1 (mt mB.2 (mem_sdiff.1 hx).2)
    --> i : Fin 8;  hi : ¬x i < 91
    refine le_trans ?_ (single_le_sum (fun i _ => nn x i) (mem_univ i))
    --> ⊢ Wt s x * O1 n P X x ^ 2 ≤ if x i < 91 then 0 else Wt s x * o1 n P i X x ^ 2
    rw [if_neg hi,O1,Fintype.sum_eq_single (f := fun j => o1 n P j X x) i fun j e => sum_eq_zero fun a _ => by rw [X0 _ i (by rwa [update_of_ne e.symm]),mul_zero]]
  --> ⊢ (∑ x ∈ Bx n, ∑ i, if x i < 91 then 0 else Wt s x * o1 n P i X x ^ 2) ≤ ∑ x ∈ Bx 91, X x * (Om s x * X x)
  refine le_trans ?_ (hX.dot hn _).le
  --> ⊢ (∑ x ∈ Bx n, ∑ i, if x i < 91 then 0 else Wt s x * o1 n P i X x ^ 2) ≤ dot n X fun x => Om s x * X x
  simp only [dot,Om,sum_mul,mul_sum]; rw [sum_comm,sum_comm (s := Bx n)]; refine sum_le_sum fun i _ => ?_
  --> i : Fin 8;  x✝ : i ∈ univ
  --> ⊢ (∑ x ∈ Bx n, …) ≤ ∑ x ∈ Bx n, X x * (ga (x i) * Wt s (update x i 91) * X x)
  rw [fib1 n i,fib1 n i]; refine sum_le_sum fun x _ => ?_
  --> x : Ix;  x✝ : x ∈ Z1 n i
  --> ⊢ (∑ a ∈ range n, if update x i a i < 91 then 0 else Wt s (update x i a) * o1 n P i X (update x i a) ^ 2) ≤ ∑ a ∈ range n, X (update x i a) * (ga (update x i a i) * Wt s (update (update x i a) i 91) * X (update x i a))
  simp only [o1,update_self,update_idem]
  --> ⊢ (∑ x_1 ∈ range n, if x_1 < 91 then 0 else Wt s (update x i x_1) * (∑ x_2 ∈ range n, P x_1 x_2 * X (update x i x_2)) ^ 2) ≤ ∑ x_1 ∈ range n, X (update x i x_1) * (ga x_1 * Wt s (update x i 91) * X (update x i x_1))
  obtain ⟨f,hf⟩ : ∃ f : ℕ → ℝ, ∀ a, X (update x i a) = f a := ⟨_,fun _ => rfl⟩
  have f0 (a) (h : ¬a < 91) : f a = 0 := hf a ▸ X0 _ i (by simpa using h)
  have W (a) : Wt s (update x i (91+a)) = Wt s (update x i 91) := by
    have this (j) : min (update x i (91+a) j) 91 = min (update x i 91 j) 91 := by grind
    rw [Wt,Wt,show Df (update x i (91+a)) = Df (update x i 91) by simp only [Df,this]]
  have S (a) : ∑ b ∈ range n, P a b*f b = ∑ b ∈ range 91, P a b*f b := shrink hn fun b hb => by simp [f0 b hb]
  have p := psdq F.ga f
  --> p : 0 ≤ qf 91 (fun a b => de a b * ga a - Gz a b + ∑ c ∈ range 91, Pz c a * Pz c b) f f
  rw [qf_add,qf_sub,← qf_congr h2 (fun _ _ => rfl) fun _ _ => rfl] at p
  --> p : 0 ≤ qf 91 (fun a b => de a b * ga a) f f - qf 91 (fun a b => ∑ a_1 ∈ range n, P a_1 a * P a_1 b) f f + qf 91 (fun a b => ∑ c ∈ range 91, Pz c a * Pz c b) f f
  simp only [qf_sum,qf_sq,de_eq,qf_dg] at p
  --> p : 0 ≤ ∑ a ∈ range 91, f a * ga a * f a - ∑ x ∈ range n, (∑ a ∈ range 91, P x a * f a) * ∑ a ∈ range 91, P x a * f a + ∑ x ∈ range 91, (∑ a ∈ range 91, Pz x a * f a) * ∑ a ∈ range 91, Pz x a * f a
  simp only [hf,S]; rw [shrink hn (f := fun a => f a*_) fun b hb => by simp [f0 b hb]]
  --> ⊢ (∑ x_1 ∈ range n, if x_1 < 91 then 0 else Wt s (update x i x_1) * (∑ b ∈ range 91, P x_1 b * f b) ^ 2) ≤ ∑ a ∈ range 91, f a * (ga a * Wt s (update x i 91) * f a)
  obtain ⟨m,rfl⟩ := Nat.exists_eq_add_of_le hn
  --> m : ℕ;  hn : 91 ≤ 91 + m;  h2 : ∀ b < 91, ∀ c < 91, ∑ a ∈ range (91 + m), P a b * P a c = Gz b c
  --> x✝ : x ∈ Z1 (91 + m) i
  --> S : ∀ (a : ℕ), ∑ b ∈ range (91 + m), P a b * f b = ∑ b ∈ range 91, P a b * f b
  --> p : 0 ≤ ∑ a ∈ range 91, f a * ga a * f a - ∑ x ∈ range (91 + m), … + …
  --> ⊢ (∑ x_1 ∈ range (91 + m), …) ≤ …
  rw [sum_range_add] at p ⊢; rw [sum_eq_zero fun a ha => if_pos (mem_range.1 ha)]
  --> p : 0 ≤ ∑ a ∈ range 91, f a * ga a * f a - (∑ x ∈ range 91, … + ∑ x ∈ range m, (∑ a ∈ range 91, P (91 + x) a * f a) * ∑ a ∈ range 91, P (91 + x) a * f a) + …
  --> ⊢ (0 + ∑ x_1 ∈ range m, if 91 + x_1 < 91 then 0 else Wt s (update x i (91 + x_1)) * (∑ b ∈ range 91, P (91 + x_1) b * f b) ^ 2) ≤ …
  have h1' (a) (ha : a ∈ range 91) := h1 a (mem_range.1 ha)
  --> h1' : ∀ a ∈ range 91, ∀ (b : ℕ), P a b = Pz a b
  simp +contextual only [h1'] at p
  --> p : 0 ≤ ∑ a ∈ range 91, f a * ga a * f a - (∑ x ∈ range 91, (∑ x_1 ∈ range 91, Pz x x_1 * f x_1) * ∑ x_1 ∈ range 91, Pz x x_1 * f x_1 + …) + ∑ x ∈ range 91, (∑ x_1 ∈ range 91, Pz x x_1 * f x_1) * ∑ x_1 ∈ range 91, Pz x x_1 * f x_1
  have q := mul_nonneg (Wt_nn h (update x i 91)) p
  --> q : 0 ≤ Wt s (update x i 91) * (∑ a ∈ range 91, f a * ga a * f a - (∑ x ∈ range 91, (∑ x_1 ∈ range 91, Pz x x_1 * f x_1) * ∑ x_1 ∈ range 91, Pz x x_1 * f x_1 + ∑ x ∈ range m, (∑ a ∈ range 91, P (91 + x) a * f a) * ∑ a ∈ range 91, P (91 + x) a * f a) + ∑ x ∈ range 91, (∑ x_1 ∈ range 91, Pz x x_1 * f x_1) * ∑ x_1 ∈ range 91, Pz x x_1 * f x_1)
  have e : ∑ a ∈ range 91, f a*(ga a*Wt s (update x i 91)*f a) = Wt s (update x i 91)*∑ a ∈ range 91, f a*ga a*f a := by dist; /-> ⊢ … = ∑ i_1 ∈ range 91, Wt s (update x i 91) * (f i_1 * ga i_1 * f i_1) -/ scr
  simp only [e,show ∀ a, ¬91+a < 91 by simp,if_false,W,← mul_sum,sq]; /-> ⊢ 0 + Wt s (update x i 91) * ∑ i ∈ range m, (∑ b ∈ range 91, P (91 + i) b * f b) * ∑ b ∈ range 91, P (91 + i) b * f b ≤ Wt s (update x i 91) * ∑ a ∈ range 91, f a * ga a * f a -/ linarith

end PartR
section PartG
open Numerics hiding gd
def EP (e : ℕ → Space → ℝ) (x : Cfg) (a : Ix) := pr (fun i => e (a i)) x
def Tf (e n t) (x : Cfg) := dot n t (EP e x)
def coe (e : ℕ → Space → ℝ) (u : Cfg → ℝ) (a : Ix) := ip u (pr fun i => e (a i))
structure ON (e : ℕ → Space → ℝ) (n : ℕ) : Prop where
  d : ∀ a, Dec (e a)
  o : ∀ a < n, ∀ b < n, ∫ x, e a x*e b x = dl a b
lemma hi_dbl {n} (s t : Ix → ℝ) {F : Ix → Ix → Cfg → ℝ} {K : Ix → Ix → ℝ} (h : ∀ a ∈ Bx n, ∀ b ∈ Bx n, HI volume (F a b) (K a b)) :
    HI volume (fun x => ∑ a ∈ Bx n, s a*∑ b ∈ Bx n, t b*F a b x) (dot n s fun a => ∑ b ∈ Bx n, t b*K a b) :=
  HI.sum _ fun a ha => (HI.sum _ fun b hb => (h a ha b hb).cmul _).cmul _
lemma dsum1 {n a} (ha : a ∈ Bx n) (i) (g : Ix → ℝ) : ∑ b ∈ Bx n, g b*∏ l ∈ univ.erase i, dl (a l) (b l) = ∑ c ∈ range n, g (update a i c) := by
  refine (sum_of_injOn (update a i) (update_injective a i).injOn (fun c hc => uB ha i (mem_range.1 hc)) (fun b hb h => ?_) fun c _ => ?_).symm <;> simp only [dl,prod_boole]
  --> b : Fin 8 → ℕ;  hb : b ∈ Bx n;  h : b ∉ update a i '' ↑(range n)
  --> ⊢ (g b * if ∀ i_1 ∈ univ.erase i, a i_1 = b i_1 then 1 else 0) = 0
  · rw [if_neg fun k => h ⟨b i,mem_range.2 (mB.1 hb i),by funext l; grind⟩,mul_zero]
  --> c : ℕ;  x✝ : c ∈ range n
  --> ⊢ g (update a i c) = g (update a i c) * if ∀ i_1 ∈ univ.erase i, a i_1 = update a i c i_1 then 1 else 0
  · simp +contextual
lemma dsum2 {n a} (ha : a ∈ Bx n) {i j} (ij : i ≠ j) (g : Ix → ℝ) : ∑ b ∈ Bx n, g b*∏ l, (if l = i ∨ l = j then 1 else dl (a l) (b l)) = ∑ c ∈ range n, ∑ d ∈ range n, g (up a i j c d) := by
  rw [← sum_product']
  --> ⊢ … = ∑ x ∈ range n ×ˢ range n, g (up a i j x.1 x.2)
  refine (sum_of_injOn (fun p => up a i j p.1 p.2) (fun p _ q _ e => Prod.ext (by simpa [up_i ij] using congrFun e i) (by simpa using congrFun e j)) (fun c hc => upB ha i j (mem_product.1 hc).1 (mem_product.1 hc).2) (fun b hb h => ?_) fun c _ => ?_).symm <;> simp only [dl,← ite_or,prod_boole]
  --> b : Ix;  hb : b ∈ Bx n;  h : b ∉ (fun p => up a i j p.1 p.2) '' ↑(range n ×ˢ range n)
  --> ⊢ (g b * if ∀ i_1 ∈ univ, (i_1 = i ∨ i_1 = j) ∨ a i_1 = b i_1 then 1 else 0) = 0
  · rw [if_neg fun k => h ⟨(b i,b j),by simp [mB.1 hb],by funext l; have := k l (mem_univ l); grind [up_ap]⟩,mul_zero]
  --> c : ℕ × ℕ;  x✝ : c ∈ range n ×ˢ range n
  --> ⊢ g (up a i j c.1 c.2) = g (up a i j c.1 c.2) * if ∀ i_1 ∈ univ, (i_1 = i ∨ i_1 = j) ∨ a i_1 = up a i j c.1 c.2 i_1 then 1 else 0
  · rw [if_pos (by grind [up_ap]),mul_one]
section
variable {e : ℕ → Space → ℝ} {n : ℕ} (O : ON e n)
include O
lemma ON.dec (t) : Dec (Tf e n t) := .sum fun a _ => (Dec.pr fun _ => O.d _).cmul _
lemma ON.hi {u} (h : Dec u) (t) : HI volume (fun x => u x*Tf e n t x) (dot n t (coe e u)) :=
  (HI.sum _ fun a _ => (h.ip (.pr fun i => O.d (a i))).cmul (t a)).eq (fun x => by simp only [Tf,dot,EP]; dist; scr) rfl
lemma ON.coe (t) {a} (ha : a ∈ Bx n) : coe e (Tf e n t) a = t a := by
  rw [Q.coe,ip_comm,ip,(O.hi (.pr fun _ => O.d _) t).2,dot,sc (g := fun b => if a = b then t b else 0)]; /-> ⊢ (∑ x ∈ Bx n, if a = x then t x else 0) = t a -/ simp [ha]
  --> ⊢ ∀ x ∈ Bx n, t x * Q.coe e (pr fun x => e (a x)) x = if a = x then t x else 0
  intro b hb; simp only [Q.coe,ip,pr,← prod_mul_distrib]
  --> b : Ix;  hb : b ∈ Bx n
  --> ⊢ t b * ∫ (x : Cfg), ∏ x_1, e (a x_1) (x x_1) * e (b x_1) (x x_1) = if a = b then t b else 0
  rw [(hi_prod fun i => ((O.d (a i)).mul (O.d (b i))).int).2]; /-> ⊢ t b * ∏ i, ∫ (y : Space), e (a i) y * e (b i) y = if a = b then t b else 0 -/ simp [O.o,mB.1 ha,mB.1 hb,dl,prod_boole,funext_iff]
lemma ON.tt (s t) : HI volume (fun x => Tf e n s x*Tf e n t x) (dot n t s) := (O.hi (O.dec s) t).eq (fun _ => rfl) (sc fun a ha => by rw [O.coe _ ha])
lemma ON.two {i j} (ij : i ≠ j) (v s t) : HI volume (fun x => kn v ‖x i-x j‖*(Tf e n s x*Tf e n t x)) (dot n s (o2 n (fun a b c d => C2 v (fun x => e a x*e c x) fun x => e b x*e d x) i j t)) := by
  refine (hi_dbl (n := n) s t fun a _ b _ => hi_two (fun l => (O.d (a l)).mul (O.d (b l))) ij v).eq (fun x => ?_) (sc fun a ha => ?_)
  --> x : Cfg
  --> ⊢ … = ∑ a ∈ Bx n, s a * ∑ b ∈ Bx n, t b * (kn v ‖x i - x j‖ * ∏ l, e (a l) (x l) * e (b l) (x l))
  · simp only [Tf,dot,EP,pr,prod_mul_distrib]; rw [sum_mul_sum]; dist; /-> ⊢ ∑ x_1 ∈ Bx n, ∑ i_1 ∈ Bx n, kn v ‖x i - x j‖ * ((s x_1 * ∏ x_2, e (x_1 x_2) (x x_2)) * (t i_1 * ∏ x_2, e (i_1 x_2) (x x_2))) = ∑ x_1 ∈ Bx n, ∑ i_1 ∈ Bx n, s x_1 * (t i_1 * (kn v ‖x i - x j‖ * ((∏ x_2, e (x_1 x_2) (x x_2)) * ∏ x_2, e (i_1 x_2) (x x_2)))) -/ scr
  --> a : Ix;  ha : a ∈ Bx n
  --> ⊢ s a * o2 n … i j t a = s a * (fun a => ∑ b ∈ Bx n, t b * ((C2 v (fun x => e (a i) x * e (b i) x) fun x => e (a j) x * e (b j) x) * ∏ l, if l = i ∨ l = j then 1 else ∫ (y : Space), e (a l) y * e (b l) y)) a
  · congr 1; symm; simp only [← mul_assoc]
    --> ⊢ (∑ x ∈ Bx n, (t x * C2 v (fun x_1 => e (a i) x_1 * e (x i) x_1) fun x_1 => e (a j) x_1 * e (x j) x_1) * ∏ l, if l = i ∨ l = j then 1 else ∫ (y : Space), e (a l) y * e (x l) y) = …
    rw [sc fun b hb => by rw [prod_congr rfl fun l _ => by rw [O.o _ (mB.1 ha l) _ (mB.1 hb l)]],dsum2 ha ij]; simp only [o2,up_i ij,up_j]; /-> ⊢ (∑ x ∈ range n, ∑ x_1 ∈ range n, t (up a i j x x_1) * C2 v (fun x_2 => e (a i) x_2 * e x x_2) fun x => e (a j) x * e x_1 x) = ∑ x ∈ range n, ∑ x_1 ∈ range n, (C2 v (fun x_2 => e (a i) x_2 * e x x_2) fun x => e (a j) x * e x_1 x) * t (up a i j x x_1) -/ scr
lemma ON.h1 {u} (h : Dec u) (c : ℕ → ℝ) : HI volume (fun x => u x*∑ a ∈ range n, c a*e a x) (∑ a ∈ range n, ip u (e a)*c a) :=
  (HI.sum (range n) fun a _ => (h.ip (O.d a)).cmul (c a)).eq (fun x => by dist; scr) (by scr)
lemma ON.d1 (c : ℕ → ℝ) : Dec fun x => ∑ a ∈ range n, c a*e a x := .sum fun a _ => (O.d a).cmul _
lemma ON.c1 (c : ℕ → ℝ) {a} (ha : a < n) : ip (e a) (fun x => ∑ a ∈ range n, c a*e a x) = c a := by
  rw [ip,(O.h1 (O.d a) c).2,← sdl (mem_range.2 ha) c]; /-> ⊢ ∑ a_1 ∈ range n, ip (e a) (e a_1) * c a_1 = ∑ b ∈ range n, dl a b * c b -/ exact sc fun b hb => by rw [ip,O.o a ha b (mem_range.1 hb)]
lemma ON.h2 (c d : ℕ → ℝ) : HI volume (fun x => (∑ a ∈ range n, c a*e a x)*∑ a ∈ range n, d a*e a x) (∑ a ∈ range n, c a*d a) :=
  (O.h1 (O.d1 c) d).eq (fun _ => rfl) (sc fun a ha => by rw [ip_comm,O.c1 _ (mem_range.1 ha)])
lemma ON.best {u} (h : Dec u) (t) : HI volume (fun x => (u x-Tf e n t x)^2) (ip u u-dot n (Q.coe e u) (Q.coe e u)+∑ a ∈ Bx n, (t a-Q.coe e u a)^2) :=
  ((h.ip h).add ((O.tt t t).sub ((O.hi h t).cmul 2))).eq (fun x => by ring) (by rw [sub_add,sub_eq_add_neg]; congr 1; unfold dot; dist; /-> ⊢ ∑ x ∈ Bx n, -(Q.coe e u x * Q.coe e u x - (t x - Q.coe e u x) ^ 2) = ∑ x ∈ Bx n, (t x * t x - 2 * (t x * Q.coe e u x)) -/ scr)
lemma ON.bes {u} (h : Dec u) : dot n (Q.coe e u) (Q.coe e u) ≤ ip u u := by simpa using (O.best h (Q.coe e u)).nn (.of_forall fun _ => sq_nonneg _)
lemma ON.vlow {u} (h : Dec u) {i j} (ij : i ≠ j) (y) : 2*dot n y (Q.coe e u)-dot n y (o2 n (fun a b c d => C2 1 (fun x => e a x*e c x) fun x => e b x*e d x) i j y) ≤ ∫ x, dV i j u u x := by
  refine sub_nonneg.1 (((Q.hi ((h.mul h).pair ij 0)).sub (((O.hi h y).cmul 2).sub (O.two ij 1 y y))).nn ?_)
  --> ⊢ ∀ᵐ (x : Cfg), 0 ≤ kn 0 ‖x i - x j‖ * (u x * u x) - (2 * (u x * Tf e n y x) - kn 1 ‖x i - x j‖ * (Tf e n y x * Tf e n y x))
  have : ∀ᵐ x : Cfg, x ∉ LinearMap.ker (LinearMap.proj (R := ℝ) (φ := fun _ : Fin 8 => Space) i-LinearMap.proj j) :=
    measure_eq_zero_iff_ae_notMem.1 (Measure.addHaar_submodule _ _ fun k => by simpa [e8,ij.symm,e3] using Submodule.eq_top_iff'.1 k (e8 i 0))
  filter_upwards [this] with x hx
  --> x : Cfg;  hx : x ∉ (LinearMap.proj i - LinearMap.proj j).ker
  have : 0 < ‖x i-x j‖ := norm_pos_iff.2 hx
  simp only [kn,if_true,one_ne_zero,if_false]; field_simp; /-> ⊢ 0 * ‖x i - x j‖ ≤ u x ^ 2 - ‖x i - x j‖ * Tf e n y x * (u x * 2 - ‖x i - x j‖ * Tf e n y x) -/ nlinarith [sq_nonneg (u x-‖x i-x j‖*Tf e n y x)]
end
structure Fam (e : ℕ → Space → ℝ) (n : ℕ) : Prop where
  o : ON e n
  le : 832 ≤ n
  eq : ∀ a < 832, e a = ob a
def Spn (e : ℕ → Space → ℝ) (n : ℕ) (f : Space → ℝ) := ∃ c : ℕ → ℝ, ∀ x ∈ U, f x = ∑ a ∈ range n, c a*e a x
lemma obG (a) : Good (ob a) := (orb a).2
lemma EP_upd (e a i c x) : EP e x (update a i c) = e c (x i)*∏ j ∈ univ.erase i, e (a j) (x j) := by
  rw [← pr_upd fun j => e (a j),EP]; congr 1; /-> ⊢ (fun i_1 => e (update a i c i_1)) = update (fun j => e (a j)) i (e c) -/ exact comp_update e a i c
lemma pr_sp (f i x) : pr f x = f i (x i)*∏ j ∈ univ.erase i, f j (x j) := by rw [← pr_upd,update_eq_self]
def prG (a : Ix) : G8 := ⟨pr fun i => ob (a i),Good.pr fun _ => obG _⟩
def XG : (Ix → ℝ) →ₗ[ℝ] G8 := ∑ a ∈ Bx 91, (LinearMap.proj a).smulRight (prG a)
lemma XG_fn (t) : (XG t).1 = Tf ob 91 t := by funext x; /-> x : Cfg  ⊢ ↑(XG t) x = Tf ob 91 t x -/ simp [XG,Tf,dot,prG,EP]
lemma XG_D (t w) {x} (hx : x ∈ U) : D w (XG t).1 x = ∑ a ∈ Bx 91, t a*D w (pr fun i => ob (a i)) x := by rw [XG_fn]; /-> ⊢ D w (Tf ob 91 t) x = ∑ a ∈ Bx 91, t a * D w (pr fun i => ob (a i)) x -/ exact D_sum (fun a _ => .pr fun _ => obG _) _ hx _
lemma XG_e {e n t} (f : Fam e n) (h : In t) : (XG t).1 = Tf e n t := by
  funext x; rw [XG_fn,Tf,Tf,h.dot (n := n) (by have := f.le; omega)]; /-> x : Cfg  ⊢ dot 91 t (EP ob x) = dot 91 t (EP e x) -/ exact sc fun a ha => by simp only [EP,fun i => f.eq (a i) (by have := mB.1 ha i; /-> a : Ix;  ha : a ∈ Bx 91;  i : Fin 8;  this : a i < 91  ⊢ a i < 832 -/ omega)]
lemma coe_e {e n} (f : Fam e n) (u) {a} (ha : a ∈ Bx 91) : coe e u a = coe ob u a := by simp only [coe,fun i => f.eq (a i) (by have := mB.1 ha i; /-> i : Fin 8;  this : a i < 91  ⊢ a i < 832 -/ omega)]
variable [F : FF]
lemma obON (n) (h : n ≤ 832 := by omega) : ON ob n := ⟨fun a => (obG a).d,fun a _ b _ => ob_on (by omega) (by omega)⟩
lemma fam_list (S : List (Space → ℝ)) (h : ∀ f ∈ S, Dec f) : ∃ e n, Fam e n ∧ ∀ f ∈ S, Spn e n f := by
  induction S with
  --> h : ∀ f ∈ [], Dec f  ⊢ ∃ e n, Fam e n ∧ ∀ f ∈ [], Spn e n f
  | nil => exact ⟨ob,832,⟨obON 832,le_rfl,by simp⟩,by simp⟩
  | cons f S ih =>
    --> f : Space → ℝ;  ih : (∀ f ∈ S, Dec f) → ∃ e n, Fam e n ∧ ∀ f ∈ S, Spn e n f
    --> h : ∀ f_1 ∈ f :: S, Dec f_1  ⊢ ∃ e n, Fam e n ∧ ∀ f_1 ∈ f :: S, Spn e n f_1
    simp only [List.forall_mem_cons] at h ⊢
    --> h : Dec f ∧ ∀ x ∈ S, Dec x  ⊢ ∃ e n, Fam e n ∧ Spn e n f ∧ ∀ x ∈ S, Spn e n x
    obtain ⟨e,n,A,B⟩ := ih h.2
    --> e : ℕ → Space → ℝ;  n : ℕ;  A : Fam e n;  B : ∀ f ∈ S, Spn e n f
    obtain ⟨r,hr⟩ : ∃ r, r = fun x => f x-∑ a ∈ range n, ip (e a) f*e a x := ⟨_,rfl⟩
    have d : Dec r := hr ▸ h.1.sub (A.o.d1 _)
    have o (a) (ha : a < n) : ∫ x, e a x*r x = 0 := ((((A.o.d a).ip h.1).sub ((A.o.d a).ip (A.o.d1 fun a => ip (e a) f))).eq (fun x => by rw [hr]; ring) (by rw [A.o.c1 _ ha,sub_self])).2
    rcases (ip_nn r).eq_or_lt with z|p
    --> z : 0 = ip r r
    · refine ⟨e,n,A,⟨fun a => ip (e a) f,fun x hx => ?_⟩,B⟩
      --> x : Space;  hx : x ∈ U  ⊢ f x = ∑ a ∈ range n, (fun a => ip (e a) f) a * e a x
      have := (integral_eq_zero_iff_of_nonneg (fun x => mul_self_nonneg (r x)) (d.ip d).1).1 z.symm
      --> this : (fun x => r x * r x) =ᵐ[volume] 0
      have := Measure.eqOn_open_of_ae_eq (ae_restrict_of_ae this) HasU.op (d.mul d).c continuousOn_const hx
      --> this : (fun x => r x * r x) x = 0 x
      simpa [hr,sub_eq_zero] using this
    --> p : 0 < ip r r
    let e' (a) := if a < n then e a else fun x => r x/√(ip r r)
    have E (c : ℕ → ℝ) (s : ℝ) (x) : ∑ a ∈ range (n+1), (if a < n then c a else s*√(ip r r))*e' a x = ∑ a ∈ range n, c a*e a x+s*r x := by
      rw [sum_range_succ]; congr 1; /-> ⊢ ∑ x_1 ∈ range n, (if x_1 < n then c x_1 else s * √(ip r r)) * e' x_1 x = ∑ a ∈ range n, c a * e a x -/ exact sc fun a ha => by simp [e',mem_range.1 ha]
      --> ⊢ (if n < n then c n else s * √(ip r r)) * e' n x = s * r x
      simp [e']; /-> ⊢ s * √(ip r r) * (r x / √(ip r r)) = s * r x -/ field_simp
    have l := A.le
    --> l : 832 ≤ n
    refine ⟨e',n+1,⟨⟨fun a => ?_,fun a ha b hb => ?_⟩,by omega,fun a ha => (if_pos (by omega)).trans (A.eq a ha)⟩,⟨_,fun x _ => by rw [E (fun a => ip (e a) f) 1]; simp [hr]⟩,fun g hg => ?_⟩
    --> a : ℕ  ⊢ Dec (e' a)
    · simp only [e']; split_ifs; /-> h✝ : a < n  ⊢ Dec (e a) -/ exacts [A.o.d a,d.div _]
    --> a : ℕ;  ha : a < n + 1;  b : ℕ;  hb : b < n + 1  ⊢ ∫ (x : Space), e' a x * e' b x = dl a b
    · simp only [e']; split_ifs with s t t
      --> s : a < n;  t : b < n  ⊢ ∫ (x : Space), e a x * e b x = dl a b
      · exact A.o.o a s b t
      --> s : a < n;  t : ¬b < n  ⊢ ∫ (x : Space), e a x * (fun x => r x / √(ip r r)) x = dl a b
      · simp [← mul_div_assoc,integral_div,o a s,dl]; /-> ⊢ ¬a = b -/ omega
      --> s : ¬a < n;  t : b < n  ⊢ ∫ (x : Space), (fun x => r x / √(ip r r)) x * e b x = dl a b
      · simp [mul_comm _ (e b _),← mul_div_assoc,integral_div,o b t,dl]; omega
      --> s : ¬a < n;  t : ¬b < n
      --> ⊢ ∫ (x : Space), (fun x => r x / √(ip r r)) x * (fun x => r x / √(ip r r)) x = dl a b
      · simp only [div_mul_div_comm,integral_div,Real.mul_self_sqrt p.le]; rw [dl,if_pos (by omega)]; /-> ⊢ (∫ (a : Space), r a * r a) / ip r r = 1 -/ exact div_self p.ne'
    --> g : Space → ℝ;  hg : g ∈ S  ⊢ Spn e' (n + 1) g
    · obtain ⟨c,hc⟩ := B g hg; /-> c : ℕ → ℝ;  hc : ∀ x ∈ U, g x = ∑ a ∈ range n, c a * e a x -/ exact ⟨_,fun x hx => by rw [E c 0,hc x hx]; /-> x : Space;  hx : x ∈ U  ⊢ ∑ a ∈ range n, c a * e a x = ∑ a ∈ range n, c a * e a x + 0 * r x -/ simp⟩
def Rep (u : Cfg → ℝ) := ∃ S : List (Space → ℝ), (∀ f ∈ S, Dec f) ∧ ∀ e n, (∀ f ∈ S, Spn e n f) → ∃ t, ∀ x ∈ U, u x = Tf e n t x
omit F in lemma rep_dense {u : Cfg → ℝ} (c : Continuous u) (h : HasCompactSupport u) {δ : ℝ} (hd : 0 < δ) : ∃ w, Rep w ∧ ∃ g a, a ≤ δ ∧ HI volume g a ∧ ∀ x, (u x-w x)^2 ≤ g x := by
  let M : Submonoid C(Cfg,ℝ) := ⟨⟨{g | ∃ f : Fin 8 → Space → ℝ, (∀ i, Continuous (f i)) ∧ ∀ x, g x = pr f x},fun ⟨f,a,b⟩ ⟨g,c,d⟩ => ⟨fun i x => f i x*g i x,fun i => (a i).mul (c i),by simp [b,d,pr,prod_mul_distrib]⟩⟩,⟨fun _ _ => 1,by fun_prop,by simp [pr]⟩⟩
  obtain ⟨R,R0,hR⟩ := h.exists_pos_le_norm
  --> R : ℝ;  R0 : 0 < R;  hR : ∀ (x : Cfg), R ≤ ‖x‖ → u x = 0
  let b : ContDiffBump (0:Space) := ⟨R,R+1,R0,by simp⟩
  have B : Dec (pr fun _ => b) := .pr fun _ => .cpt b.continuous b.hasCompactSupport
  --> B : Dec (pr fun x => ↑b)
  obtain ⟨ε,e0,he⟩ := exists_pos_mul_lt hd (ip (pr fun _ => b) (pr fun _ => b))
  --> ε : ℝ;  e0 : 0 < ε;  he : ip (pr fun x => ↑b) (pr fun x => ↑b) * ε < δ
  obtain ⟨g,g1,g2⟩ := ContinuousMap.exists_mem_subalgebra_near_continuous_of_isCompact_of_separatesPoints (A := Algebra.adjoin ℝ (M : Set C(Cfg,ℝ))) (fun x y ne => by
    --> x y : Cfg;  ne : x ≠ y  ⊢ ∃ f ∈ (fun f => ⇑f) '' ↑(Algebra.adjoin ℝ ↑M), f x ≠ f y
    obtain ⟨i,hi⟩ := ne_iff.1 ne
    --> i : Fin 8;  hi : x i ≠ y i
    refine ⟨_,⟨⟨fun z => dist (z i) (x i),by fun_prop⟩,Algebra.subset_adjoin ⟨fun j z => if j = i then dist z (x i) else 1,fun j => by dsimp only; split_ifs <;> fun_prop,by simp [pr]⟩,rfl⟩,by simpa using hi.symm⟩) ⟨u,c⟩ (isCompact_closedBall 0 (R+1)) (Real.sqrt_pos.2 e0)
  --> g : C(Cfg, ℝ);  g1 : g ∈ Algebra.adjoin ℝ ↑M
  --> g2 : ∀ x ∈ Metric.closedBall 0 (R + 1), ‖g x - { toFun := u, continuous_toFun := c } x‖ < √ε
  refine ⟨fun x => g x*pr (fun _ => b) x,?_,_,_,by linarith,(B.ip B).cmul ε,fun x => ?_⟩
  --> ⊢ Rep fun x => g x * pr (fun x => ↑b) x
  · rw [← Subalgebra.mem_toSubmodule,Algebra.adjoin_eq_span,Submonoid.closure_eq] at g1; clear g2
    --> g1 : g ∈ Submodule.span ℝ ↑M
    induction g1 using Submodule.span_induction with
    --> ⊢ Rep fun x => 0 x * pr (fun x => ↑b) x
    | zero => exact ⟨[],by simp,fun e n _ => ⟨0,by simp [Tf,dot]⟩⟩
    | add p q _ _ a b =>
      --> B : Dec (pr fun x => ↑b✝);  he : ip (pr fun x => ↑b✝) (pr fun x => ↑b✝) * ε < δ;  p q : C(Cfg, ℝ)
      --> hx✝ : p ∈ Submodule.span ℝ ↑M;  hy✝ : q ∈ Submodule.span ℝ ↑M
      --> a : Rep fun x => p x * pr (fun x => ↑b✝) x;  b : Rep fun x => q x * pr (fun x => ↑b✝) x
      --> ⊢ Rep fun x => (p + q) x * pr (fun x => ↑b✝) x
      obtain ⟨S,a,b'⟩ := a; obtain ⟨T,c,d⟩ := b
      --> b : ContDiffBump 0;  B : Dec (pr fun x => ↑b);  he : ip (pr fun x => ↑b) (pr fun x => ↑b) * ε < δ
      --> S : List (Space → ℝ);  a : ∀ f ∈ S, Dec f
      --> b' : ∀ (e : ℕ → Space → ℝ) (n : ℕ), (∀ f ∈ S, Spn e n f) → ∃ t, ∀ x ∈ U, (fun x => p x * pr (fun x => ↑b) x) x = Tf e n t x
      --> T : List (Space → ℝ);  c : ∀ f ∈ T, Dec f
      --> d : ∀ (e : ℕ → Space → ℝ) (n : ℕ), (∀ f ∈ T, Spn e n f) → ∃ t, ∀ x ∈ U, (fun x => q x * pr (fun x => ↑b) x) x = Tf e n t x
      --> ⊢ Rep fun x => (p + q) x * pr (fun x => ↑b) x
      refine ⟨S++T,List.forall_mem_append.2 ⟨a,c⟩,fun e n h => ?_⟩
      --> e : ℕ → Space → ℝ;  n : ℕ;  h : ∀ f ∈ S ++ T, Spn e n f
      --> ⊢ ∃ t, ∀ x ∈ U, (fun x => (p + q) x * pr (fun x => ↑b) x) x = Tf e n t x
      obtain ⟨s,hs⟩ := b' e n (List.forall_mem_append.1 h).1; obtain ⟨t,ht⟩ := d e n (List.forall_mem_append.1 h).2
      --> s : Ix → ℝ;  hs : ∀ x ∈ U, (fun x => p x * pr (fun x => ↑b) x) x = Tf e n s x;  t : Ix → ℝ
      --> ht : ∀ x ∈ U, (fun x => q x * pr (fun x => ↑b) x) x = Tf e n t x
      exact ⟨s+t,fun x hx => by simpa [Tf,dot,add_mul,sum_add_distrib] using congrArg₂ (·+·) (hs x hx) (ht x hx)⟩
    | smul r p _ a =>
      --> r : ℝ;  p : C(Cfg, ℝ);  hx✝ : p ∈ Submodule.span ℝ ↑M;  a : Rep fun x => p x * pr (fun x => ↑b) x
      --> ⊢ Rep fun x => (r • p) x * pr (fun x => ↑b) x
      obtain ⟨S,a,b'⟩ := a
      --> S : List (Space → ℝ);  a : ∀ f ∈ S, Dec f
      --> b' : ∀ (e : ℕ → Space → ℝ) (n : ℕ), (∀ f ∈ S, Spn e n f) → ∃ t, ∀ x ∈ U, (fun x => p x * pr (fun x => ↑b) x) x = Tf e n t x
      refine ⟨S,a,fun e n h => ?_⟩
      --> e : ℕ → Space → ℝ;  n : ℕ;  h : ∀ f ∈ S, Spn e n f
      --> ⊢ ∃ t, ∀ x ∈ U, (fun x => (r • p) x * pr (fun x => ↑b) x) x = Tf e n t x
      obtain ⟨s,hs⟩ := b' e n h
      --> s : Ix → ℝ;  hs : ∀ x ∈ U, (fun x => p x * pr (fun x => ↑b) x) x = Tf e n s x
      exact ⟨r•s,fun x hx => by simpa [Tf,dot,mul_sum,mul_assoc] using congrArg (r*·) (hs x hx)⟩
    | mem g hg =>
      --> hg : g ∈ ↑M
      obtain ⟨f,p,q⟩ := hg
      --> f : Fin 8 → Space → ℝ;  p : ∀ (i : Fin 8), Continuous (f i);  q : ∀ (x : Cfg), g x = pr f x
      refine ⟨List.ofFn fun i x => f i x*b x,List.forall_mem_ofFn_iff.2 fun i => .cpt ((p i).mul b.continuous) b.hasCompactSupport.mul_left,fun e n h => ?_⟩
      --> e : ℕ → Space → ℝ;  n : ℕ;  h : ∀ f_1 ∈ List.ofFn fun i x => f i x * ↑b x, Spn e n f_1
      --> ⊢ ∃ t, ∀ x ∈ U, (fun x => g x * pr (fun x => ↑b) x) x = Tf e n t x
      choose c hc using List.forall_mem_ofFn_iff.1 h
      --> c : Fin 8 → ℕ → ℝ
      --> hc : ∀ (j : Fin 8), ∀ x ∈ U, (fun x => f j x * ↑b x) x = ∑ a ∈ range n, c j a * e a x
      refine ⟨fun a => ∏ i, c i (a i),fun x hx => ?_⟩
      --> x : Cfg;  hx : x ∈ U  ⊢ (fun x => g x * pr (fun x => ↑b) x) x = Tf e n (fun a => ∏ i, c i (a i)) x
      simp only [q,Tf,dot,EP,pr,← prod_mul_distrib,Bx]; /-> ⊢ ∏ x_1, f x_1 (x x_1) * ↑b (x x_1) = ∑ x_1 ∈ Fintype.piFinset fun x => range n, ∏ x_2, c x_2 (x_1 x_2) * e (x_1 x_2) (x x_2) -/ rw [prod_congr rfl fun i _ => hc i _ (hx i),prod_univ_sum]
  --> x : Cfg
  --> ⊢ (u x - (fun x => g x * pr (fun x => ↑b) x) x) ^ 2 ≤ ε * (pr (fun x => ↑b) x * pr (fun x => ↑b) x)
  · have : u x = u x*pr (fun _ => b) x := by
      rcases le_total R ‖x‖ with l|l; /-> l : R ≤ ‖x‖ -/ simp [hR x l]
      --> l : ‖x‖ ≤ R
      rw [pr,prod_eq_one fun i _ => b.one_of_mem_closedBall (mem_closedBall_zero_iff.2 ((norm_le_pi_norm x i).trans l)),mul_one]
    --> this : u x = u x * pr (fun x => ↑b) x
    rw [this,← sub_mul,mul_pow,← sq]
    --> ⊢ (u x - g x) ^ 2 * pr (fun x => ↑b) x ^ 2 ≤ ε * pr (fun x => ↑b) x ^ 2
    by_cases l : ‖x‖ ≤ R+1
    --> l : ‖x‖ ≤ R + 1
    · gcongr; have := g2 x (by simpa); rw [Real.lt_sqrt (norm_nonneg _)] at this; simp at this; /-> this : (g x - u x) ^ 2 < ε  ⊢ (u x - g x) ^ 2 ≤ ε -/ linarith
    --> l : ¬‖x‖ ≤ R + 1
    · obtain ⟨i,hi⟩ := not_forall.1 (mt (pi_norm_le_iff_of_nonempty x).2 l)
      --> i : Fin 8;  hi : ¬‖x i‖ ≤ R + 1
      simp [pr_sp _ i,b.zero_of_le_dist (x := x i) (by simpa [b] using (not_le.1 hi).le)]
def dfc (e n) (u : G8) := bI u u-dot n (coe e u.1) (coe e u.1)
theorem fam_ex (u : G8) {δ : ℝ} (hd : 0 < δ) : ∃ e n, Fam e n ∧ (∀ b < 91, Spn e n (D (e3 2) (ob b))) ∧ dfc e n u ≤ δ := by
  have h := (gd u).d
  --> h : Dec ↑u
  have : (volume : Measure Cfg).IsAddHaarMeasure := inferInstance
  have : IsLocallyFiniteMeasure (volume : Measure Cfg) := inferInstance
  have : (volume : Measure Cfg).Regular := Measure.Regular.of_sigmaCompactSpace_of_isLocallyFiniteMeasure _
  have L : MemLp u.1 (.ofReal 2) volume := by simpa using (memLp_two_iff_integrable_sq h.m).2 (by simpa only [sq] using (h.ip h).1)
  obtain ⟨v,v1,v2,v3,-⟩ := L.exists_hasCompactSupport_integral_rpow_sub_le two_pos (ε := δ/4) (by positivity)
  --> v : Cfg → ℝ;  v1 : HasCompactSupport v;  v2 : ∫ (x : Cfg), ‖↑u x - v x‖ ^ 2 ≤ δ / 4
  --> v3 : Continuous v
  obtain ⟨w,⟨S,S1,S2⟩,g,a,g1,g2,g3⟩ := rep_dense v3 v1 (δ := δ/4) (by positivity)
  --> w : Cfg → ℝ;  S : List (Space → ℝ);  S1 : ∀ f ∈ S, Dec f
  --> S2 : ∀ (e : ℕ → Space → ℝ) (n : ℕ), (∀ f ∈ S, Spn e n f) → ∃ t, ∀ x ∈ U, w x = Tf e n t x
  --> g : Cfg → ℝ;  a : ℝ;  g1 : a ≤ δ / 4;  g2 : HI volume g a;  g3 : ∀ (x : Cfg), (v x - w x) ^ 2 ≤ g x
  obtain ⟨e,n,A,B⟩ := fam_list (S++(List.range 91).map fun b => D (e3 2) (ob b)) (by simp only [List.forall_mem_append,List.forall_mem_map]; /-> ⊢ (∀ x ∈ S, Dec x) ∧ ∀ j ∈ List.range 91, Dec (D (e3 2) (ob j)) -/ exact ⟨S1,fun b _ => (obG b).dd _⟩)
  --> e : ℕ → Space → ℝ;  n : ℕ;  A : Fam e n
  --> B : ∀ f ∈ S ++ List.map (fun b => D (e3 2) (ob b)) (List.range 91), Spn e n f
  simp only [List.forall_mem_append,List.forall_mem_map,List.mem_range] at B
  --> B : (∀ x ∈ S, Spn e n x) ∧ ∀ j < 91, Spn e n (D (e3 2) (ob j))
  obtain ⟨t,ht⟩ := S2 e n B.1
  --> t : Ix → ℝ;  ht : ∀ x ∈ U, w x = Tf e n t x
  have d := h.sub (.cpt v3 v1)
  --> d : Dec fun x => ↑u x - v x
  have := ((((hi (d.mul d).int).add g2).cmul 2).sub (A.o.best h t)).nn (HasU.ae.mono fun x hx => by rw [← ht x hx]; /-> x : Cfg;  hx : x ∈ U  ⊢ 0 ≤ 2 * ((↑u x - v x) * (↑u x - v x) + g x) - (↑u x - w x) ^ 2 -/ linarith [g3 x,sq_nonneg (u.1 x-2*v x+w x)])
  --> this : 0 ≤ 2 * ((∫ (x : Cfg), (↑u x - v x) * (↑u x - v x)) + a) - (ip ↑u ↑u - dot n (coe e ↑u) (coe e ↑u) + ∑ a ∈ Bx n, (t a - coe e (↑u) a) ^ 2)
  simp [sq] at v2
  --> v2 : ∫ (x : Cfg), (↑u x - v x) * (↑u x - v x) ≤ δ / 4
  exact ⟨e,n,A,B.2,by rw [dfc,bI_eq]; /-> ⊢ ip ↑u ↑u - dot n (coe e ↑u) (coe e ↑u) ≤ δ -/ linarith [show 0 ≤ ∑ a ∈ Bx n, (t a-coe e u.1 a)^2 by positivity]⟩
lemma hiH (u v : G1) : HI volume (fun x => kin u.1 v.1 x+(28-35/‖x‖)*(u.1 x*v.1 x)) (bH u v) :=
  (((hiB u.2 v.2).add (((gd u).d.ip (gd v).d).cmul 28)).add ((hiw (gd u).d (gd v).d).cmul (-35))).eq (fun x => by ring) rfl
theorem hlow {e n} (f : Fam e n) (u : G8) (i) (t) (ht : ∀ y, dot n y (coe e u.1) = dot n y t) : dot n t (o1 n Am i t) ≤ (∫ x, dh i u.1 u.1 x)+700*dfc e n u := by
  have O := f.o; have g := gd u
  --> O : ON e n;  g : Good ↑u
  let A (a b) := Am a b+700*dl a b
  have z (a b) (h : ¬a < 832 ∨ ¬b < 832) : Am a b = 0 := by simp only [Am,de_eq,dl,bb]; /-> ⊢ ((if a < 91 ∧ b < 91 then hl a b else 0) + (if a = b then 1 else 0) * if 91 ≤ a ∧ a < 832 then bo a else 0) = 0 -/ grind
  have q (c) : qf n Am c c = qf 832 Am c c := by
    rw [qf,shrink f.le fun a ha => by simp [z a _ (.inl ha)]]; /-> ⊢ ∑ a ∈ range 832, ∑ b ∈ range n, c a * Am a b * c b = qf 832 Am c c -/ exact sc fun a _ => shrink f.le fun b hb => by simp [z a b (.inr hb)]
  have P (c) : 0 ≤ qf n A c c := by
    have := psdq F.hpos c; simp only [A,qf_add,qf_mul,de_eq,qf_dl,q] at this ⊢
    --> this : 0 ≤ qf 832 Am c c + 700 * ∑ a ∈ range 832, c a * c a
    --> ⊢ 0 ≤ qf 832 Am c c + 700 * ∑ a ∈ range n, c a * c a
    linarith [sum_le_sum_of_subset_of_nonneg (range_mono f.le) fun a _ _ => mul_self_nonneg (c a)]
  have := ((((hi (dh_int g g i)).add ((hiI u u).cmul 700)).sub ((O.hi g.d (o1 n A i t)).add (O.hi g.d (o1 n (fun a b => A b a) i t)))).add (O.tt t (o1 n A i t))).slice i fun x hx => by
    --> x : Fin 8 → Space;  hx : x ∈ U
    --> ⊢ 0 ≤ ∫ (y : Space), dh i (↑u) (↑u) (update x i y) + 700 * (↑u (update x i y) * ↑u (update x i y)) - (↑u (update x i y) * Tf e n (o1 n A i t) (update x i y) + ↑u (update x i y) * Tf e n (o1 n (fun a b => A b a) i t) (update x i y)) + Tf e n t (update x i y) * Tf e n (o1 n A i t) (update x i y)
    let S (t : Ix → ℝ) (a) := ∑ z ∈ Z1 n i, t (update z i a)*∏ j ∈ univ.erase i, e (z j) (x j)
    have s1 (t y) : Tf e n t (update x i y) = ∑ a ∈ range n, S t a*e a y := by
      rw [Tf,dot,fib1 n i,sum_comm]; simp only [S,sum_mul,EP_upd]; refine sc fun _ _ => sc fun z _ => ?_
      --> x✝¹ : x✝² ∈ range n;  z : Ix;  x✝ : z ∈ Z1 n i
      --> ⊢ t (update z i x✝²) * (e x✝² (update x i y i) * ∏ j ∈ univ.erase i, e (z j) (update x i y j)) = (t (update z i x✝²) * ∏ j ∈ univ.erase i, e (z j) (x j)) * e x✝² y
      rw [prod_congr rfl fun j hj => by rw [update_of_ne (ne_of_mem_erase hj)],update_self]; /-> ⊢ t (update z i x✝²) * (e x✝² y * ∏ j ∈ univ.erase i, e (z j) (x j)) = … -/ ring
    have s2 (A) : S (o1 n A i t) = mv n A (S t) := by funext a; simp only [S,o1,mv,update_self,update_idem]; dist; rw [sum_comm]; /-> a : ℕ  ⊢ ∑ y ∈ range n, ∑ x_1 ∈ Z1 n i, A a y * t (update x_1 i y) * ∏ j ∈ univ.erase i, e (x_1 j) (x j) = ∑ x_1 ∈ range n, ∑ i_1 ∈ Z1 n i, A a x_1 * (t (update i_1 i x_1) * ∏ j ∈ univ.erase i, e (i_1 j) (x j)) -/ scr
    simp only [s1,s2]; generalize S t = T
    --> T : ℕ → ℝ
    --> ⊢ 0 ≤ ∫ (y : Space), … - (↑u (update x i y) * ∑ x ∈ range n, mv n A T x * e x y + ↑u (update x i y) * ∑ x ∈ range n, mv n (fun a b => A b a) T x * e x y) + (∑ a ∈ range n, T a * e a y) * ∑ x ∈ range n, mv n A T x * e x y
    let w : G1 := ⟨_,g.slice hx i⟩; have d := (gd w).d
    --> d : Dec ↑w
    have l := one_low w
    --> l : (qf 832 Am (fun a => ip (↑w) (ob a)) fun a => ip (↑w) (ob a)) ≤ (bH w) w
    obtain ⟨c,hc⟩ : ∃ c : ℕ → ℝ, ∀ a, ip w.1 (e a) = c a := ⟨_,fun _ => rfl⟩
    have c' (a) (ha : a < 832) : ip w.1 (ob a) = c a := by rw [← f.eq a ha,hc]
    rw [qf_congr (fun _ _ _ _ => rfl) c' c',← q] at l
    --> l : qf n Am c c ≤ (bH w) w
    have b := (((d.ip d).add (O.h2 c c)).sub ((O.h1 d c).cmul 2)).nn (.of_forall fun y => by linarith [sq_nonneg (w.1 y-∑ a ∈ range n, c a*e a y)])
    --> b : 0 ≤ ip ↑w ↑w + ∑ a ∈ range n, c a * c a - 2 * ∑ a ∈ range n, ip (↑w) (e a) * c a
    refine le_of_le_of_eq ?_ (((((hiH w w).add ((d.ip d).cmul 700)).sub ((O.h1 d (mv n A T)).add (O.h1 d (mv n (fun a b => A b a) T)))).add (O.h2 T (mv n A T))).on (fun y hy => by simp only [dh,kin,w,D_slice g hx i hy,e8,update_self]) rfl).2.symm
    --> ⊢ 0 ≤ (bH w) w + 700 * ip ↑w ↑w - (∑ a ∈ range n, ip (↑w) (e a) * mv n A T a + ∑ a ∈ range n, ip (↑w) (e a) * mv n (fun a b => A b a) T a) + ∑ a ∈ range n, T a * mv n A T a
    have p := P fun a => c a-T a
    --> p : 0 ≤ qf n A (fun a => c a - T a) fun a => c a - T a
    rw [show qf n A _ _ = qf n A c c-qf n A c T-qf n A T c+qf n A T T by unfold qf; dist; scr] at p
    --> p : 0 ≤ qf n A c c - qf n A c T - qf n A T c + qf n A T T
    have : qf n A c c = qf n Am c c+700*∑ a ∈ range n, c a*c a := by simp only [A,qf_add,qf_mul,qf_dl]
    simp only [hc,← qf_mv,← qf_tr] at b ⊢; /-> b : 0 ≤ ip ↑w ↑w + ∑ a ∈ range n, c a * c a - 2 * ∑ a ∈ range n, c a * c a  ⊢ 0 ≤ (bH w) w + 700 * ip ↑w ↑w - (qf n A c T + qf n A T c) + qf n A T T -/ linarith
  --> this : 0 ≤ (∫ (x : Cfg), dh i (↑u) (↑u) x) + 700 * (bI u) u - (dot n (o1 n A i t) (coe e ↑u) + dot n (o1 n (fun a b => A b a) i t) (coe e ↑u)) + dot n (o1 n A i t) t
  have k : dot n t (o1 n A i t) = dot n t (o1 n Am i t)+700*dot n t t := by
    simp only [o1_fib,A,qf_add,qf_mul,sum_add_distrib,← mul_sum]; /-> ⊢ ((∑ x ∈ Z1 n i, qf n Am (fun a => t (update x i a)) fun a => t (update x i a)) + 700 * ∑ i_1 ∈ Z1 n i, qf n dl (fun a => t (update i_1 i a)) fun a => t (update i_1 i a)) = (∑ x ∈ Z1 n i, qf n Am (fun a => t (update x i a)) fun a => t (update x i a)) + 700 * dot n t t -/ simp only [qf_dl,dot,fib1 n i]
  simp only [ht,dot_comm n (o1 _ _ _ _),← o1_adj] at this
  --> this : 0 ≤ … - (dot n t (o1 n A i t) + dot n t (o1 n A i t)) + dot n t (o1 n A i t)
  rw [dfc,ht,dot_comm n (coe _ _),ht]; /-> ⊢ dot n t (o1 n Am i t) ≤ (∫ (x : Cfg), dh i (↑u) (↑u) x) + 700 * ((bI u) u - dot n t t) -/ linarith
lemma XG_I (u : G8) (t) : bI u (XG t) = dot 91 t (coe ob u.1) := by rw [bI_eq,XG_fn]; /-> ⊢ ip (↑u) (Tf ob 91 t) = dot 91 t (coe ob ↑u) -/ exact ((obON 91).hi (gd u).d t).2
lemma XG_c (t) {a} (ha : a ∈ Bx 91) : coe ob (XG t).1 a = t a := by rw [XG_fn,(obON 91).coe _ ha]
lemma XG_II (s t) : bI (XG s) (XG t) = bl 91 (Wo 1) s t := by rw [XG_I]; /-> ⊢ dot 91 t (coe ob ↑(XG s)) = bl 91 (Wo 1) s t -/ exact sc fun a ha => by rw [XG_c _ ha,Op_I ha,mul_comm]
lemma XG_F (t) : bF (XG t) (XG t) = bl 91 (Wo 4) t t := by
  have O := obON 91
  --> O : ON ob 91
  have a (i) : ∫ x, dh i (XG t).1 (XG t).1 x = dot 91 t (o1 91 hu i t) := by
    have I (a b : Ix) := hi_one (fun l => ((O.d (a l)).mul (O.d (b l))).int) i (hiH (orb (a i)) (orb (b i))).1
    --> I : ∀ (a b : Ix), HI volume (fun x => (kin (↑(orb (a i))) (↑(orb (b i))) (x i) + (28 - 35 / ‖x i‖) * (↑(orb (a i)) (x i) * ↑(orb (b i)) (x i))) * ∏ j ∈ univ.erase i, ob (a j) (x j) * ob (b j) (x j)) ((∫ (y : Space), kin (↑(orb (a i))) (↑(orb (b i))) y + (28 - 35 / ‖y‖) * (↑(orb (a i)) y * ↑(orb (b i)) y)) * ∏ j ∈ univ.erase i, ∫ (y : Space), ob (a j) y * ob (b j) y)
    refine ((hi_dbl (n := 91) t t fun a _ b _ => I a b).on (fun x hx => ?_) (sc fun a ha => ?_)).2
    --> x : Cfg;  hx : x ∈ U
    --> ⊢ dh i (↑(XG t)) (↑(XG t)) x = ∑ a ∈ Bx 91, t a * ∑ b ∈ Bx 91, t b * ((kin (↑(orb (a i))) (↑(orb (b i))) (x i) + (28 - 35 / ‖x i‖) * (↑(orb (a i)) (x i) * ↑(orb (b i)) (x i))) * ∏ j ∈ univ.erase i, ob (a j) (x j) * ob (b j) (x j))
    · simp only [dh,XG_D _ _ hx,D_pr8 (fun _ => obG _) hx,pr_upd,Fin.sum_univ_three,kin]
      simp only [XG_fn,Tf,dot,EP,pr_sp _ i,sum_mul_sum,prod_mul_distrib,ob]; dist; scr
    --> a : Ix;  ha : a ∈ Bx 91
    --> ⊢ t a * o1 91 hu i t a = t a * (fun a => ∑ b ∈ Bx 91, t b * ((∫ (y : Space), kin (↑(orb (a i))) (↑(orb (b i))) y + (28 - 35 / ‖y‖) * (↑(orb (a i)) y * ↑(orb (b i)) y)) * ∏ j ∈ univ.erase i, ∫ (y : Space), ob (a j) y * ob (b j) y)) a
    · congr 1; symm; simp only [← mul_assoc]
      --> ⊢ ∑ x ∈ Bx 91, (t x * ∫ (y : Space), kin (↑(orb (a i))) (↑(orb (x i))) y + (28 - 35 / ‖y‖) * ↑(orb (a i)) y * ↑(orb (x i)) y) * ∏ j ∈ univ.erase i, ∫ (y : Space), ob (a j) y * ob (x j) y = o1 91 hu i t a
      rw [sc fun b hb => by rw [prod_congr rfl fun l _ => by rw [O.o _ (mB.1 ha l) _ (mB.1 hb l)]],dsum1 ha]
      --> ⊢ ∑ c ∈ range 91, t (update a i c) * ∫ (y : Space), kin (↑(orb (a i))) (↑(orb (update a i c i))) y + (28 - 35 / ‖y‖) * ↑(orb (a i)) y * ↑(orb (update a i c i)) y = o1 91 hu i t a
      refine sc fun c hc => ?_; rw [update_self,← hu_eq (by have := mB.1 ha i; omega) (by grind),← (hiH _ _).2,mul_comm]; /-> c : ℕ;  hc : c ∈ range 91  ⊢ (∫ (y : Space), kin (↑(orb (a i))) (↑(orb c)) y + (28 - 35 / ‖y‖) * ↑(orb (a i)) y * ↑(orb c) y) * t (update a i c) = (∫ (x : Space), (fun x => kin (↑(orb (a i))) (↑(orb c)) x + (28 - 35 / ‖x‖) * (↑(orb (a i)) x * ↑(orb c) x)) x) * t (update a i c) -/ simp only [mul_assoc]
  have b (i) (j) (h : j ∈ univ.erase i) : ∫ x, dV i j (XG t).1 (XG t).1 x = dot 91 t (o2 91 (Rr 0) i j t) := by rw [XG_fn]; /-> ⊢ ∫ (x : Cfg), dV i j (Tf ob 91 t) (Tf ob 91 t) x = dot 91 t (o2 91 (Rr 0) i j t) -/ exact (O.two (nee h) 0 t t).2
  rw [← (hiF _ _).2,(dn_hi (gd _) (gd _)).2,sc fun i _ => sc (b i),bl_congr (L := fun a b c d => 7*((R2 0 a b c d+R2 0 b a d c)/2)+one hu a b c d) (by simp [Wo,one,de_eq,mul_div_assoc]),bl_add,bl_mul,bl_sym,bl_one,dot_O1,← bl_congr (R2_eq 0),bl_eq]
  --> ⊢ (∑ i, ∫ (x : Cfg), dh i (↑(XG t)) (↑(XG t)) x) + 1 / 2 * ∑ x, ∑ x_1 ∈ univ.erase x, dot 91 t (o2 91 (Rr 0) x x_1 t) = 7 * ((∑ i, ∑ j ∈ univ.erase i, dot 91 t (o2 91 (Rr 0) i j t)) / 14) + ∑ i, dot 91 t (o1 91 hu i t)
  simp only [a]; /-> ⊢ ∑ x, dot 91 t (o1 91 hu x t) + … = 7 * ((∑ x, ∑ x_1 ∈ univ.erase x, dot 91 t (o2 91 (Rr 0) x x_1 t)) / 14) + ∑ x, dot 91 t (o1 91 hu x t) -/ ring
lemma XG_turn (q : Fin 3) (t) (x) (hx : x ∈ U) : turn q (q+1) (XG t).1 x = (XG (O1 91 (Ln q) t)).1 x := by
  rw [turn_eq,XG_D _ _ hx,XG_fn,Tf,dot_comm,O1_adj]; refine sc fun a ha => ?_; rw [D_pr (fun _ => obG _) hx]; congr 1; refine sc fun i _ => ?_
  --> a : Ix;  ha : a ∈ Bx 91;  i : Fin 8;  x✝ : i ∈ univ
  --> ⊢ pr (update (fun x => ob (a x)) i (D ((tv q (q + 1)) x i) (ob (a i)))) x = o1 91 (fun a b => Ln (↑q) b a) i (EP ob x) a
  simp only [o1,EP_upd,pr_upd,← mul_assoc,← sum_mul,← ob_turn q (mB.1 ha i) (hx i)]; /-> ⊢ D ((tv q (q + 1)) x i) (ob (a i)) (x i) * ∏ j ∈ univ.erase i, ob (a j) (x j) = ((x i).ofLp q * D (e3 (q + 1)) (ob (a i)) (x i) - (x i).ofLp (q + 1) * D (e3 q) (ob (a i)) (x i)) * ∏ j ∈ univ.erase i, ob (a j) (x j) -/ simp [tv_ap,D]
def Pn (e : ℕ → Space → ℝ) (a b : ℕ) := ip (e a) (D (e3 2) (ob b))
lemma Spn.eq {e n f} (O : ON e n) (h : Spn e n f) (x) (hx : x ∈ U) : f x = ∑ a ∈ range n, ip (e a) f*e a x := by
  obtain ⟨c,h⟩ := h; rw [h x hx]; refine sc fun a ha => ?_; rw [← O.c1 c (mem_range.1 ha)]; congr 1; /-> c : ℕ → ℝ;  h : ∀ x ∈ U, f x = ∑ a ∈ range n, c a * e a x;  a : ℕ;  ha : a ∈ range n  ⊢ (ip (e a) fun x => ∑ a ∈ range n, c a * e a x) = ip (e a) f -/ exact icongr fun x hx => by rw [h x hx]
lemma XG_P {e n t} (f : Fam e n) (S : ∀ b < 91, Spn e n (D (e3 2) (ob b))) (h : In t) (u : G8) :
    bP u (XG t) = dot n (O1 n (Pn e) t) (coe e u.1) := by
  refine (hiZ _ _).2.symm.trans ((f.o.hi (gd u).d _).on (fun x hx => ?_) rfl).2; congr 1
  --> x : Cfg;  hx : x ∈ U  ⊢ Dz (↑(XG t)) x = Tf e n (O1 n (Pn e) t) x
  rw [Dz,XG_D _ _ hx,Tf,dot_comm,O1_adj,h.dot (by have := f.le; omega)]; refine sc fun a ha => ?_; rw [D_pr (fun _ => obG _) hx]; congr 1; refine sc fun i _ => ?_
  --> a : Ix;  ha : a ∈ Bx 91;  i : Fin 8;  x✝ : i ∈ univ
  --> ⊢ pr (update (fun x => ob (a x)) i (D (e3 2) (ob (a i)))) x = o1 n (fun a b => Pn e b a) i (EP e x) a
  simp only [o1,EP_upd,pr_upd,← mul_assoc,← sum_mul,(S _ (mB.1 ha i)).eq f.o _ (hx i),Pn,fun i => f.eq (a i) (by have := mB.1 ha i; /-> x✝ : i✝ ∈ univ;  this : a i < 91  ⊢ a i < 832 -/ omega)]
lemma Pn_in {e n} (f : Fam e n) (a) (h : a < 91) (b) : Pn e a b = Pz a b := by rw [Pn,f.eq a (by omega),Pz_eq]
lemma Pn_O {e n t x} (f : Fam e n) (h : In t) (hx : x ∈ Bx 91) : O1 n (Pn e) t x = Op 91 (Wo 2) t x := by
  rw [Op_congr (L := one Pz) (by simp [Wo,one,de_eq]) _ hx,Op_one hx]; refine sc fun i _ => ?_
  --> i : Fin 8;  x✝ : i ∈ univ  ⊢ o1 n (Pn e) i t x = o1 91 Pz i t x
  simp only [o1,Pn_in f _ (mB.1 hx i)]; /-> ⊢ ∑ x_1 ∈ range n, Pz (x i) x_1 * t (update x i x_1) = ∑ x_1 ∈ range 91, Pz (x i) x_1 * t (update x i x_1) -/ exact shrink (by have := f.le; omega) fun a ha => by rw [h _ fun k => ha (by simpa using mB.1 k i),mul_zero]
lemma XG_PP {s t} (g : In s) (h : In t) : bP (XG s) (XG t) = bl 91 (Wo 2) s t := by
  obtain ⟨e,n,f,S,-⟩ := fam_ex 0 one_pos
  --> e : ℕ → Space → ℝ;  n : ℕ;  f : Fam e n;  S : ∀ b < 91, Spn e n (D (e3 2) (ob b))
  rw [XG_P f S h,XG_e f g,dot_comm,dot,sc fun a ha => by rw [f.o.coe _ ha]]
  --> ⊢ ∑ x ∈ Bx n, s x * O1 n (Pn e) t x = bl 91 (Wo 2) s t
  exact (g.dot (by have := f.le; omega) _).trans (sc fun x hx => by rw [Pn_O f h hx])

end PartG
section PartS
open Numerics hiding gd
lemma int_pm (s : Pm) (f : Cfg → ℝ) : ∫ x : Cfg, f (x ∘ s) = ∫ x, f x :=
  (volume_preserving_arrowCongr' s.symm (.refl Space) (.id _)).integral_comp' f
lemma int_g (g : Space ≃ₗᵢ[ℝ] Space) (f : Cfg → ℝ) : ∫ x : Cfg, f (g ∘ x) = ∫ x, f x :=
  MeasurePreserving.integral_comp' (f := MeasurableEquiv.piCongrRight fun _ : Fin 8 => g.toHomeomorph.toMeasurableEquiv) (volume_preserving_pi fun _ => g.measurePreserving) f
lemma EP_pm (e) (s : Pm) (x : Cfg) (a : Ix) : EP e (x ∘ s) (a ∘ s) = EP e x a := Equiv.prod_comp s fun i => e (a i) (x i)
lemma coe_pm (e u) (s : Pm) (a : Ix) : coe e u (a ∘ s) = ∫ x, u (x ∘ s)*EP e x a := (int_pm s fun x => u x*EP e x (a ∘ s)).symm.trans (by simp only [EP_pm])
lemma coe_anti {u} (h : Pauli 5 u) (e) : Anti (coe e u) := anti_of fun i j n s a => by
  --> ⊢ coe e u (a ∘ ⇑(Equiv.swap i j)) = -coe e u a
  simp only [coe_pm,h i j n (by simpa [spn] using s),neg_mul,integral_neg]; /-> ⊢ -∫ (a_1 : Fin 8 → Space), u a_1 * EP e a_1 a = -coe e u a -/ rfl
lemma coe_fk {u e n} (O : ON e n) (d : Dec u) (h : PureSpin 5 u) : Fk (coe e u) := fun j hj a => by
  --> ⊢ coe e u a = ∑ i with ↑i < 5, coe e u (a ∘ ⇑(Equiv.swap i j))
  refine ((HI.sum _ fun i _ => (?_ : HI volume (fun x => u (x ∘ Equiv.swap i j)*EP e x a) _)).eq (fun x => by rw [← sum_mul,← h j hj x]; rfl) rfl).2
  --> i : Fin 8;  x✝ : i ∈ {i | ↑i < 5}
  --> ⊢ HI volume (fun x => u (x ∘ ⇑(Equiv.swap i j)) * EP e x a) (coe e u (a ∘ ⇑(Equiv.swap i j)))
  exact ((d.ip (.pr fun l => O.d (a (Equiv.swap i j l)))).mp (volume_preserving_arrowCongr' (Equiv.swap i j).symm (.refl Space) (.id _))).eq (fun x => by rw [← EP_pm e (Equiv.swap i j)]; rfl) rfl
lemma Tf_pm (t) (s : Pm) (x : Cfg) : Tf ob 91 t (x ∘ s) = ∑ a ∈ Bx 91, t (a ∘ s)*EP ob x a := by rw [Tf,dot,← sum_pm 91 s]; /-> ⊢ ∑ x_1 ∈ Bx 91, t (x_1 ∘ ⇑s) * EP ob (x ∘ ⇑s) (x_1 ∘ ⇑s) = ∑ a ∈ Bx 91, t (a ∘ ⇑s) * EP ob x a -/ simp only [EP_pm]
/-- a cyclic permutation of the axes, with signs -/
def sg (z : Bool) (k : Fin 3) : ℝ := if z ∧ k ≠ 2 then -1 else 1
def gp (m : Fin 3) (z : Bool) : Space ≃ₗᵢ[ℝ] Space :=
  LinearIsometry.toLinearIsometryEquiv ⟨⟨⟨fun x => WithLp.toLp 2 fun k => sg z (k+m)*x (k+m),fun x y => by ext; simp [mul_add]⟩,fun c x => by ext; simp [mul_left_comm]⟩,fun x => by
    --> ⊢ ‖{ toFun := fun x => WithLp.toLp 2 fun k => sg z (k + m) * x.ofLp (k + m), map_add' := ⋯, map_smul' := ⋯ } x‖ = ‖x‖
    simp only [EuclideanSpace.norm_eq,Fin.sum_univ_three]; congr 1; fin_cases m <;> cases z <;> simp [sg] <;> ring⟩ rfl
@[simp] lemma gp_ap (m z x k) : gp m z x k = sg z (k+m)*x (k+m) := rfl
def Ev (u : Cfg → ℝ) := HasSign (gp 0 true) 1 u
variable [F : FF]
lemma EP_neg (x : Cfg) (a) : EP ob ((fun r => -r) ∘ x) a = (-1)^(∑ i, ol (a i))*EP ob x a := by
  simp only [EP,pr,comp_apply,ob_neg,prod_mul_distrib,prod_pow_eq_pow_sum]
lemma EP_rz (x : Cfg) {a} (h : a ∈ Bx 91) : EP ob (gp 0 true ∘ x) a = (-1)^(∑ i, py (a i))*EP ob x a := by
  simp only [EP,pr,← prod_pow_eq_pow_sum,← prod_mul_distrib]; /-> ⊢ ∏ x_1, ob (a x_1) ((⇑(gp 0 true) ∘ x) x_1) = ∏ x_1, (-1) ^ py (a x_1) * ob (a x_1) (x x_1) -/ exact prod_congr rfl fun i _ => ob_rz (mB.1 h i) (by simp [sg])
lemma coe_ch {s u a} (h : Al s u) (e : Ev u) (ha : a ∈ Bx 91) (n : coe ob u a ≠ 0) : Ch s a := by
  have k (g : Space ≃ₗᵢ[ℝ] Space) (p q : ℕ) (h : HasSign g ((-1)^p) u) (e : ∀ x : Cfg, EP ob (g ∘ x) a = (-1)^q*EP ob x a) : (p+q)%2 = 0 := by
    have := int_g g fun x => u x*EP ob x a
    --> this : ∫ (x : Cfg), u (⇑g ∘ x) * EP ob (⇑g ∘ x) a = ∫ (x : Cfg), u x * EP ob x a
    simp only [h _,e,mul_mul_mul_comm _ (u _),integral_const_mul,← pow_add] at this
    --> this : (-1) ^ (p + q) * ∫ (a_1 : Cfg), u a_1 * EP ob a_1 a = ∫ (x : Cfg), u x * EP ob x a
    exact Nat.even_iff.1 ((neg_one_pow_eq_one_iff_even (by norm_num)).1 ((mul_eq_right₀ n).1 this))
  have p := k (.neg ℝ) _ _ h.i (EP_neg · a); have q := k _ 0 _ (by rwa [pow_zero]) (EP_rz · ha)
  --> p : (1 - s + ∑ i, ol (a i)) % 2 = 0;  q : (0 + ∑ i, py (a i)) % 2 = 0
  constructor <;> omega
lemma XG_T2 (t) (x) (hx : x ∈ U) : T2 (XG t).1 x = Tf ob 91 (LT2 t) x := by
  simp only [T2,turn_congr (XG_turn _ t) hx,XG_turn _ _ x hx]; simp only [XG_fn,Tf,dot,LT2,sum_mul]; /-> ⊢ ∑ x_1, ∑ x_2 ∈ Bx 91, O1 91 (Ln ↑x_1) (O1 91 (Ln ↑x_1) t) x_2 * EP ob x x_2 = ∑ x_1 ∈ Bx 91, ∑ i, O1 91 (Ln ↑i) (O1 91 (Ln ↑i) t) x_1 * EP ob x x_1 -/ exact sum_comm
lemma XG_al {k} (hk : k < 7) : Al (sd k) (XG (XT 1 k)).1 ∧ Ev (XG (XT 1 k)).1 := by
  refine ⟨⟨fun i j n s x => ?_,fun j hj x => ?_,fun x hx => ?_,fun x => ?_⟩,fun x => ?_⟩
  --> i j : Fin 8;  n : i ≠ j;  s : ↑i < 5 ↔ ↑j < 5;  x : Fin 8 → Space
  --> ⊢ ↑(XG (XT 1 k)) (x ∘ ⇑(Equiv.swap i j)) = -↑(XG (XT 1 k)) x
  · simp only [XG_fn,Tf_pm,(XT_anti 1 k).sw n (by simpa [spn] using s)]; /-> ⊢ ∑ x_1 ∈ Bx 91, -XT 1 k x_1 * EP ob x x_1 = -Tf ob 91 (XT 1 k) x -/ simp [Tf,dot]
  --> j : Fin 8;  hj : 5 ≤ ↑j;  x : Fin 8 → Space
  --> ⊢ ↑(XG (XT 1 k)) x = ∑ i with ↑i < 5, ↑(XG (XT 1 k)) (x ∘ ⇑(Equiv.swap i j))
  · simp only [XG_fn,Tf_pm]; rw [sum_comm]; simp only [← sum_mul,← XT_fk hk j hj]; /-> ⊢ Tf ob 91 (XT 1 k) x = ∑ x_1 ∈ Bx 91, XT 1 k x_1 * EP ob x x_1 -/ rfl
  --> x : Cfg;  hx : x ∈ U  ⊢ T2 (↑(XG (XT 1 k))) x = -(↑(sd k) * (↑(sd k) + 1)) * ↑(XG (XT 1 k)) x
  · rw [XG_T2 _ _ hx,XG_fn,Tf,Tf,dot,dot,mul_sum]; /-> ⊢ ∑ x_1 ∈ Bx 91, LT2 (XT 1 k) x_1 * EP ob x x_1 = ∑ i ∈ Bx 91, -(↑(sd k) * (↑(sd k) + 1)) * (XT 1 k i * EP ob x i) -/ exact sc fun a ha => by rw [XT_L hk ha]; /-> a : Ix;  ha : a ∈ Bx 91  ⊢ -(↑(sd k) * (↑(sd k) + 1)) * XT 1 k a * EP ob x a = -(↑(sd k) * (↑(sd k) + 1)) * (XT 1 k a * EP ob x a) -/ ring
  --> x : Fin 8 → Space  ⊢ ↑(XG (XT 1 k)) ((fun r => -r) ∘ x) = (-1) ^ (1 - sd k) * ↑(XG (XT 1 k)) x
  all_goals simp only [XG_fn,Tf,dot,mul_sum]; refine sc fun a ha => ?_; by_cases z : XT 1 k a = 0; simp [z]
  --> a : Ix;  ha : a ∈ Bx 91;  z : ¬XT 1 k a = 0
  --> ⊢ XT 1 k a * EP ob ((fun r => -r) ∘ x) a = (-1) ^ (1 - sd k) * (XT 1 k a * EP ob x a)
  · rw [EP_neg,neg_one_pow_eq_pow_mod_two,(XT_ch hk z).1]; /-> ⊢ XT 1 k a * ((-1) ^ (1 - sd k) * EP ob x a) = (-1) ^ (1 - sd k) * (XT 1 k a * EP ob x a) -/ ring
  --> a : Ix;  ha : a ∈ Bx 91;  z : ¬XT 1 k a = 0
  --> ⊢ XT 1 k a * EP ob (⇑(gp 0 true) ∘ x) a = 1 * (XT 1 k a * EP ob x a)
  · rw [EP_rz _ ha,neg_one_pow_eq_pow_mod_two,(XT_ch hk z).2]; /-> ⊢ XT 1 k a * ((-1) ^ 0 * EP ob x a) = 1 * (XT 1 k a * EP ob x a) -/ ring
def Tn (u : G8) := ∀ q : Fin 3, ∃ v w : G8, ∀ x ∈ U, turn q (q+1) u.1 x = v.1 x ∧ turn q (q+1) v.1 x = w.1 x
lemma L_orth {u} (T : Tn u) (h : Al 0 u.1) (t) : dot 91 (LT2 t) (coe ob u.1) = 0 := by
  choose v w H using T
  --> v w : Fin 3 → ↥G8
  --> H : ∀ (q : Fin 3), ∀ x ∈ U, turn q (q + 1) (↑u) x = ↑(v q) x ∧ turn q (q + 1) (↑(v q)) x = ↑(w q) x
  have k (q : Fin 3) (u v : G8) (e : ∀ x ∈ U, turn q (q+1) u.1 x = v.1 x) (t) : bI u (XG (O1 91 (Ln q) t)) = -bI v (XG t) :=
    eq_neg_of_add_eq_zero_right (((hiI _ _).add (hiI _ _)).2.symm.trans ((turn_ibp ((gd u).mul (gd (XG t))) (a := q) (b := q+1) (by simp)).on (fun x hx => by rw [turn_mul (gd u).s (gd _).s hx,e x hx,XG_turn _ _ _ hx]) rfl).2)
  trans ∑ q, bI (w q) (XG t)
  --> ⊢ dot 91 (LT2 t) (coe ob ↑u) = ∑ q, (bI (w q)) (XG t)
  · simp only [dot,LT2,sum_mul]; rw [sum_comm]; refine sc fun q _ => (XG_I _ _).symm.trans ?_
    --> q : Fin 3;  x✝ : q ∈ univ  ⊢ (bI u) (XG (O1 91 (Ln ↑q) (O1 91 (Ln ↑q) t))) = (bI (w q)) (XG t)
    rw [k q _ _ fun x hx => (H q x hx).1,k q _ _ fun x hx => (H q x hx).2,neg_neg]
  --> ⊢ ∑ q, (bI (w q)) (XG t) = 0
  refine ((HI.sum _ fun q _ => hiI _ _).on (v := fun _ => 0) (fun x hx => ?_) rfl).2.symm.trans (by simp)
  --> x : Cfg;  hx : x ∈ U  ⊢ 0 = ∑ i, ↑(w i) x * ↑(XG t) x
  have := h.l x hx
  --> this : T2 (↑u) x = -(↑0 * (↑0 + 1)) * ↑u x
  simp only [T2,fun q => turn_congr (fun x hx => (H q x hx).1) hx,fun q => (H q x hx).2] at this
  --> this : ∑ x_1, ↑(w x_1) x = -(↑0 * (↑0 + 1)) * ↑u x
  simp [← sum_mul,this]
lemma coe_add {e n} (O : ON e n) (u v : G8) (a) : coe e (u+v).1 a = coe e u.1 a+coe e v.1 a :=
  ((((gd u).d.ip (.pr fun _ => O.d _)).add ((gd v).d.ip (.pr fun _ => O.d _))).eq (fun x => add_mul ..) rfl).2
theorem flow {e n X} (f : Fam e n) (hX : In X) (w : G8) :
    bl 91 (Wo 0) X X+2*bl 91 (Wo 0) (coe e w.1) X+∑ x ∈ Bx n, Df x*coe e w.1 x^2 ≤ bF (XG X+w) (XG X+w)+5600*dfc e n w := by
  have c (a) (ha : a ∈ Bx n) : coe e (XG X+w).1 a = (X+coe e w.1) a := by rw [coe_add f.o,XG_e f hX,f.o.coe _ ha]; /-> ⊢ X a + coe e (↑w) a = (X + coe e ↑w) a -/ rfl
  have ht (y) : dot n y (coe e (XG X+w).1) = dot n y (X+coe e w.1) := sc fun a ha => by rw [c a ha]
  have d : dfc e n (XG X+w) = dfc e n w := by
    have a : bI w (XG X) = _ := (congrArg (ip w.1) (XG_e f hX)).trans (f.o.hi (gd w).d X).2
    --> a : (bI w) (XG X) = dot n X (coe e ↑w)
    have b : bI (XG X) (XG X) = _ := (congrArg (fun u => ip u u) (XG_e f hX)).trans (f.o.tt X X).2
    --> b : (bI (XG X)) (XG X) = dot n X X
    rw [dfc,dfc,ht,dot_comm,ht]; simp only [map_add,LinearMap.add_apply,bI_s (XG X) w,a,b,dot,Pi.add_apply,add_mul,mul_add,sum_add_distrib,mul_comm (coe _ _ _) (X _)]; /-> ⊢ ∑ x ∈ Bx n, X x * X x + ∑ x ∈ Bx n, X x * coe e (↑w) x + (∑ x ∈ Bx n, X x * coe e (↑w) x + (bI w) w) - (∑ x ∈ Bx n, X x * X x + ∑ x ∈ Bx n, X x * coe e (↑w) x + (∑ x ∈ Bx n, X x * coe e (↑w) x + ∑ x ∈ Bx n, coe e (↑w) x * coe e (↑w) x)) = (bI w) w - ∑ x ∈ Bx n, coe e (↑w) x * coe e (↑w) x -/ ring
  rw [← d]; generalize XG X+w = u at ht
  --> u : ↥G8;  ht : ∀ (y : Ix → ℝ), dot n y (coe e ↑u) = dot n y (X + coe e ↑w)
  --> ⊢ … ≤ (bF u) u + 5600 * dfc e n u
  have a := tlow f.le (R := fun a b c d => C2 1 (fun x => e a x*e c x) fun x => e b x*e d x) (by intro a ha b hb c hc d hd; simp only [Rr,f.eq,ha,hb,hc,hd]) hX (coe e w.1) _ fun i j ij y => (by rw [← ht]; exact f.o.vlow (gd u).d ij y : _ ≤ ∫ x, dV i j u.1 u.1 x)
  --> a : bl 91 (Wo 0) X X + 2 * bl 91 (Wo 0) (coe e ↑w) X + ∑ x ∈ Bx n, Df x * coe e (↑w) x ^ 2 ≤ ∑ i, dot n (X + coe e ↑w) (o1 n Am i (X + coe e ↑w)) + 1 / 2 * ∑ i, ∑ j ∈ univ.erase i, ∫ (x : Cfg), dV i j (↑u) (↑u) x
  have b := sum_le_sum (s := univ) fun i _ => hlow f u i _ ht
  --> b : ∑ i, dot n (X + coe e ↑w) (o1 n Am i (X + coe e ↑w)) ≤ ∑ i, ((∫ (x : Cfg), dh i (↑u) (↑u) x) + 700 * dfc e n u)
  rw [← (hiF u u).2,(dn_hi (gd u) (gd u)).2]; simp [sum_add_distrib] at b; /-> b : … ≤ (∑ x, ∫ (x_1 : Cfg), dh x (↑u) (↑u) x_1) + 8 * (700 * dfc e n u)  ⊢ … ≤ ((∑ i, ∫ (x : Cfg), dh i (↑u) (↑u) x) + 1 / 2 * ∑ i, ∑ j ∈ univ.erase i, ∫ (x : Cfg), dV i j (↑u) (↑u) x) + 5600 * dfc e n u -/ linarith
lemma dfc_nn {e n} (f : Fam e n) (u) : 0 ≤ dfc e n u := sub_nonneg.2 (f.o.bes (gd u).d)
theorem floor (h0 : E0 ≤ 0) (u : G8) (p : Pauli 5 u.1) : E0*bI u u ≤ bF u u := le_of_forall_pos_le_add fun ε he => by
  --> ⊢ E0 * (bI u) u ≤ (bF u) u + ε
  obtain ⟨e,n,f,-,d⟩ := fam_ex u (δ := ε/5600) (by positivity)
  --> e : ℕ → Space → ℝ;  n : ℕ;  f : Fam e n;  d : dfc e n u ≤ ε / 5600
  have a := flow (X := 0) f (fun _ _ => rfl) u
  --> a : bl 91 (Wo 0) 0 0 + 2 * bl 91 (Wo 0) (coe e ↑u) 0 + ∑ x ∈ Bx n, Df x * coe e (↑u) x ^ 2 ≤ (bF (XG 0 + u)) (XG 0 + u) + 5600 * dfc e n u
  have z (v) : bl 91 (Wo 0) v 0 = 0 := by rw [bl_tr]; /-> ⊢ bl 91 (tp (Wo 0)) 0 v = 0 -/ simp [bl,dot]
  have b : E0*dot n (coe e u.1) (coe e u.1) ≤ ∑ x ∈ Bx n, Df x*coe e u.1 x^2 := by
    rw [dot,mul_sum]; refine sum_le_sum fun x _ => ?_
    --> x : Ix;  x✝ : x ∈ Bx n  ⊢ E0 * (coe e (↑u) x * coe e (↑u) x) ≤ Df x * coe e (↑u) x ^ 2
    by_cases i : Inj x
    --> i : Inj x
    · rw [← sq]; gcongr; /-> ⊢ E0 ≤ Df x -/ exact (low_x i).1
    --> i : ¬Inj x
    · simp [(coe_anti p e).zero i]
  simp only [z,map_zero,zero_add] at a
  --> a : 2 * 0 + ∑ x ∈ Bx n, Df x * coe e (↑u) x ^ 2 ≤ (bF u) u + 5600 * dfc e n u
  linarith [mul_le_mul_of_nonpos_left (f.o.bes (gd u).d) h0,congrArg (E0*·) (bI_eq u u)]
def XV (c : ℕ → ℝ) : Ix → ℝ := ∑ k ∈ range 8, c k•XT 1 k
def XX (c : ℕ → ℝ) := XG (XV c)
omit F in lemma XV_ap (c x) : XV c x = ∑ k ∈ range 8, c k*XT 1 k x := by simp [XV]
lemma XV_in (c) : In (XV c) := fun x hx => by rw [XV_ap]; /-> ⊢ ∑ k ∈ range 8, c k * XT 1 k x = 0 -/ exact sum_eq_zero fun k hk => by rw [XT_in (mem_range.1 hk) 1 x hx,mul_zero]
lemma bl_XV (K v c) : bl 91 K v (XV c) = ∑ k ∈ range 8, c k*bl 91 K v (XT 1 k) := by simp only [bl_tr 91 K]; simp only [bl,dot,XV_ap]; dist; rw [sum_comm]; /-> ⊢ ∑ y ∈ range 8, ∑ x ∈ Bx 91, c y * XT 1 y x * Op 91 (tp K) v x = ∑ x ∈ range 8, ∑ i ∈ Bx 91, c x * (XT 1 x i * Op 91 (tp K) v i) -/ scr
lemma ex_qf {o} (ho : o ≠ 3) (c d) : bl 91 (Wo o) (XV c) (XV d) = qf 8 (ex o) c d := by
  rw [bl_tr,bl_XV]; simp only [← bl_tr,bl_XV,mul_sum]; /-> ⊢ ∑ x ∈ range 8, ∑ i ∈ range 8, c x * (d i * bl 91 (Wo o) (XT 1 x) (XT 1 i)) = qf 8 (ex o) c d -/ exact sc fun k hk => sc fun l hl => by rw [ex_eq ho (mem_range.1 hk) (mem_range.1 hl)]; /-> k : ℕ;  hk : k ∈ range 8;  l : ℕ;  hl : l ∈ range 8  ⊢ c k * (d l * bl 91 (Wo o) (XT 1 k) (XT 1 l)) = c k * bl 91 (Wo o) (XT 1 k) (XT 1 l) * d l -/ ring
lemma XX_I (c) : bI (XX c) (XX c) = qf 8 (ex 1) c c := (XG_II _ _).trans (ex_qf (by simp) _ _)
lemma XX_F (c) : bF (XX c) (XX c) = qf 8 (ex 4) c c := (XG_F _).trans (ex_qf (by simp) _ _)
lemma XX_al {s} {c : ℕ → ℝ} (h : ∀ k, (k < 7 ∧ sd k = s) ∨ c k = 0) : XX c ∈ AS8 s ∧ Ev (XX c).1 := by
  simp only [XX,XV,map_sum,map_smul]
  --> ⊢ ∑ x ∈ range 8, c x • XG (XT 1 x) ∈ AS8 s ∧ Ev ↑(∑ x ∈ range 8, c x • XG (XT 1 x))
  refine ⟨Submodule.sum_mem _ fun k _ => ?_,fun x => ?_⟩
  --> k : ℕ;  x✝ : k ∈ range 8  ⊢ c k • XG (XT 1 k) ∈ AS8 s
  · rcases h k with ⟨a,rfl⟩|z; exact Submodule.smul_mem _ _ (XG_al a).1; /-> z : c k = 0 -/ simp [z]
  --> x : Fin 8 → Space
  --> ⊢ ↑(∑ x ∈ range 8, c x • XG (XT 1 x)) (⇑(gp 0 true) ∘ x) = 1 * ↑(∑ x ∈ range 8, c x • XG (XT 1 x)) x
  · simp; refine sc fun k _ => ?_; rcases h k with ⟨a,-⟩|z; rw [(XG_al a).2 x,one_mul]; /-> k : ℕ;  x✝ : k ∈ range 8;  z : c k = 0  ⊢ c k * ↑(XG (XT 1 k)) (⇑(gp 0 true) ∘ x) = c k * ↑(XG (XT 1 k)) x -/ simp [z]
def cc0 (s : ℕ) (u : G8) (k : ℕ) := if k < 5 ∧ sd k = s then coe ob u.1 (tx (pv k))/XT 1 k (tx (pv k)) else 0
lemma cc_al (s u) : XX (cc0 s u) ∈ AS8 s ∧ Ev (XX (cc0 s u)).1 := XX_al fun k => by unfold cc0; /-> ⊢ k < 7 ∧ sd k = s ∨ (if k < 5 ∧ sd k = s then coe ob (↑u) (tx (pv k)) / XT 1 k (tx (pv k)) else 0) = 0 -/ grind
theorem side0 {s e n} {u w : G8} (hs : s < 2) (f : Fam e n) (c : Cp u) (h : Al s u.1) (v : Ev u.1) (hw : u = XX (cc0 s u)+w) :
    (∀ x, Df x < Th s → coe e w.1 x = 0) ∧ (s = 0 → ∀ t, bl 91 (Wo 3) (coe e w.1) t = 0) := by
  have w' := eq_sub_of_add_eq' hw.symm
  --> w' : w = u - XX (cc0 s u)
  have a : Al s w.1 := by rw [w']; /-> ⊢ Al s ↑(u - XX (cc0 s u)) -/ exact (AS8 s).sub_mem h (cc_al s u).1
  have C (x) (hx : x ∈ Bx 91) : coe e w.1 x = coe ob u.1 x-coe ob (XX (cc0 s u)).1 x := by rw [coe_e f _ hx,eq_sub_iff_add_eq',← coe_add (obON 91),← hw]
  have L (z : s = 0) (t) : bl 91 (Wo 3) (coe e w.1) t = 0 := by
    subst z
    --> hs : 0 < 2;  h : Al 0 ↑u;  hw : u = XX (cc0 0 u) + w;  w' : w = u - XX (cc0 0 u);  a : Al 0 ↑w
    --> C : ∀ x ∈ Bx 91, coe e (↑w) x = coe ob (↑u) x - coe ob (↑(XX (cc0 0 u))) x
    have p := L_orth (fun q => have a := turn_cpt c.1 c.2 q (q+1); have b := turn_cpt a.1 a.2 q (q+1); ⟨⟨_,Good.cpt a.1 a.2⟩,⟨_,Good.cpt b.1 b.2⟩,fun _ _ => ⟨rfl,rfl⟩⟩) h t
    --> p : dot 91 (LT2 t) (coe ob ↑u) = 0
    have q := L_orth (u := XX (cc0 0 u)) (fun q => ⟨_,_,fun x hx => ⟨XG_turn q _ x hx,XG_turn q _ x hx⟩⟩) (cc_al 0 u).1 t
    --> q : dot 91 (LT2 t) (coe ob ↑(XX (cc0 0 u))) = 0
    refine Eq.trans ?_ (sub_eq_zero.2 (p.trans q.symm)); simp only [bl,dot]; dist; /-> ⊢ ∑ x ∈ Bx 91, coe e (↑w) x * Op 91 (Wo 3) t x = ∑ x ∈ Bx 91, (LT2 t x * coe ob (↑u) x - LT2 t x * coe ob (↑(XX (cc0 0 u))) x) -/ exact sc fun x hx => by rw [C x hx,LT3 hx]; /-> x : Ix;  hx : x ∈ Bx 91  ⊢ (coe ob (↑u) x - coe ob (↑(XX (cc0 0 u))) x) * LT2 t x = LT2 t x * coe ob (↑u) x - … -/ ring
  refine ⟨low_zero hs (coe_anti a.p e) (fun x hx n => coe_ch a (fun x => by simp [w',v x,(cc_al s u).2 x]) hx (by rwa [← coe_e f _ hx])) (fun l hl sl => ?_) (coe_fk f.o (gd w).d a.f) fun z => sq0 ((bl_tr ..).symm.trans (L z _)).le,L⟩
  --> l : ℕ;  hl : l < 5;  sl : sd l = s  ⊢ coe e (↑w) (tx (pv l)) = 0
  have P (k) (hk : k < 5) (e : sd k = sd l) : if k = l then 0 < |XT 1 k (tx (pv l))| else XT 1 k (tx (pv l)) = 0 := by
    rw [← ap_I (by omega) (pvB hl)]; /-> ⊢ if k = l then 0 < |w8 (ap 1 1 k) (tx (pv l))| else w8 (ap 1 1 k) (tx (pv l)) = 0 -/ exact (F.piv.2 k hk l hl).resolve_left (not_not.2 e)
  rw [C _ (pvB hl),XX,XG_c _ (pvB hl),XV_ap,sum_eq_single_of_mem l (mem_range.2 (by omega)),cc0,if_pos ⟨hl,sl⟩,div_mul_cancel₀ _ (by simpa using P l hl rfl),sub_self]
  --> ⊢ ∀ b ∈ range 8, b ≠ l → cc0 s u b * XT 1 b (tx (pv l)) = 0
  intro k _ n; rw [cc0]; split_ifs with e; swap; /-> f : Fam e✝ n✝;  C : ∀ x ∈ Bx 91, coe e✝ (↑w) x = coe ob (↑u) x - coe ob (↑(XX (cc0 s u))) x;  L : s = 0 → ∀ (t : Ix → ℝ), bl 91 (Wo 3) (coe e✝ ↑w) t = 0;  k : ℕ;  a✝ : k ∈ range 8;  n : k ≠ l;  e : ¬(k < 5 ∧ sd k = s)  ⊢ 0 * XT 1 k (tx (pv l)) = 0 -/ simp
  --> f : Fam e✝ n✝;  C : ∀ x ∈ Bx 91, coe e✝ (↑w) x = coe ob (↑u) x - coe ob (↑(XX (cc0 s u))) x
  --> L : s = 0 → ∀ (t : Ix → ℝ), bl 91 (Wo 3) (coe e✝ ↑w) t = 0;  k : ℕ;  a✝ : k ∈ range 8;  n : k ≠ l
  --> e : k < 5 ∧ sd k = s  ⊢ coe ob (↑u) (tx (pv k)) / XT 1 k (tx (pv k)) * XT 1 k (tx (pv l)) = 0
  have := P k e.1 (by omega); rw [if_neg n] at this; /-> this : XT 1 k (tx (pv l)) = 0 -/ simp [this]
theorem resid {s e n} (hs : s < 2) (f : Fam e n) (S : ∀ b < 91, Spn e n (D (e3 2) (ob b))) (g : Er s < Th s) (w : G8) (z : ∀ x, Df x < Th s → coe e w.1 x = 0) {m : ℝ} (hm : 0 < m)
    (α p : ℕ → ℝ) (A : ∀ f < 32, 0 < cost s f ∨ α f = 0) :
    2*∑ f ∈ range 32, α f*bl 91 (Wo (f/8)) (coe e w.1) (XT 1 (f%8))+(bP w (XX p)-bl 91 (Wo 2) (coe e w.1) (XV p)) ≤ 1/m*(qf 32 (Gm s) α α+1/4*qf 8 (tw s) p p)+m*∑ x ∈ Bx n, (Df x-Er s)*coe e w.1 x^2 := by
  have n9 : 91 ≤ n := by have := f.le; /-> this : 832 ≤ n -/ omega
  rw [XX,XG_P f S (XV_in p)]; generalize coe e w.1 = v at *
  --> v : Ix → ℝ;  z : ∀ (x : Ix), Df x < Th s → v x = 0
  --> ⊢ 2 * ∑ f ∈ range 32, α f * bl 91 (Wo (f / 8)) v (XT 1 (f % 8)) + (dot n (O1 n (Pn e) (XV p)) v - bl 91 (Wo 2) v (XV p)) ≤ … + m * ∑ x ∈ Bx n, (Df x - Er s) * v x ^ 2
  have Y (x) (r : ℝ) : 2*(v x*r) ≤ 1/m*(Wt s x*r^2)+m*((Df x-Er s)*v x^2) := by
    rw [Wt,if_neg hs.ne]; split_ifs with l; /-> l : Df x < Th s  ⊢ 2 * (v x * r) ≤ 1 / m * (0 * r ^ 2) + m * ((Df x - Er s) * v x ^ 2) -/ simp [z x l]
    --> l : ¬Df x < Th s
    --> ⊢ 2 * (v x * r) ≤ 1 / m * (1 / (Df x - Er s) * r ^ 2) + m * ((Df x - Er s) * v x ^ 2)
    have : 0 < Df x-Er s := by linarith
    generalize Df x-Er s = d at *; field_simp; /-> d : ℝ;  this : 0 < d  ⊢ 2 * v x * r * m * d ≤ r ^ 2 + v x ^ 2 * m ^ 2 * d ^ 2 -/ nlinarith [sq_nonneg (r-m*d*v x)]
  have a := sum_le_sum (s := Bx 91) fun x _ => Y x (∑ f ∈ range 32, α f*RS (f/8) (f%8) x)
  --> a : ∑ i ∈ Bx 91, 2 * (v i * ∑ f ∈ range 32, α f * RS (f / 8) (f % 8) i) ≤ ∑ i ∈ Bx 91, (1 / m * (Wt s i * (∑ f ∈ range 32, α f * RS (f / 8) (f % 8) i) ^ 2) + m * ((Df i - Er s) * v i ^ 2))
  have b := sum_le_sum (s := Bx n \ Bx 91) fun x _ => Y x (O1 n (Pn e) (XV p) x/2)
  --> b : ∑ i ∈ Bx n \ Bx 91, 2 * (v i * (O1 n (Pn e) (XV p) i / 2)) ≤ ∑ i ∈ Bx n \ Bx 91, (1 / m * (Wt s i * (O1 n (Pn e) (XV p) i / 2) ^ 2) + m * ((Df i - Er s) * v i ^ 2))
  have c := ptail n9 g (Pn_in f) (fun b hb c hc => by
    --> b : ℕ;  hb : b < 91;  c : ℕ;  hc : c < 91  ⊢ ∑ a ∈ range n, Pn e a b * Pn e a c = Gz b c
    rw [← Gz_eq]; exact ((f.o.h2 _ _).on (fun x hx => by rw [(S b hb).eq f.o x hx,(S c hc).eq f.o x hx]; rfl) rfl).2.symm) (XV_in p)
  --> c : ∑ x ∈ Bx n \ Bx 91, Wt s x * O1 n (Pn e) (XV p) x ^ 2 ≤ ∑ x ∈ Bx 91, XV p x * (Om s x * XV p x)
  have e1 : ∑ x ∈ Bx 91, XV p x*(Om s x*XV p x) = qf 8 (tw s) p p := by
    rw [qf_congr (fun k hk l hl => tw_eq hk hl s) (fun _ _ => rfl) fun _ _ => rfl]; simp only [qf,XV_ap,sum_mul]; dist; rw [sum3]; /-> ⊢ ∑ b ∈ range 8, ∑ c ∈ range 8, ∑ a ∈ Bx 91, p b * XT 1 b a * (Om s a * (p c * XT 1 c a)) = ∑ x ∈ range 8, ∑ x_1 ∈ range 8, ∑ i ∈ Bx 91, p x * (XT 1 x i * (Om s i * XT 1 x_1 i)) * p x_1 -/ scr
  have e2 : ∑ x ∈ Bx 91, Wt s x*(∑ f ∈ range 32, α f*RS (f/8) (f%8) x)^2 = qf 32 (Gm s) α α := by
    simp only [sq,sum_mul]; dist; rw [sum3]; refine sc fun i hi => sc fun j hj => ?_
    --> i : ℕ;  hi : i ∈ range 32;  j : ℕ;  hj : j ∈ range 32
    --> ⊢ ∑ a ∈ Bx 91, Wt s a * (α i * RS (i / 8) (i % 8) a * (α j * RS (j / 8) (j % 8) a)) = α i * Gm s i j * α j
    rcases A i (mem_range.1 hi) with a|a; rcases A j (mem_range.1 hj) with b|b
    --> a : 0 < cost s i;  b : 0 < cost s j
    · rw [Gm_eq a b]; dist; /-> ⊢ … = ∑ i_1 ∈ Bx 91, α i * (Wt s i_1 * RS (j / 8) (j % 8) i_1 * RS (i / 8) (i % 8) i_1) * α j -/ scr
    --> a : 0 < cost s i;  b : α j = 0
    · simp [b]
    --> a : α i = 0
    · simp [a]
  have e3 : ∑ x ∈ Bx 91, v x*∑ f ∈ range 32, α f*RS (f/8) (f%8) x = ∑ f ∈ range 32, α f*bl 91 (Wo (f/8)) v (XT 1 (f%8)) := by simp only [bl,dot,RS]; dist; rw [sum_comm]; /-> ⊢ ∑ y ∈ range 32, ∑ x ∈ Bx 91, v x * (α y * Op 91 (Wo (y / 8)) (XT 1 (y % 8)) x) = ∑ x ∈ range 32, ∑ i ∈ Bx 91, α x * (v i * Op 91 (Wo (x / 8)) (XT 1 (x % 8)) i) -/ scr
  have e4 : ∑ x ∈ Bx 91, v x*O1 n (Pn e) (XV p) x = bl 91 (Wo 2) v (XV p) := sc fun x hx => by rw [Pn_O f (XV_in p) hx]
  simp only [sum_add_distrib,← mul_sum,e2,e3] at a
  --> a : 2 * ∑ f ∈ range 32, α f * bl 91 (Wo (f / 8)) v (XT 1 (f % 8)) ≤ 1 / m * qf 32 (Gm s) α α + m * ∑ i ∈ Bx 91, (Df i - Er s) * v i ^ 2
  simp only [sum_add_distrib,← mul_sum] at b; simp only [div_pow,← mul_div_assoc,← sum_div] at b
  --> b : (2 * ∑ i ∈ Bx n \ Bx 91, v i * O1 n (Pn e) (XV p) i) / 2 ≤ (1 / m * ∑ i ∈ Bx n \ Bx 91, Wt s i * O1 n (Pn e) (XV p) i ^ 2) / 2 ^ 2 + m * ∑ i ∈ Bx n \ Bx 91, (Df i - Er s) * v i ^ 2
  rw [e1] at c; rw [dot_comm,dot,← sum_sdiff (Bx_mono n9),← sum_sdiff (Bx_mono n9),e4]
  --> c : ∑ x ∈ Bx n \ Bx 91, Wt s x * O1 n (Pn e) (XV p) x ^ 2 ≤ qf 8 (tw s) p p
  --> ⊢ … + (∑ x ∈ Bx n \ Bx 91, v x * O1 n (Pn e) (XV p) x + bl 91 (Wo 2) v (XV p) - bl 91 (Wo 2) v (XV p)) ≤ … + m * (∑ x ∈ Bx n \ Bx 91, (Df x - Er s) * v x ^ 2 + ∑ x ∈ Bx 91, (Df x - Er s) * v x ^ 2)
  linarith [mul_le_mul_of_nonneg_left c (one_div_pos.2 hm).le]

end PartS
section PartZ
open Numerics hiding gd
def GL8 (m : Fin 3) (z : Bool) : Cfg →L[ℝ] Cfg := .pi fun i => (gp m z).toLinearIsometry.toContinuousLinearMap.comp (.proj i)
def GP (m : Fin 3) (z : Bool) (u : Cfg → ℝ) (x : Cfg) := u (gp m z ∘ x)
lemma D_GP {u} (h : ContDiff ℝ (⊤:ℕ∞) u) (m z w x) : D w (GP m z u) x = D (gp m z ∘ w) u (gp m z ∘ x) :=
  congrArg (· w) ((h.differentiable (by simp) _).hasFDerivAt.comp x (GL8 m z).hasFDerivAt).fderiv
lemma D_sm (c : ℝ) (w : Cfg) (u x) : D (c•w) u x = c*D w u x := by simp [D]
lemma turn_GP {u} (h : ContDiff ℝ (⊤:ℕ∞) u) (m z q) : turn q (q+1) (GP m z u) = (sg z q*sg z (q+1))•GP m z (turn (q-m) (q-m+1) u) := by
  funext x; rw [turn_eq,D_GP h,Pi.smul_apply,GP,turn_eq,smul_eq_mul,← D_sm]; congr 1; ext i k
  --> x : Fin 8 → Space;  i : Fin 8;  k : Fin 3
  --> ⊢ ((⇑(gp m z) ∘ (tv q (q + 1)) x) i).ofLp k = (((sg z q * sg z (q + 1)) • (tv (q - m) (q - m + 1)) (⇑(gp m z) ∘ x)) i).ofLp k
  simp only [comp_apply,gp_ap,Pi.smul_apply,tv_ap]; /-> ⊢ sg z (k + m) * ((x i).ofLp q • e3 (q + 1) - (x i).ofLp (q + 1) • e3 q).ofLp (k + m) = ((sg z q * sg z (q + 1)) • ((sg z (q - m + m) * (x i).ofLp (q - m + m)) • e3 (q - m + 1) - (sg z (q - m + 1 + m) * (x i).ofLp (q - m + 1 + m)) • e3 (q - m))).ofLp k -/ fin_cases q <;> fin_cases m <;> fin_cases k <;> cases z <;> simp +decide [sg]
lemma GP_ex {s u} (c : Cp u) (h : Al s u.1) (m z) : ∃ v : G8, v.1 = GP m z u.1 ∧ Cp v ∧ Al s v.1 ∧ bI v v = bI u u ∧ bF v v = bF u u := by
  have a : ContDiff ℝ (⊤:ℕ∞) (GP m z u.1) := c.1.comp (GL8 m z).contDiff
  have b : HasCompactSupport (GP m z u.1) := c.2.comp_homeomorph (Homeomorph.piCongrRight fun _ : Fin 8 => (gp m z).toHomeomorph)
  refine ⟨⟨_,Good.cpt a b⟩,rfl,⟨a,b⟩,⟨fun i j p q x => h.p i j p q (gp m z ∘ x),fun j p x => h.f j p (gp m z ∘ x),fun x hx => ?_,fun x => by simpa [GP,comp_def] using h.i (gp m z ∘ x)⟩,int_g (gp m z) fun x => u.1 x*u.1 x,Eq.trans (icongr fun x _ => ?_) (int_g (gp m z) (dn u.1 u.1))⟩
  --> x : Cfg;  hx : x ∈ U  ⊢ T2 (↑⟨GP m z ↑u, ⋯⟩) x = -(↑s * (↑s + 1)) * ↑⟨GP m z ↑u, ⋯⟩ x
  · refine Eq.trans (Fintype.sum_equiv (Equiv.subRight m) _ _ fun q => ?_) (h.l (gp m z ∘ x) fun i => by simpa using hx i)
    --> q : Fin 3
    --> ⊢ turn q (q + 1) (turn q (q + 1) ↑⟨GP m z ↑u, ⋯⟩) x = turn ((Equiv.subRight m) q) ((Equiv.subRight m) q + 1) (turn ((Equiv.subRight m) q) ((Equiv.subRight m) q + 1) ↑u) (⇑(gp m z) ∘ x)
    have k (c : ℝ) (u : Cfg → ℝ) : turn q (q+1) (c•u) x = c*turn q (q+1) u x := by simp [turn,fderiv_const_smul_field]
    rw [turn_GP c.1,k,turn_GP (turn_cpt c.1 c.2 _ _).1]; simp only [sg]; /-> ⊢ ((if z = true ∧ q ≠ 2 then -1 else 1) * if z = true ∧ q + 1 ≠ 2 then -1 else 1) * (((if z = true ∧ q ≠ 2 then -1 else 1) * if z = true ∧ q + 1 ≠ 2 then -1 else 1) • GP m z (turn (q - m) (q - m + 1) (turn (q - m) (q - m + 1) ↑u))) x = … -/ split_ifs <;> simp [GP]
  --> x : Cfg;  x✝ : x ∈ U
  --> ⊢ (fun u v => dn ↑u ↑v) ⟨GP m z ↑u, ⋯⟩ ⟨GP m z ↑u, ⋯⟩ x = dn (↑u) (↑u) (⇑(gp m z) ∘ x)
  · have e (i k) : gp m z ∘ e8 i k = sg z k•e8 i (k-m) := by ext j l; simp [xc_e8,eq_sub_iff_add_eq]; /-> j : Fin 8;  l : Fin 3  ⊢ (if j = i then if l + m = k then sg z (l + m) else 0 else 0) = if j = i then if l + m = k then sg z k else 0 else 0 -/ grind
    simp only [dn,D_GP c.1,e,D_sm,coul_eq,comp_apply,← map_sub,LinearIsometryEquiv.norm_map]; congr 1
    --> ⊢ ∑ x_1, ∑ x_2, sg z x_2 * D (e8 x_1 (x_2 - m)) (↑u) (⇑(gp m z) ∘ x) * (sg z x_2 * D (e8 x_1 (x_2 - m)) (↑u) (⇑(gp m z) ∘ x)) / 2 = ∑ i, ∑ k, D (e8 i k) (↑u) (⇑(gp m z) ∘ x) * D (e8 i k) (↑u) (⇑(gp m z) ∘ x) / 2
    exact sc fun i _ => Fintype.sum_equiv (Equiv.subRight m) _ _ fun k => by unfold sg; /-> i : Fin 8;  x✝ : i ∈ univ;  k : Fin 3  ⊢ (if z = true ∧ k ≠ 2 then -1 else 1) * D (e8 i (k - m)) (↑u) (⇑(gp m z) ∘ x) * ((if z = true ∧ k ≠ 2 then -1 else 1) * D (e8 i (k - m)) (↑u) (⇑(gp m z) ∘ x)) / 2 = D (e8 i ((Equiv.subRight m) k)) (↑u) (⇑(gp m z) ∘ x) * D (e8 i ((Equiv.subRight m) k)) (↑u) (⇑(gp m z) ∘ x) / 2 -/ split_ifs <;> simp
lemma Dxy {u v : G8} (c : Cp v) (a : Ev u.1) (b : Ev v.1) (k) (hk : k ≠ 2) : ∫ x, u.1 x*D (fun _ => e3 k) v.1 x = 0 := by
  have e (x : Cfg) : D (fun _ => e3 k) v.1 (gp 0 true ∘ x) = -1*D (fun _ => e3 k) v.1 x := by
    have := D_GP c.1 0 true (fun _ => e3 k) x
    --> this : D (fun x => e3 k) (GP 0 true ↑v) x = D (⇑(gp 0 true) ∘ fun x => e3 k) (↑v) (⇑(gp 0 true) ∘ x)
    rw [show GP 0 true v.1 = v.1 from funext fun x => (b x).trans (one_mul _)] at this
    --> this : D (fun x => e3 k) (↑v) x = D (⇑(gp 0 true) ∘ fun x => e3 k) (↑v) (⇑(gp 0 true) ∘ x)
    rw [this,← D_sm]; congr 1; ext i l; simp [sg]; /-> i : Fin 8;  l : Fin 3  ⊢ (if l = k then 1 else 0) = -if l = k then if l = 2 then 1 else -1 else 0 -/ grind
  --> e : ∀ (x : Cfg), D (fun x => e3 k) (↑v) (⇑(gp 0 true) ∘ x) = -1 * D (fun x => e3 k) (↑v) x
  have := int_g (gp 0 true) fun x => u.1 x*D (fun _ => e3 k) v.1 x
  --> this : ∫ (x : Cfg), ↑u (⇑(gp 0 true) ∘ x) * D (fun x => e3 k) (↑v) (⇑(gp 0 true) ∘ x) = ∫ (x : Cfg), ↑u x * D (fun x => e3 k) (↑v) x
  simp [e,a _,integral_neg] at this; /-> this : -∫ (a : Cfg), ↑u a * D (fun x => e3 k) (↑v) a = ∫ (x : Cfg), ↑u x * D (fun x => e3 k) (↑v) x -/ linarith
lemma nrm {u : G8} (p : 0 < bI u u) : ∃ c : ℝ, bI (c•u) (c•u) = 1 ∧ bF (c•u) (c•u) = bF u u/bI u u := by
  refine ⟨(√(bI u u))⁻¹,?_,?_⟩ <;> simp only [map_smul,LinearMap.smul_apply,smul_eq_mul] <;> rw [← mul_assoc,← mul_inv,Real.mul_self_sqrt p.le] <;> field_simp
def EE (s) := (Sys s).groundEnergy+224
variable [F : FF]
lemma var0 {s} {E : ℝ} (H : ∀ f, (Sys s).IsState f → E ≤ (Sys s).energy f+224) (u : G8) (h : Al s u.1) : E*bI u u ≤ bF u u := by
  refine var_ext (fun u c h => ?_) u h
  --> h✝ : Al s ↑u✝;  c : Cp u
  rcases (show 0 ≤ bI u u from ip_nn _).eq_or_lt with z|p
  --> z : 0 = (bI u) u
  · simpa [← z] using floor F.fin.2.2.1 u h.p
  --> p : 0 < (bI u) u
  obtain ⟨r,a,b⟩ := nrm p
  --> r : ℝ;  a : (bI (r • u)) (r • u) = 1;  b : (bF (r • u)) (r • u) = (bF u) u / (bI u) u
  have := H _ (st_of (c.smul r) ((AS8 s).smul_mem r h) a)
  --> this : E ≤ (Sys s).energy ↑(r • u) + 224
  rw [en_eq,a,b] at this; rw [← le_div_iff₀ p]; /-> this : E ≤ (bF u) u / (bI u) u - 224 * 1 + 224  ⊢ E ≤ (bF u) u / (bI u) u -/ linarith
lemma st_low {s} : E0-224 ∈ lowerBounds ((Sys s).energy '' {f | (Sys s).IsState f}) := by
  rintro _ ⟨f,h,rfl⟩; obtain ⟨u,rfl,-,a,n⟩ := of_st h
  --> u : ↥G8;  h : ↑u ∈ {f | (Sys s).IsState f};  a : Al s ↑u;  n : (bI u) u = 1
  --> ⊢ E0 - 224 ≤ (Sys s).energy ↑u
  have := floor F.fin.2.2.1 u a.p; rw [en_eq]; rw [n] at this ⊢; /-> this : E0 * 1 ≤ (bF u) u  ⊢ E0 - 224 ≤ (bF u) u - 224 * 1 -/ linarith
lemma var1 {s} (u : G8) (h : Al s u.1) : EE s*bI u u ≤ bF u u := var0 (fun f hf => add_le_add_left (csInf_le ⟨_,st_low⟩ (Set.mem_image_of_mem _ hf)) _) u h
lemma Mu_qf (e c) : qf 8 (Mu e) c c = bF (XX c) (XX c)-e*bI (XX c) (XX c) := by unfold Mu; /-> ⊢ qf 8 (fun k l => ex 4 k l - e * ex 1 k l) c c = (bF (XX c)) (XX c) - e * (bI (XX c)) (XX c) -/ rw [qf_sub,qf_mul,XX_F,XX_I]
lemma E_rng {s} (hs : s < 2) : ((Sys s).energy '' {f | (Sys s).IsState f}).Nonempty ∧ ∃ n < ncell s, ee s n ≤ EE s ∧ EE s ≤ ee s (n+1) := by
  obtain ⟨a,-,-,-,b⟩ := F.ends s hs
  --> a : ee s 0 < E0
  --> b : ∑ k ∈ range 8, ∑ l ∈ range 8, Ac s (ncell s) k 0 * Mu (ee s (ncell s)) k l * Ac s (ncell s) l 0 < 0
  have b := (Mu_qf _ fun k => Ac s (ncell s) k 0).symm.trans_lt b
  --> b : (bF (XX fun k => Ac s (ncell s) k 0)) (XX fun k => Ac s (ncell s) k 0) - ee s (ncell s) * (bI (XX fun k => Ac s (ncell s) k 0)) (XX fun k => Ac s (ncell s) k 0) < 0
  have al := (XX_al (s := s) (c := fun k => Ac s (ncell s) k 0) fun k => by unfold Ac; grind).1
  --> al : (XX fun k => Ac s (ncell s) k 0) ∈ AS8 s
  generalize XX _ = X at b al
  --> X : ↥G8;  b : (bF X) X - ee s (ncell s) * (bI X) X < 0;  al : X ∈ AS8 s
  have ne : ((Sys s).energy '' {f | (Sys s).IsState f}).Nonempty := by
    by_contra n; /-> n : ¬((Sys s).energy '' {f | (Sys s).IsState f}).Nonempty  ⊢ False -/ linarith [var0 (E := ee s (ncell s)) (fun f h => (n ⟨_,f,h,rfl⟩).elim) X al]
  have l : E0-224 ≤ (Sys s).groundEnergy := le_csInf ne st_low
  have u : EE s ≤ ee s (ncell s) := by by_contra! n; /-> n : ee s (ncell s) < EE s  ⊢ False -/ nlinarith [var1 X al,show 0 ≤ bI X X from ip_nn _]
  refine ⟨ne,?_⟩; generalize ncell s = N at u
  --> N : ℕ;  u : EE s ≤ ee s N  ⊢ ∃ n < N, ee s n ≤ EE s ∧ EE s ≤ ee s (n + 1)
  induction N with
  --> u : EE s ≤ ee s 0  ⊢ ∃ n < 0, ee s n ≤ EE s ∧ EE s ≤ ee s (n + 1)
  | zero => unfold EE at u; /-> u : (Sys s).groundEnergy + 224 ≤ ee s 0 -/ linarith
  | succ N ih =>
    --> ih : EE s ≤ ee s N → ∃ n < N, ee s n ≤ EE s ∧ EE s ≤ ee s (n + 1);  u : EE s ≤ ee s (N + 1)
    --> ⊢ ∃ n < N + 1, ee s n ≤ EE s ∧ EE s ≤ ee s (n + 1)
    rcases le_total (EE s) (ee s N) with h|h
    --> h : EE s ≤ ee s N
    · obtain ⟨n,a,b⟩ := ih h; /-> n : ℕ;  a : n < N;  b : ee s n ≤ EE s ∧ EE s ≤ ee s (n + 1) -/ exact ⟨n,by omega,b⟩
    --> h : ee s N ≤ EE s
    · exact ⟨N,by omega,h,u⟩
structure NM (s : ℕ) (δ : ℝ) (u : G8) : Prop where
  c : Cp u
  a : Al s u.1
  v : Ev u.1
  n : bI u u = 1
  e : bF u u ≤ EE s+δ
lemma nm_ex {s} (hs : s < 2) {δ : ℝ} (hd : 0 < δ) : ∃ u, NM s δ u := by
  obtain ⟨_,⟨f,h,rfl⟩,l⟩ := Real.lt_sInf_add_pos (E_rng hs).1 (ε := δ/9) (by positivity)
  --> f : (Fin 8 → Space) → ℝ;  h : f ∈ {f | (Sys s).IsState f}
  --> l : (Sys s).energy f < sInf ((Sys s).energy '' {f | (Sys s).IsState f}) + δ / 9
  obtain ⟨u,rfl,c,a,n⟩ := of_st h
  --> u : ↥G8;  h : ↑u ∈ {f | (Sys s).IsState f}
  --> l : (Sys s).energy ↑u < sInf ((Sys s).energy '' {f | (Sys s).IsState f}) + δ / 9;  c : Cp u
  --> a : Al s ↑u;  n : (bI u) u = 1
  have l : bF u u < EE s+δ/9 := by rw [en_eq,n] at l; unfold EE Particles.groundEnergy; /-> l : (bF u) u - 224 * 1 < sInf ((Sys s).energy '' {f | (Sys s).IsState f}) + δ / 9  ⊢ (bF u) u < sInf ((Sys s).energy '' {ψ | (Sys s).IsState ψ}) + 224 + δ / 9 -/ linarith
  choose v v1 v2 v3 v4 v5 using GP_ex c a
  --> v : Fin 3 → Bool → ↥G8;  v1 : ∀ (m : Fin 3) (z : Bool), ↑(v m z) = GP m z ↑u
  --> v2 : ∀ (m : Fin 3) (z : Bool), Cp (v m z);  v3 : ∀ (m : Fin 3) (z : Bool), Al s ↑(v m z)
  --> v4 : ∀ (m : Fin 3) (z : Bool), (bI (v m z)) (v m z) = (bI u) u
  --> v5 : ∀ (m : Fin 3) (z : Bool), (bF (v m z)) (v m z) = (bF u) u
  choose w w1 w2 w3 w4 w5 using fun m => GP_ex (v2 m false) (v3 m false) 0 true
  --> w : Fin 3 → ↥G8;  w1 : ∀ (m : Fin 3), ↑(w m) = GP 0 true ↑(v m false);  w2 : ∀ (m : Fin 3), Cp (w m)
  --> w3 : ∀ (m : Fin 3), Al s ↑(w m);  w4 : ∀ (m : Fin 3), (bI (w m)) (w m) = (bI (v m false)) (v m false)
  --> w5 : ∀ (m : Fin 3), (bF (w m)) (w m) = (bF (v m false)) (v m false)
  have cp (m) : Cp (v m false+w m) := ⟨(v2 _ _).1.add (w2 _).1,(v2 _ _).2.add (w2 _).2⟩
  have al (m) : Al s (v m false+w m).1 := (AS8 s).add_mem (v3 _ _) (w3 _)
  obtain ⟨m,hm⟩ : ∃ m, 4/9 ≤ bI (v m false+w m) (v m false+w m) := by
    by_contra! k
    --> k : ∀ (m : Fin 3), (bI (v m false + w m)) (v m false + w m) < 4 / 9  ⊢ False
    obtain ⟨p,p1,-,-,p2,-⟩ := GP_ex (cp 1) (al 1) 2 false
    --> p : ↥G8;  p1 : ↑p = GP 2 false ↑(v 1 false + w 1)
    --> p2 : (bI p) p = (bI (v 1 false + w 1)) (v 1 false + w 1)
    obtain ⟨q,q1,-,-,q2,-⟩ := GP_ex (cp 2) (al 2) 1 true
    --> q : ↥G8;  q1 : ↑q = GP 1 true ↑(v 2 false + w 2)
    --> q2 : (bI q) q = (bI (v 2 false + w 2)) (v 2 false + w 2)
    have := (((((hiI (v 0 false+w 0) (v 0 false+w 0)).add (hiI p p)).add (hiI q q)).cmul 3).sub ((hiI u u).cmul 4)).nn (.of_forall fun x => by
      --> x : Cfg
      --> ⊢ 0 ≤ 3 * (↑(v 0 false + w 0) x * ↑(v 0 false + w 0) x + ↑p x * ↑p x + ↑q x * ↑q x) - 4 * (↑u x * ↑u x)
      have : 2*u.1 x = (v 0 false+w 0).1 x+p.1 x-q.1 x := by
        simp only [p1,q1,GP,Submodule.coe_add,Pi.add_apply,w1,v1]
        --> ⊢ 2 * ↑u x = ↑u (⇑(gp 0 false) ∘ x) + ↑u (⇑(gp 0 false) ∘ ⇑(gp 0 true) ∘ x) + (↑u (⇑(gp 1 false) ∘ ⇑(gp 2 false) ∘ x) + ↑u (⇑(gp 1 false) ∘ ⇑(gp 0 true) ∘ ⇑(gp 2 false) ∘ x)) - (↑u (⇑(gp 2 false) ∘ ⇑(gp 1 true) ∘ x) + ↑u (⇑(gp 2 false) ∘ ⇑(gp 0 true) ∘ ⇑(gp 1 true) ∘ x))
        have E (a b : Cfg) (h : ∀ i, a i 0 = b i 0 ∧ a i 1 = b i 1 ∧ a i 2 = b i 2) : u.1 a = u.1 b := by refine congrArg u.1 ?_; ext i k; /-> i : Fin 8;  k : Fin 3  ⊢ (a i).ofLp k = (b i).ofLp k -/ fin_cases k <;> simp [h]
        rw [E (gp 0 false ∘ x) x,E (gp 1 false ∘ gp 2 false ∘ x) x,E (gp 2 false ∘ gp 1 true ∘ x) (gp 0 false ∘ gp 0 true ∘ x),E (gp 2 false ∘ gp 0 true ∘ gp 1 true ∘ x) (gp 1 false ∘ gp 0 true ∘ gp 2 false ∘ x)]
        --> ⊢ 2 * ↑u x = ↑u x + … + (↑u x + …) - (↑u (⇑(gp 0 false) ∘ ⇑(gp 0 true) ∘ x) + ↑u (⇑(gp 1 false) ∘ ⇑(gp 0 true) ∘ ⇑(gp 2 false) ∘ x))
        ring; /-> ⊢ ∀ (i : Fin 8), (… i).ofLp 0 = ((⇑(gp 1 false) ∘ ⇑(gp 0 true) ∘ ⇑(gp 2 false) ∘ x) i).ofLp 0 ∧ ((⇑(gp 2 false) ∘ ⇑(gp 0 true) ∘ ⇑(gp 1 true) ∘ x) i).ofLp 1 = ((⇑(gp 1 false) ∘ ⇑(gp 0 true) ∘ ⇑(gp 2 false) ∘ x) i).ofLp 1 ∧ ((⇑(gp 2 false) ∘ ⇑(gp 0 true) ∘ ⇑(gp 1 true) ∘ x) i).ofLp 2 = ((⇑(gp 1 false) ∘ ⇑(gp 0 true) ∘ ⇑(gp 2 false) ∘ x) i).ofLp 2 -/ all_goals simp [sg]
      generalize (v 0 false+w 0).1 x = r at *
      --> r : ℝ;  this : 2 * ↑u x = r + ↑p x - ↑q x
      --> ⊢ 0 ≤ 3 * (r * r + ↑p x * ↑p x + ↑q x * ↑q x) - 4 * (↑u x * ↑u x)
      rw [show r = 2*u.1 x-p.1 x+q.1 x by linarith]; /-> ⊢ 0 ≤ 3 * ((2 * ↑u x - ↑p x + ↑q x) * (2 * ↑u x - ↑p x + ↑q x) + ↑p x * ↑p x + ↑q x * ↑q x) - 4 * (↑u x * ↑u x) -/ linarith [sq_nonneg (p.1 x+q.1 x),sq_nonneg (4*u.1 x-3*p.1 x+3*q.1 x)])
    --> this : 0 ≤ 3 * ((bI (v 0 false + w 0)) (v 0 false + w 0) + (bI p) p + (bI q) q) - 4 * (bI u) u
    linarith [k 0,k 1,k 2]
  have p : 0 < bI (v m false+w m) (v m false+w m) := by linarith
  obtain ⟨r,r1,r2⟩ := nrm p
  --> r : ℝ;  r1 : (bI (r • (v m false + w m))) (r • (v m false + w m)) = 1
  --> r2 : (bF (r • (v m false + w m))) (r • (v m false + w m)) = (bF (v m false + w m)) (v m false + w m) / (bI (v m false + w m)) (v m false + w m)
  refine ⟨_,(cp m).smul r,(AS8 s).smul_mem r (al m),fun x => ?_,r1,?_⟩
  --> x : Fin 8 → Space  ⊢ ↑(r • (v m false + w m)) (⇑(gp 0 true) ∘ x) = 1 * ↑(r • (v m false + w m)) x
  · have : gp 0 true ∘ gp 0 true ∘ x = x := by ext i k; /-> i : Fin 8;  k : Fin 3  ⊢ ((⇑(gp 0 true) ∘ ⇑(gp 0 true) ∘ x) i).ofLp k = (x i).ofLp k -/ fin_cases k <;> simp [sg]
    simp [w1,GP,this,add_comm]
  --> ⊢ (bF (r • (v m false + w m))) (r • (v m false + w m)) ≤ EE s + δ
  · have b := var1 _ ((AS8 s).sub_mem (v3 m false) (w3 m))
    --> b : EE s * (bI (v m false - w m)) (v m false - w m) ≤ (bF (v m false - w m)) (v m false - w m)
    have d := mul_le_mul_of_nonneg_left hm hd.le
    --> d : δ * (4 / 9) ≤ δ * (bI (v m false + w m)) (v m false + w m)
    rw [r2,div_le_iff₀ p]; simp only [map_add,map_sub,LinearMap.add_apply,LinearMap.sub_apply,w4,w5,v4,v5,n] at b d ⊢; /-> b : EE s * (1 - (bI (w m)) (v m false) - ((bI (v m false)) (w m) - 1)) ≤ (bF u) u - (bF (w m)) (v m false) - ((bF (v m false)) (w m) - (bF u) u);  d : δ * (4 / 9) ≤ δ * (1 + (bI (w m)) (v m false) + ((bI (v m false)) (w m) + 1))  ⊢ (bF u) u + (bF (w m)) (v m false) + ((bF (v m false)) (w m) + (bF u) u) ≤ (EE s + δ) * (1 + (bI (w m)) (v m false) + ((bI (v m false)) (w m) + 1)) -/ linarith
omit F in lemma mv_Cm (s) (y : ℕ → ℝ) (k) : mv 5 (Cm s) y k = if k < 5 ∧ sd k = s then y k else 0 := by by_cases e : sd k = s <;> simp [mv,Cm,de,e]
lemma th_p (s) : 0 < th s := by have := F.fin.1; have := F.fin.2.1; unfold th; /-> this✝ : 0 < gr;  this : 0 < gk  ⊢ 0 < (if s = 0 then gr else 1 / gr) / (2 * gk) -/ positivity
theorem side {s u w} (hs : s < 2) (h : NM s 1e-12 u) (y : ℕ → ℝ) (hy : mv 5 (Cm s) y = cc0 s u) (hw : u = XX (cc0 s u)+w) :
    bP w (XX (mv 5 (Pc s) y))+th s*(bF w w+(4*gk^2-E0)*bI w w) ≤ bd s+qf 5 (Qs s) y y := by
  obtain ⟨-,n,hn,e1,e2⟩ := E_rng hs
  --> n : ℕ;  hn : n < ncell s;  e1 : ee s n ≤ EE s;  e2 : EE s ≤ ee s (n + 1)
  obtain ⟨m0,m1,-,c1,c2,c3,c4⟩ := F.cell s hs n hn
  --> m0 : 0 < mu s n;  m1 : mu s n ≤ la s n
  --> c1 : th s * (ee s (n + 1) + 4 * gk ^ 2 - E0) + la s n * (ee s (n + 1) - Er s) - nn s n ≤ (la s n - mu s n) * (↑(thr s) / 10000 - 11200 - Er s)
  --> c2 : nn s n + (la s n + th s) * 1e-5 ≤ bd s;  c3 : ∀ f < 32, ∀ i < 5, 0 < cost s f ∨ Af s n f i = 0
  --> c4 : psd 5 fun i j => Fm s n i j
  obtain ⟨-,g,t0,-,-⟩ := F.ends s hs
  --> g : Er s < ↑(thr s) / 10000 - 11200;  t0 : ↑(thr s) / 10000 - 11200 ≤ 0
  change Er s < Th s at g; change Th s ≤ 0 at t0; change _ ≤ _*(Th s-_) at c1
  --> c1 : … ≤ (la s n - mu s n) * (Th s - Er s)
  obtain ⟨e,N,f,S,d⟩ := fam_ex w (δ := 1e-10) (by norm_num)
  --> e : ℕ → Space → ℝ;  N : ℕ;  f : Fam e N;  S : ∀ b < 91, Spn e N (D (e3 2) (ob b))
  --> d : dfc e N w ≤ 1e-10
  obtain ⟨z,L⟩ := side0 hs f h.c h.a h.v hw
  --> z : ∀ (x : Ix), Df x < Th s → coe e (↑w) x = 0
  --> L : s = 0 → ∀ (t : Ix → ℝ), bl 91 (Wo 3) (coe e ↑w) t = 0
  have stat (a r) (A : XX a ∈ AS8 s) (hr : r = u-XX a) : bF r r ≤ ee s (n+1)*bI r r+2e-6+1.000001*qf 8 (Mu (ee s n)) a a := by
    have p := var1 _ ((AS8 s).add_mem h.a ((AS8 s).smul_mem (1e-6:ℝ) A))
    --> p : EE s * (bI (u + 1e-6 • XX a)) (u + 1e-6 • XX a) ≤ (bF (u + 1e-6 • XX a)) (u + 1e-6 • XX a)
    have q := mul_le_mul_of_nonneg_right e2 (show 0 ≤ bI r r from ip_nn _)
    --> q : EE s * (bI r) r ≤ ee s (n + 1) * (bI r) r
    have t := mul_le_mul_of_nonneg_right e1 (show 0 ≤ bI (XX a) (XX a) from ip_nn _)
    --> t : ee s n * (bI (XX a)) (XX a) ≤ EE s * (bI (XX a)) (XX a)
    simp only [Mu_qf,hr,map_add,map_sub,map_smul,LinearMap.add_apply,LinearMap.sub_apply,LinearMap.smul_apply,smul_eq_mul,h.n] at p q ⊢; linarith [h.e]
  have nr (c) : bI (XX c+w) (XX c+w) = qf 8 (ex 1) c c+2*bl 91 (Wo 1) (coe e w.1) (XV c)+bI w w := by
    have : bI w (XX c) = bl 91 (Wo 1) (coe e w.1) (XV c) := (XG_I _ _).trans (sc fun x hx => by rw [Op_I hx,coe_e f _ hx,mul_comm])
    simp only [map_add,LinearMap.add_apply,bI_s (XX c) w,this,XX_I]; /-> ⊢ qf 8 (ex 1) c c + bl 91 (Wo 1) (coe e ↑w) (XV c) + (bl 91 (Wo 1) (coe e ↑w) (XV c) + (bI w) w) = … -/ ring
  have P := psdq c4 y
  --> P : 0 ≤ qf 5 (fun i j => Fm s n i j) y y
  simp only [Fm,qf_sub,qf_add,qf_mul,qf_mm,hy] at P
  have R := resid hs f S g w z m0 (mv 5 (Af s n) y) (mv 5 (Pc s) y) fun f hf => or_iff_not_imp_left.2 fun k => sum_eq_zero fun i hi => by rw [(c3 f hf i (mem_range.1 hi)).resolve_left k,zero_mul]
  --> R : 2 * ∑ f ∈ range 32, mv 5 (Af s n) y f * bl 91 (Wo (f / 8)) (coe e ↑w) (XT 1 (f % 8)) + ((bP w) (XX (mv 5 (Pc s) y)) - bl 91 (Wo 2) (coe e ↑w) (XV (mv 5 (Pc s) y))) ≤ 1 / mu s n * (qf 32 (Gm s) (mv 5 (Af s n) y) (mv 5 (Af s n) y) + 1 / 4 * qf 8 (tw s) (mv 5 (Pc s) y) (mv 5 (Pc s) y)) + mu s n * ∑ x ∈ Bx N, (Df x - Er s) * coe e (↑w) x ^ 2
  have R' : ∑ f ∈ range 32, mv 5 (Af s n) y f*bl 91 (Wo (f/8)) (coe e w.1) (XT 1 (f%8)) = -la s n*bl 91 (Wo 0) (coe e w.1) (XV (mv 5 (Yc s n) y))+la s n*ee s (n+1)*bl 91 (Wo 1) (coe e w.1) (XV (mv 5 (Yc s n) y))-nn s n*bl 91 (Wo 1) (coe e w.1) (XV (cc0 s u))+bl 91 (Wo 2) (coe e w.1) (XV (mv 5 (Pc s) y))/2 := by
    rw [← hy,show 32 = 8+8+8+8 from rfl]; simp only [sum_range_add,bl_XV,mv]; dist; refine sc fun k hk => sc fun i _ => ?_; rw [mem_range] at hk
    --> k : ℕ;  hk : k < 8;  i : ℕ;  x✝ : i ∈ range 5  ⊢ (long)
    have a : k/8 = 0 ∧ (8+k)/8 = 1 ∧ (8+8+k)/8 = 2 ∧ (8+8+8+k)/8 = 3 := by omega
    have b : k%8 = k ∧ (8+k)%8 = k ∧ (8+8+k)%8 = k := by omega
    simp only [Af,a,b]; by_cases s0 : s = 0
    --> s0 : s = 0  ⊢ (long)
    · simp [L s0]; ring
    --> s0 : ¬s = 0  ⊢ (long)
    · simp [s0]; ring
  have I := stat (mv 5 (Ac s n) y) (XX (mv 5 (Yc s n) y)+w) (XX_al fun k => or_iff_not_imp_left.2 fun h => by simp only [mv,Ac,if_neg h]; simp).1 (by
    --> ⊢ XX (mv 5 (Yc s n) y) + w = u - XX (mv 5 (Ac s n) y)
    have this (k) : mv 5 (Yc s n) y k = cc0 s u k-mv 5 (Ac s n) y k := by simp only [← hy,mv,Yc,sub_mul,sum_sub_distrib]
    conv_rhs => rw [hw]
    --> ⊢ XX (mv 5 (Yc s n) y) + w = XX (cc0 s u) + w - XX (mv 5 (Ac s n) y)
    simp only [XX,XV,this,sub_smul,sum_sub_distrib,map_sub]; /-> ⊢ XG (∑ x ∈ range 8, cc0 s u x • XT 1 x) - XG (∑ x ∈ range 8, mv 5 (Ac s n) y x • XT 1 x) + w = XG (∑ k ∈ range 8, cc0 s u k • XT 1 k) + w - XG (∑ k ∈ range 8, mv 5 (Ac s n) y k • XT 1 k) -/ abel)
  --> I : (bF (XX (mv 5 (Yc s n) y) + w)) (XX (mv 5 (Yc s n) y) + w) ≤ ee s (n + 1) * (bI (XX (mv 5 (Yc s n) y) + w)) (XX (mv 5 (Yc s n) y) + w) + 2e-6 + 1.000001 * qf 8 (Mu (ee s n)) (mv 5 (Ac s n) y) (mv 5 (Ac s n) y)
  have J := flow f (XV_in (mv 5 (Yc s n) y)) w
  --> J : bl 91 (Wo 0) (XV (mv 5 (Yc s n) y)) (XV (mv 5 (Yc s n) y)) + 2 * bl 91 (Wo 0) (coe e ↑w) (XV (mv 5 (Yc s n) y)) + ∑ x ∈ Bx N, Df x * coe e (↑w) x ^ 2 ≤ (bF (XG (XV (mv 5 (Yc s n) y)) + w)) (XG (XV (mv 5 (Yc s n) y)) + w) + 5600 * dfc e N w
  rw [ex_qf (by simp),← XX] at J; rw [nr] at I; rw [R'] at R
  --> R : 2 * (-la s n * bl 91 (Wo 0) (coe e ↑w) (XV (mv 5 (Yc s n) y)) + la s n * ee s (n + 1) * bl 91 (Wo 1) (coe e ↑w) (XV (mv 5 (Yc s n) y)) - nn s n * bl 91 (Wo 1) (coe e ↑w) (XV (cc0 s u)) + … / 2) + ((bP w) (XX (mv 5 (Pc s) y)) - bl 91 (Wo 2) (coe e ↑w) (XV (mv 5 (Pc s) y))) ≤ …
  --> I : … ≤ ee s (n + 1) * (qf 8 (ex 1) (mv 5 (Yc s n) y) (mv 5 (Yc s n) y) + 2 * bl 91 (Wo 1) (coe e ↑w) (XV (mv 5 (Yc s n) y)) + (bI w) w) + 2e-6 + …
  --> J : qf 8 (ex 0) (mv 5 (Yc s n) y) (mv 5 (Yc s n) y) + … + ∑ x ∈ Bx N, Df x * coe e (↑w) x ^ 2 ≤ (bF (XX (mv 5 (Yc s n) y) + w)) (XX (mv 5 (Yc s n) y) + w) + 5600 * dfc e N w
  have II := nr (cc0 s u); rw [← hw,h.n] at II
  --> II : 1 = qf 8 (ex 1) (cc0 s u) (cc0 s u) + 2 * bl 91 (Wo 1) (coe e ↑w) (XV (cc0 s u)) + (bI w) w
  have III := stat _ w (cc_al s u).1 (eq_sub_of_add_eq' hw.symm)
  --> III : (bF w) w ≤ ee s (n + 1) * (bI w) w + 2e-6 + 1.000001 * qf 8 (Mu (ee s n)) (cc0 s u) (cc0 s u)
  have d0 := dfc_nn f w
  --> d0 : 0 ≤ dfc e N w
  have D1 : ∑ x ∈ Bx N, Df x*coe e w.1 x^2 = ∑ x ∈ Bx N, (Df x-Er s)*coe e w.1 x^2+Er s*(bI w w-dfc e N w) := by rw [dfc,sub_sub_cancel,dot]; dist; /-> ⊢ ∑ x ∈ Bx N, Df x * coe e (↑w) x ^ 2 = ∑ x ∈ Bx N, ((Df x - Er s) * coe e (↑w) x ^ 2 + Er s * (coe e (↑w) x * coe e (↑w) x)) -/ scr
  have D2 : (Th s-Er s)*(bI w w-dfc e N w) ≤ ∑ x ∈ Bx N, (Df x-Er s)*coe e w.1 x^2 := by
    rw [dfc,sub_sub_cancel,dot,mul_sum]; refine sum_le_sum fun x _ => ?_
    --> x : Ix;  x✝ : x ∈ Bx N
    --> ⊢ (Th s - Er s) * (coe e (↑w) x * coe e (↑w) x) ≤ (Df x - Er s) * coe e (↑w) x ^ 2
    by_cases l : Df x < Th s; simp [z x l]; rw [← sq]; gcongr; /-> l : ¬Df x < Th s  ⊢ Th s ≤ Df x -/ exact not_lt.1 l
  rw [D1] at J
  --> J : … + (∑ x ∈ Bx N, (Df x - Er s) * coe e (↑w) x ^ 2 + Er s * ((bI w) w - dfc e N w)) ≤ …
  have l0 := m0.le.trans m1; have t := (th_p s).le
  --> l0 : 0 ≤ la s n;  t : 0 ≤ th s
  have M {a b c : ℝ} (h : a ≤ b) (k : 0 ≤ c) := mul_le_mul_of_nonneg_left h k
  --> M : ∀ {a b c : ℝ}, a ≤ b → 0 ≤ c → c * a ≤ c * b
  linear_combination P+R+M I l0+M J l0+5600*M d l0+M III t-nn s n*II+M D2 (sub_nonneg.2 m1)+M c1 (show 0 ≤ bI w w from ip_nn _)+c2+M t0 (mul_nonneg l0 d0)+M g.le (mul_nonneg m0.le d0)+8e-6*t+7.44e-6*l0
theorem amp {u v} (a : NM 0 1e-12 u) (b : NM 1 1e-12 v) : bP u v ≤ bd 0+bd 1 := by
  obtain ⟨p,hp⟩ : ∃ p, u = XX (cc0 0 u)+p := ⟨_,(add_sub_cancel _ _).symm⟩
  obtain ⟨q,hq⟩ : ∃ p, v = XX (cc0 1 v)+p := ⟨_,(add_sub_cancel _ _).symm⟩
  obtain ⟨y,y0,y1⟩ : ∃ y, mv 5 (Cm 0) y = cc0 0 u ∧ mv 5 (Cm 1) y = cc0 1 v := by
    refine ⟨fun k => cc0 0 u k+cc0 1 v k,?_,?_⟩ <;> funext k <;> simp only [mv_Cm,cc0] <;> grind
  have A := side (by simp) a y y0 hp
  --> A : (bP p) (XX (mv 5 (Pc 0) y)) + th 0 * ((bF p) p + (4 * gk ^ 2 - E0) * (bI p) p) ≤ bd 0 + qf 5 (Qs 0) y y
  have B := side (by simp) b y y1 hq
  --> B : (bP q) (XX (mv 5 (Pc 1) y)) + th 1 * ((bF q) q + (4 * gk ^ 2 - E0) * (bI q) q) ≤ bd 1 + qf 5 (Qs 1) y y
  have P (s : ℕ) : XX (mv 5 (Pc s) y) = (1-2*s:ℝ)•XX (mv 5 (Cm (1-s)) y) := by simp only [XX,XV,mv,Pc,mul_assoc,← mul_sum,mul_smul,← smul_sum,map_smul]
  have Z : bP (XX (cc0 0 u)) (XX (cc0 1 v)) = _ := (XG_PP (XV_in _) (XV_in _)).trans (ex_qf (by simp) _ _)
  --> Z : (bP (XX (cc0 0 u))) (XX (cc0 1 v)) = qf 8 (ex 2) (cc0 0 u) (cc0 1 v)
  unfold Qs at A B; simp only [P,zero_ne_one,if_false,if_true,qf_sub,qf_mul,qf_mm,Nat.sub_zero,Nat.sub_self,y0,y1,map_smul,smul_eq_mul,← Z,bP_a q] at A B
  --> A : (1 - 2 * ↑0) * (bP p) (XX (cc0 1 v)) + … ≤ bd 0 + (-1 * qf 5 Qd y y - (bP (XX (cc0 0 u))) (XX (cc0 1 v)))
  --> B : -((1 - 2 * ↑1) • bP (XX (cc0 0 u))) q + … ≤ bd 1 + qf 5 (fun i j => Qd i j) y y
  have pa : p ∈ AS8 0 := eq_sub_of_add_eq' hp.symm ▸ (AS8 0).sub_mem a.a (cc_al _ _).1
  have qa : q ∈ AS8 1 := eq_sub_of_add_eq' hq.symm ▸ (AS8 1).sub_mem b.a (cc_al _ _).1
  have G := gauge (floor F.fin.2.2.1) (gr•p) q (Al.p ((AS8 0).smul_mem gr pa)) (Al.p qa) gk
  --> G : 2 * gk * (bP (gr • p)) q ≤ (bF (gr • p)) (gr • p) + (bF q) q + (4 * gk ^ 2 - E0) * ((bI (gr • p)) (gr • p) + (bI q) q)
  have : bP p q ≤ th 0*(bF p p+(4*gk^2-E0)*bI p p)+th 1*(bF q q+(4*gk^2-E0)*bI q q) := by
    have := F.fin.1; have := F.fin.2.1
    --> this✝ : 0 < gr;  this : 0 < gk
    simp only [th,if_true,one_ne_zero,if_false,map_smul,LinearMap.smul_apply,smul_eq_mul] at G ⊢
    --> G : 2 * gk * (gr * (bP p) q) ≤ gr * (gr * (bF p) p) + (bF q) q + (4 * gk ^ 2 - E0) * (gr * (gr * (bI p) p) + (bI q) q)
    --> ⊢ (bP p) q ≤ gr / (2 * gk) * … + 1 / gr / (2 * gk) * …
    refine le_of_mul_le_mul_left ?_ (show 0 < 2*gk*gr by positivity)
    --> ⊢ 2 * gk * gr * (bP p) q ≤ 2 * gk * gr * (… + …)
    rw [mul_assoc]; refine G.trans_eq ?_; field_simp; /-> ⊢ gr ^ 2 * (bF p) p + (bF q) q + (4 * gk ^ 2 - E0) * (gr ^ 2 * (bI p) p + (bI q) q) = gr ^ 2 * … + … -/ ring
  rw [congrArg₂ (bP · ·) hp hq]; simp only [map_add,LinearMap.add_apply]; push_cast at A B; simp only [LinearMap.smul_apply,smul_eq_mul] at B; /-> A : (1 - 2 * 0) * (bP p) (XX (cc0 1 v)) + … ≤ …;  B : -((1 - 2 * 1) * (bP (XX (cc0 0 u))) q) + … ≤ bd 1 + qf 5 (fun i j => Qd i j) y y  ⊢ (bP (XX (cc0 0 u))) (XX (cc0 1 v)) + (bP p) (XX (cc0 1 v)) + ((bP (XX (cc0 0 u))) q + (bP p) q) ≤ bd 0 + bd 1 -/ linarith
theorem final : 0 ≤ quantity ∧ quantity ≤ (bd 0+bd 1)^2 := by
  refine ⟨Real.sSup_nonneg' ⟨0,⟨1,one_pos,by intros; positivity⟩,le_rfl⟩,Real.sSup_le ?_ (sq_nonneg _)⟩
  --> ⊢ ∀ x ∈ {a | ∃ ε > 0, ∀ (ψ φ : (Fin 8 → Space) → ℝ), before.IsState ψ → after.IsState φ → before.energy ψ ≤ before.groundEnergy + ε → after.energy φ ≤ after.groundEnergy + ε → a ≤ (fun ψ φ => ∑ k, (∫ (x : Fin 8 → Space), φ x * (fderiv ℝ ψ x) fun x => EuclideanSpace.single k 1) ^ 2) ψ φ}, x ≤ (bd 0 + bd 1) ^ 2
  rw [show before = Sys 1 by simp [before,Sys],show after = Sys 0 by simp [after,Sys]]
  --> ⊢ ∀ x ∈ {a | ∃ ε > 0, ∀ (ψ φ : (Fin 8 → Space) → ℝ), (Sys 1).IsState ψ → (Sys 0).IsState φ → (Sys 1).energy ψ ≤ (Sys 1).groundEnergy + ε → (Sys 0).energy φ ≤ (Sys 0).groundEnergy + ε → …}, x ≤ (bd 0 + bd 1) ^ 2
  rintro a ⟨ε,he,H⟩
  --> a ε : ℝ;  he : ε > 0
  --> H : ∀ (ψ φ : (Fin 8 → Space) → ℝ), (Sys 1).IsState ψ → (Sys 0).IsState φ → (Sys 1).energy ψ ≤ (Sys 1).groundEnergy + ε → (Sys 0).energy φ ≤ (Sys 0).groundEnergy + ε → a ≤ (fun ψ φ => ∑ k, (∫ (x : Fin 8 → Space), φ x * (fderiv ℝ ψ x) fun x => EuclideanSpace.single k 1) ^ 2) ψ φ
  --> ⊢ a ≤ (bd 0 + bd 1) ^ 2
  have K (s) (hs : s < 2) : ∃ u, NM s 1e-12 u ∧ (Sys s).energy u.1 ≤ (Sys s).groundEnergy+ε := by
    obtain ⟨u,c,a,v,n,e⟩ := nm_ex hs (δ := min ε 1e-12) (by positivity)
    --> H : ∀ (ψ φ : (Fin 8 → Space) → ℝ), (Sys 1).IsState ψ → (Sys 0).IsState φ → … → … → a✝ ≤ …;  u : ↥G8
    --> c : Cp u;  a : Al s ↑u;  v : Ev ↑u;  n : (bI u) u = 1;  e : (bF u) u ≤ EE s + min ε 1e-12
    exact ⟨u,⟨c,a,v,n,by linarith [min_le_right ε 1e-12]⟩,by rw [en_eq,n]; rw [EE] at e; /-> e : (bF u) u ≤ (Sys s).groundEnergy + 224 + min ε 1e-12  ⊢ (bF u) u - 224 * 1 ≤ (Sys s).groundEnergy + ε -/ linarith [min_le_left ε 1e-12]⟩
  obtain ⟨u,p,p'⟩ := K 0 (by simp); obtain ⟨v,q,q'⟩ := K 1 (by simp)
  --> u : ↥G8;  p : NM 0 1e-12 u;  p' : (Sys 0).energy ↑u ≤ (Sys 0).groundEnergy + ε;  v : ↥G8
  --> q : NM 1 1e-12 v;  q' : (Sys 1).energy ↑v ≤ (Sys 1).groundEnergy + ε
  refine (H _ _ (st_of q.c q.a q.n) (st_of p.c p.a p.n) q' p').trans ?_
  --> ⊢ (fun ψ φ => ∑ k, (∫ (x : Fin 8 → Space), φ x * (fderiv ℝ ψ x) fun x => EuclideanSpace.single k 1) ^ 2) ↑v ↑u ≤ (bd 0 + bd 1) ^ 2
  show ∑ k, (∫ x, u.1 x*D (fun _ => e3 k) v.1 x)^2 ≤ _
  --> ⊢ ∑ k, (∫ (x : Cfg), ↑u x * D (fun x => e3 k) (↑v) x) ^ 2 ≤ (bd 0 + bd 1) ^ 2
  rw [Fin.sum_univ_three,Dxy q.c p.v q.v 0 (by simp),Dxy q.c p.v q.v 1 (by simp),show ∫ x, u.1 x*D (fun _ => e3 2) v.1 x = bP u v from rfl]
  --> ⊢ 0 ^ 2 + 0 ^ 2 + (bP u) v ^ 2 ≤ (bd 0 + bd 1) ^ 2
  have m := amp p (v := (-1:ℝ)•v) ⟨q.c.smul _,(AS8 1).smul_mem _ q.a,fun x => by simp [q.v x],by simpa using q.n,by simpa using q.e⟩
  --> m : (bP u) (-1 • v) ≤ bd 0 + bd 1
  simp only [map_smul,smul_eq_mul] at m; /-> m : -1 * (bP u) v ≤ bd 0 + bd 1 -/ nlinarith [amp p q]

end PartZ
end Q
theorem main : Facts → Claim (0) ∧ ¬Claim (10.23190) := by
  intro h
  --> h : Facts
  have F := Q.mkFF h
  --> F : Q.FF
  exact ⟨Q.final.1, not_le.2 (Q.final.2.trans_lt F.fin.2.2.2)⟩
```
